# A negative donor ion in silicon: bounds proved in Lean

## Problem

I want a rigorous lower bound on the ground-state energy of a D⁻ centre in silicon, which is a donor that holds two electrons, as the proton does in H⁻. An electron in one of the conduction band's valleys is heavier along that valley's axis than across it, by a factor of 1/γ, with γ = 0.208. Here one electron's valley lies along x and the other's along z, so in the effective-mass approximation H = (γ p₁_x² + p₁_y² + p₁_z²)/2 + (p₂_x² + p₂_y² + γ p₂_z²)/2 - 1/r₁ - 1/r₂ + 1/r₁₂. The units are the effective atomic ones for the lighter mass, in which the unit of energy is about 40 meV. The valleys tell the electrons apart, so the wavefunction need have no symmetry, and the two orbitals are flattened in different directions. The known value, from my own variational calculation, is -0.83491.

## Result

The exact value is between -0.8349197818860518 and -0.8349197818855730. The bounds differ by 5.7e-13 of the size of the lower one. The known value quoted above is only approximate.

## The claim in Lean 4

```lean
import Mathlib

open MeasureTheory

abbrev Space := EuclideanSpace ℝ (Fin 3)

/-- The charge of the donor. -/
noncomputable def charge : ℝ := 1

/-- An electron's mass across its valley's axis, divided by its mass along it. -/
noncomputable def massRatio : ℝ := 0.208

/-- The axis of each electron's valley. -/
def valley : Fin 2 → Fin 3 :=
  ![0, 2]

noncomputable def kinetic (ψ : (Fin 2 → Space) → ℝ) (x : Fin 2 → Space) : ℝ :=
  ∑ i, ∑ k, (if k = valley i then massRatio else 1) *
    fderiv ℝ ψ x (Pi.single i (EuclideanSpace.single k 1)) ^ 2 / 2

/-- The potential energy of electrons at `x`. -/
noncomputable def potential {N : ℕ} (x : Fin N → Space) : ℝ :=
  ∑ i, ((∑ j ∈ Finset.Iio i, 1 / ‖x i - x j‖) - charge / ‖x i‖)

/-- Every state of the two electrons has energy at least `bound`. -/
def Claim (bound : ℝ) : Prop :=
  ∀ ψ : (Fin 2 → Space) → ℝ, ContDiff ℝ (⊤ : ℕ∞) ψ → HasCompactSupport ψ →
    bound * ∫ x, ψ x ^ 2 ≤ ∫ x, (kinetic ψ x + potential x * ψ x ^ 2)
```

## Numerical facts

These assertions were checked in ball arithmetic. The proof assumes them, as the proposition `Facts` about exact real numbers, with their definitions in the namespace `Numerics`. A body of `...` stands for an array in the certificate.

```python
# Written by solver/run.sh.  solver/README.md explains the argument.
# Gaussians are exp(-pi x.Ax), and S is the kinetic energy divided by 2 pi.
bits = 128
Z = real(1)
gam = real(0.208)
Elo = real(-0.8349197818860518)
Eup = real(-0.8349197818855730)

# ---------------------------------------------------------------- shared constants
# The kinetic energy 2 pi S is shared out as (alpha + k0 + k1 + eps0 hardy) S.
def alpha() -> Real: ...
def beta() -> Real: ...
def k0() -> Real: ...
def k1() -> Real: ...
def t0() -> Real: ...
def t1() -> Real: ...
def eps0() -> Real: ...
def m2() -> Real: ...
def delta() -> Real: ...
def cc() -> Real: ...
hardy = 16 * pi / min(gam, 1)
assert 0 < Z and 0 < gam and 0 < alpha() and 0 < beta() and 0 < k0() and 0 <= k1() and 0 < t0() and 0 < t1() and 0 < eps0() and 0 < m2() and 0 < delta() and 0 < cc()  # pos
assert alpha() + k0() + k1() + eps0() * hardy <= 2 * pi  # share

# Sums of exponentials.  0 to 3: one-electron wells.  4: 1/r.  5: L0 - r.  6 to 9: roots of resolvents.
def gn(g: Nat) -> Nat: ...
def gw(g: Nat, k: Nat) -> Real: ...
def ge(g: Nat, k: Nat) -> Real: ...
def gsum(g: Nat, x: Real) -> Real:
    return sum(gw(g, k) * exp(-(ge(g, k) * x)) for k in range(gn(g)))
assert all(0 <= gw(g, k) and 0 < ge(g, k) for g in range(10) for k in range(gn(g)))  # gpos

def xn(g: Nat) -> Nat: ...
def x0(g: Nat) -> Real: ...
def xh(g: Nat) -> Real: ...
def grid(g: Nat, i: Nat) -> Real:
    return exp(x0(g) + xh(g) * i)

def det(a: Real, c: Real, b: Real) -> Real:
    return a * c - b * b
def ent(x: Real, y: Real, z: Real, k: Nat) -> Real:
    return x + z if k == 0 else y + z if k == 1 else -z
def ov1(a: Real, b: Real) -> Real:
    return 1 / (a * sqrt(b))

# ---------------------------------------------------------------- the 1s orbital, and the screening that it gives
def nphi() -> Nat: ...
def pa(i: Nat) -> Real: ...
def pb(i: Nat) -> Real: ...
def pc0(i: Nat) -> Real: ...
def ps() -> Real: ...
assert 0 < ps() and all(ps() < pa(i) and ps() < pb(i) for i in range(nphi()))  # ppos
pnorm = sum(pc0(i) * pc0(j) * ov1(pa(i) + pa(j), pb(i) + pb(j)) for i in range(nphi()) for j in range(nphi()))
assert 0 < pnorm  # pnorm
@table(nphi())
def pc(i: Nat) -> Real:
    return pc0(i) / sqrt(pnorm)
assert sum(pc(i) * pc(j) * ov1(pa(i) - ps() + pa(j), pb(i) - ps() + pb(j)) for i in range(nphi()) for j in range(nphi())) <= 1 + pi * ps() * m2()  # moment

def L0() -> Real: ...
def Lr(r: Real) -> Real:
    return L0() - gsum(5, pi * r ** 2)
assert Lr(grid(5, 0)) <= 0 and L0() <= grid(5, xn(5)) and all(Lr(grid(5, i + 1)) <= grid(5, i) for i in range(xn(5)))  # L
assert 0 <= Lr(sqrt(m2())) + delta()  # Lpos
# The density times Lr(sqrt(r^2 + m2)) + delta.
np2 = nphi() * nphi()
nrho = (gn(5) + 1) * np2
def lw(k: Nat) -> Real:
    return -gw(5, k) if k < gn(5) else L0()
def le(k: Nat) -> Real:
    return ge(5, k) if k < gn(5) else 0
def lv(k: Nat) -> Real:
    return -gw(5, k) * exp(-(ge(5, k) * (pi * m2()))) if k < gn(5) else L0() + delta()
@table(nrho)
def rw(n: Nat) -> Real:
    return lv(n // np2) * (pc(n % np2 // nphi()) * pc(n % np2 % nphi()))
@table(nrho)
def ra(n: Nat) -> Real:
    return le(n // np2) + (pa(n % np2 // nphi()) + pa(n % np2 % nphi()))
@table(nrho)
def rb(n: Nat) -> Real:
    return le(n // np2) + (pb(n % np2 // nphi()) + pb(n % np2 % nphi()))
def tri(x: Real, y: Real, z: Real) -> Real:
    return x * y + z * (x + y)
cross = sum(rw(i) * rw(j) * sum(lw(k) / sqrt(tri(rb(i), ra(j), le(k)) * tri(ra(i), ra(j), le(k)) * tri(ra(i), rb(j), le(k))) for k in range(gn(5) + 1)) for i in range(nrho) for j in range(nrho))
assert 2 * m2() - 2 * cc() * cross + cc() ** 2 * (sqrt(2 * m2()) + delta()) ** 4 <= delta() ** 2  # cross
def U(r: Real) -> Real:
    return 1 / (sqrt(r ** 2 + m2()) + delta())

# ---------------------------------------------------------------- one electron
# z = 0: even along the valley.  1: the same, but screened.  2: odd along the valley.  3: odd across it.
def scr(z: Nat) -> Nat:
    return 1 if z == 1 else 0
def sgn(z: Nat) -> Real:
    return 1 if z < 2 else -1
def kap(z: Nat) -> Real: ...
def cst(z: Nat) -> Real: ...
def mu(z: Nat) -> Real: ...
def nu(z: Nat) -> Real: ...
def epsA(z: Nat) -> Real: ...
assert all(0 < kap(z) and 0 < cst(z) and 0 < mu(z) and 0 < nu(z) and 0 < epsA(z) for z in range(4))  # zpos
def well(z: Nat, r: Real) -> Real:
    return gsum(z, pi * r ** 2) + scr(z) * U(r) + eps0() / r ** 2 + cst(z)
assert all(Z * grid(z, 0) <= eps0() and Z / grid(z, xn(z)) <= cst(z) and all(Z / grid(z, i) <= well(z, grid(z, i + 1)) for i in range(xn(z))) for z in range(4))  # well
def kin(s: Real) -> Real:
    return k0() * ((1 - exp(-(t0() * s))) / t0()) + k1() * ((1 - exp(-(t1() * s))) / t1())
def res(z: Nat, s: Real) -> Real:
    return gsum(z + 6, s) ** 2 + epsA(z)
assert all(1 <= (kin(0) + kap(z)) * res(z, grid(z + 6, 0)) and 1 <= (kin(grid(z + 6, xn(z + 6))) + kap(z)) * epsA(z) and all(1 <= (kin(grid(z + 6, i)) + kap(z)) * res(z, grid(z + 6, i + 1)) for i in range(xn(z + 6))) for z in range(4))  # res

# The Birman-Schwinger kernel, less a rank-one term, is squared repeatedly.  F(z, s) approximates stage s.
def ns(z: Nat) -> Nat: ...
def fn(z: Nat, s: Nat) -> Nat: ...
def fw(z: Nat, s: Nat, i: Nat) -> Real: ...
def fp(z: Nat, s: Nat, i: Nat, e: Nat, k: Nat) -> Real: ...
def lam(z: Nat, s: Nat) -> Real: ...
def en(z: Nat) -> Nat: ...
def ew(z: Nat, i: Nat) -> Real: ...
def ep(z: Nat, i: Nat, e: Nat) -> Real: ...
assert all(0 < ep(z, i, 0) and 0 < ep(z, i, 1) for z in range(4) for i in range(en(z)))  # epos
def FP(z: Nat, s: Nat, i: Nat, e: Nat, k: Nat) -> Real:
    return ent(fp(z, s, i, e, 0), fp(z, s, i, e, 1), fp(z, s, i, e, 2), k)
def bsW(z: Nat, h: Nat, i: Nat, j: Nat) -> Real:
    return gw(z, h) * ov1(ge(z, h), ge(z, h)) * (gw(z + 6, i) * gw(z + 6, j))
def bsP(z: Nat, h: Nat, i: Nat, j: Nat, e: Nat, k: Nat) -> Real:
    return ent(ge(z + 6, i) * (1 if e == 0 else gam), ge(z + 6, j) * (1 if e == 0 else gam), 1 / ge(z, h), k)
def sqW(z: Nat, s: Nat, i: Nat, j: Nat) -> Real:
    return fw(z, s, i) * fw(z, s, j) * ov1(FP(z, s, i, 0, 0) + FP(z, s, j, 0, 0), FP(z, s, i, 1, 0) + FP(z, s, j, 1, 0))
def comp(a: Real, c: Real, b: Real, a2: Real, c2: Real, b2: Real, k: Nat) -> Real:
    return c - b * b / (a + a2) if k == 0 else c2 - b2 * b2 / (a + a2) if k == 1 else -(b * b2 / (a + a2))
def sqP(z: Nat, s: Nat, i: Nat, j: Nat, e: Nat, k: Nat) -> Real:
    return comp(FP(z, s, i, e, 0), FP(z, s, i, e, 1), FP(z, s, i, e, 2), FP(z, s, j, e, 0), FP(z, s, j, e, 1), FP(z, s, j, e, 2), k)
def na2(z: Nat) -> Nat:
    return gn(z + 6) * gn(z + 6)
def nbs(z: Nat) -> Nat:
    return gn(z) * na2(z)
def srcN(z: Nat, s: Nat) -> Nat:
    return nbs(z) + en(z) * en(z) if s == 0 else fn(z, s - 1) * fn(z, s - 1)
def srcW(z: Nat, s: Nat, n: Nat) -> Real:
    return (bsW(z, n // na2(z), n % na2(z) // gn(z + 6), n % na2(z) % gn(z + 6)) if n < nbs(z) else -(ew(z, (n - nbs(z)) // en(z)) * ew(z, (n - nbs(z)) % en(z)))) if s == 0 else sqW(z, s - 1, n // fn(z, s - 1), n % fn(z, s - 1))
def srcP(z: Nat, s: Nat, n: Nat, e: Nat, k: Nat) -> Real:
    return (bsP(z, n // na2(z), n % na2(z) // gn(z + 6), n % na2(z) % gn(z + 6), e, k) if n < nbs(z) else ent(ep(z, (n - nbs(z)) // en(z), e), ep(z, (n - nbs(z)) % en(z), e), 0, k)) if s == 0 else sqP(z, s - 1, n // fn(z, s - 1), n % fn(z, s - 1), e, k)
def difW(z: Nat, s: Nat, n: Nat) -> Real:
    return srcW(z, s, n) if n < srcN(z, s) else -fw(z, s, n - srcN(z, s))
def difP(z: Nat, s: Nat, n: Nat, e: Nat, k: Nat) -> Real:
    return srcP(z, s, n, e, k) if n < srcN(z, s) else FP(z, s, n - srcN(z, s), e, k)
assert all(0 < difP(z, s, n, e, 0) and 0 < det(difP(z, s, n, e, 0), difP(z, s, n, e, 1), difP(z, s, n, e, 2)) for z in range(4) for s in range(ns(z) + 1) for n in range(srcN(z, s) + fn(z, s)) for e in range(2))  # kpos
def hs(z: Nat, s: Nat) -> Real:
    m = srcN(z, s) + fn(z, s)
    parity = sgn(z)
    @table(m)
    def W(n: Nat) -> Real:
        return difW(z, s, n)
    @table(m, 2, 3)
    def P(n: Nat, e: Nat, k: Nat) -> Real:
        return difP(z, s, n, e, k)
    def term(i: Nat, j: Nat) -> Real:
        e = 0 if z == 3 else 1
        d = det(P(i, 0, 0) + P(j, 0, 0), P(i, 0, 1) + P(j, 0, 1), P(i, 0, 2) + P(j, 0, 2))
        o = d * (det(P(i, 1, 0) + P(j, 1, 0), P(i, 1, 1) + P(j, 1, 1), P(i, 1, 2) + P(j, 1, 2)) if z == 3 else d)
        a = (P(i, e, 0) + P(j, e, 0)) * (P(i, e, 1) + P(j, e, 1))
        b = P(i, e, 2) + P(j, e, 2)
        c = P(i, e, 2) - P(j, e, 2)
        return W(j) / sqrt(o * (a - b * b)) + parity * (W(j) / sqrt(o * (a - c * c)))
    return sqrt(sum(W(i) * (term(i, i) + 2 * sum(term(i, j) for j in range(i))) for i in range(m)) / 2)
assert all(fn(z, ns(z)) == 0 and all(0 <= lam(z, s) and hs(z, s) + lam(z, s) <= (1 - epsA(z) * gsum(z, 0) if s == 0 else lam(z, s - 1) ** 2) for s in range(ns(z) + 1)) for z in range(4))  # chain

# Temple's inequality, with the trial function u.  (tw, ta, tb) lists the Gaussians in its image.
def un(z: Nat) -> Nat: ...
def uw(z: Nat, i: Nat) -> Real: ...
def ua(z: Nat, i: Nat) -> Real: ...
def ub(z: Nat, i: Nat) -> Real: ...
assert all(0 < ua(z, i) and 0 < ub(z, i) for z in range(2) for i in range(un(z)))  # upos
def ht(k: Nat) -> Real:
    return 0 if k == 0 else t0() if k == 1 else t1()
def hw(z: Nat, k: Nat) -> Real:
    return kap(z) + k0() / t0() + k1() / t1() if k == 0 else -(k0() / t0()) if k == 1 else -(k1() / t1())
def tw0(z: Nat, i: Nat, k: Nat) -> Real:
    return uw(z, i) * (hw(z, k) * ov1(ua(z, i), ub(z, i)) * ov1(1 / ua(z, i) + ht(k), 1 / ub(z, i) + ht(k) * gam) if k < 3 else -gw(z, k - 3))
def te(z: Nat, a: Real, m: Real, k: Nat) -> Real:
    return 1 / (1 / a + ht(k) * m) if k < 3 else a + ge(z, k - 3)
def tn(z: Nat) -> Nat:
    return un(z) * (3 + gn(z))
def tw(z: Nat, n: Nat) -> Real:
    return tw0(z, n // (3 + gn(z)), n % (3 + gn(z)))
def ta(z: Nat, n: Nat) -> Real:
    return te(z, ua(z, n // (3 + gn(z))), 1, n % (3 + gn(z)))
def tb(z: Nat, n: Nat) -> Real:
    return te(z, ub(z, n // (3 + gn(z))), gam, n % (3 + gn(z)))
def tt(z: Nat) -> Real:
    @table(tn(z))
    def W(n: Nat) -> Real:
        return tw(z, n)
    @table(tn(z))
    def P(n: Nat) -> Real:
        return ta(z, n)
    @table(tn(z))
    def Q(n: Nat) -> Real:
        return tb(z, n)
    return sum(W(i) * W(j) * ov1(P(i) + P(j), Q(i) + Q(j)) for i in range(tn(z)) for j in range(tn(z)))
@table(2)
def tp(z: Nat) -> Real:
    return sum(tw(z, i) * pc(j) * ov1(ta(z, i) + pa(j), tb(z, i) + pb(j)) for i in range(tn(z)) for j in range(nphi()))
@table(2)
def tu(z: Nat) -> Real:
    return sum(tw(z, i) * uw(z, j) * ov1(ta(z, i) + ua(z, j), tb(z, i) + ub(z, j)) for i in range(tn(z)) for j in range(un(z)))
assert all(tu(z) < 0 and tp(z) ** 2 / mu(z) + (tt(z) - tp(z) ** 2) / nu(z) <= -tu(z) for z in range(2))  # temple

# In an even state, an electron that is odd along its valley makes the other odd across its own, which pays for it.
def trade() -> Real: ...
assert en(2) == 0 and en(3) == 0 and kap(2) + cst(2) <= kap(0) + cst(0) + nu(0) + 2 * trade() and kap(3) + cst(3) <= kap(0) + cst(0) + nu(0) - 2 * trade()  # trade

# So H - Elo >= gap(S) on the even states orthogonal to the product of the two orbitals.
assert beta() + Elo + 2 * (kap(0) + cst(0) + nu(0)) <= 0 and beta() + Elo + (kap(0) + cst(0) + mu(0)) + (kap(1) + cst(1) + nu(1)) <= 0  # gap
def gap(s: Real) -> Real:
    return beta() + alpha() * s + k1() * (s * (1 - 4 / (4 + t1() * s)))

# 1 / gap(S) is at most a sum of heat kernels.
def nt() -> Nat: ...
def hv(j: Nat) -> Real: ...
def hT(j: Nat) -> Real: ...
def green(s: Real) -> Real:
    return sum(hv(j) * exp(-(hT(j) * s)) ** 2 for j in range(nt()))
assert 0 < nt() and hT(0) == 0 and all(0 <= hv(j) and 0 <= hT(j) for j in range(nt()))  # hpos
assert 1 <= gap(0) * green(grid(4, 0)) and 1 <= gap(grid(4, xn(4))) * hv(0) and all(1 <= gap(grid(4, i)) * green(grid(4, i + 1)) for i in range(xn(4)))  # green

# ---------------------------------------------------------------- |1/r - gsum(4, pi r^2)| <= eps1 / r^2 + eps2
def eps1() -> Real: ...
def eps2() -> Real: ...
def vn() -> Nat: ...
def vr() -> Real: ...
def vp() -> Real: ...
K = gn(4)
def vgrid(i: Nat) -> Real:
    return exp(vr() + vp() * log((real(i) + 1) / (real(vn() - i) + 1)))
def vmom(n: Nat, a: Real) -> Real:
    return sum(gw(4, k) * (ge(4, k) * pi) ** n * exp(-(ge(4, k) * (pi * a ** 2))) for k in range(K))
@table(4, K)
def vcoef(n: Nat, k: Nat) -> Real:
    return gw(4, k) * (ge(4, k) * pi) ** n
def verr(a: Real, h: Real) -> Real:
    x = pi * a ** 2
    @table(K)
    def decay(k: Nat) -> Real:
        return exp(-(ge(4, k) * x))
    def mom(n: Nat) -> Real:
        return sum(vcoef(n, k) * decay(k) for k in range(K))
    return abs(1 / a - mom(0)) + h * abs(1 / (2 * a ** 3) - mom(1)) + h ** 2 * abs(3 / (8 * a ** 5) - mom(2) / 2) + h ** 3 * abs(1 / a ** 7 + mom(3))
assert 0 < eps1() and 0 < eps2() and vgrid(0) <= eps1() and gsum(4, 0) <= eps1() / vgrid(0) ** 2 and 1 / vgrid(vn()) <= eps2() and gsum(4, pi * vgrid(vn()) ** 2) <= eps2()  # vends
assert all(verr(vgrid(i), vgrid(i + 1) ** 2 - vgrid(i) ** 2) <= eps1() / vgrid(i + 1) ** 2 + eps2() for i in range(vn()))  # vmid

# ---------------------------------------------------------------- the two-electron trial function and its energy
# Trial function 0 gives the lower bound, and trial function last(), which is usually the same, gives the upper.
def last() -> Nat: ...
def nmax() -> Nat: ...
def sizes(w: Nat) -> Nat: ...
def nb(w: Nat) -> Nat:
    return sizes(w) if w < last() + 1 else 0
def par(w: Nat, i: Nat, d: Nat, k: Nat) -> Real: ...
def coef(w: Nat, i: Nat) -> Real: ...
def inve(a: Real, c: Real, b: Real, k: Nat) -> Real:
    return (c if k == 0 else a if k == 1 else -b) / det(a, c, b)
def mm(d: Nat, k: Nat) -> Real:
    return 0 if k == 2 else gam if d == 2 * k else 1
@table(last() + 1, nmax(), 3, 3)
def A(w: Nat, i: Nat, d: Nat, k: Nat) -> Real:
    return ent(par(w, i, d, 0), par(w, i, d, 1), par(w, i, d, 2), k)
assert all(0 < A(w, i, d, 0) and 0 < det(A(w, i, d, 0), A(w, i, d, 1), A(w, i, d, 2)) for w in range(last() + 1) for i in range(nb(w)) for d in range(3))  # Apos
@table(last() + 1, nmax(), 3, 3)
def B(w: Nat, i: Nat, d: Nat, k: Nat) -> Real:
    return inve(A(w, i, d, 0), A(w, i, d, 1), A(w, i, d, 2), k)
@table(last() + 1, nmax())
def camp(w: Nat, i: Nat) -> Real:
    def D(d: Nat) -> Real:
        return det(A(w, i, d, 0), A(w, i, d, 1), A(w, i, d, 2))
    return coef(w, i) * (1 / sqrt(D(0) * D(1) * D(2)))

# The overlap of a Gaussian with another one plus its mirror image.
def sov(a0: Real, c0: Real, b0: Real, a1: Real, c1: Real, b1: Real, a2: Real, c2: Real, b2: Real, p0: Real, r0: Real, q0: Real, p1: Real, r1: Real, q1: Real, p2: Real, r2: Real, q2: Real) -> Real:
    y = b1 + q1
    yy = y * y
    u = sqrt(det(a0 + p0, c0 + r0, b0 + q0) * ((a1 + p1) * (c1 + r1) - yy) * det(a2 + p2, c2 + r2, b2 + q2))
    v = sqrt(det(a0 + r2, c0 + p2, b0 + q2) * ((a1 + r1) * (c1 + p1) - yy) * det(a2 + r0, c2 + p0, b2 + q0))
    return (u + v) / (u * v)

def sig(w: Nat, i: Nat) -> Real: ...
def tiny() -> Real: ...
def BS(w: Nat, i: Nat, d: Nat, k: Nat) -> Real:
    return B(w, i, d, k) + -sig(w, i) * mm(d, k)
assert 0 < tiny() and all(tiny() <= sig(w, i) and all(0 < BS(w, i, d, 0) and 0 < det(BS(w, i, d, 0), BS(w, i, d, 1), BS(w, i, d, 2)) for d in range(3)) for w in range(last() + 1) for i in range(nb(w)))  # sig
# The squared norm of exp(-t S) psi.  Its differences enclose the kinetic energy.
def heat(w: Nat, t: Real) -> Real:
    @table(nb(w), 3, 3)
    def F(i: Nat, d: Nat, k: Nat) -> Real:
        return B(w, i, d, k) + t * mm(d, k)
    def term(x: Nat, y: Nat) -> Real:
        return camp(w, y) * sov(F(x, 0, 0), F(x, 0, 1), F(x, 0, 2), F(x, 1, 0), F(x, 1, 1), F(x, 1, 2), F(x, 2, 0), F(x, 2, 1), F(x, 2, 2), F(y, 0, 0), F(y, 0, 1), F(y, 0, 2), F(y, 1, 0), F(y, 1, 1), F(y, 1, 2), F(y, 2, 0), F(y, 2, 1), F(y, 2, 2))
    return 2 * sum(camp(w, x) * (term(x, x) + 2 * sum(term(x, y) for y in range(x))) for x in range(nb(w)))
@table(last() + 1)
def norm(w: Nat) -> Real:
    return heat(w, 0)
@table(last() + 1)
def kinLo(w: Nat) -> Real:
    return (norm(w) - heat(w, tiny())) / (2 * tiny())
@table(last() + 1)
def kinHi(w: Nat) -> Real:
    return (heat(w, -tiny()) - norm(w)) / (2 * tiny())

# Coulomb integrals are elliptic, and come from Carlson's duplication.
def ndup() -> Nat: ...
def dup(n: Nat, x: Real, y: Real, z: Real) -> Real:
    a = real(0) if n == 0 else sqrt(x)
    b = real(0) if n == 0 else sqrt(y)
    l = real(0) if n == 0 else a * b + sqrt(z) * (a + b)
    return 2 / sqrt((x + y + z) / 3) if n == 0 else 2 * dup(n - 1, x + l, y + l, z + l)
def dupErr(x: Real, y: Real, z: Real) -> Real:
    return ((x - y) ** 2 + (y - z) ** 2 + (z - x) ** 2) / sqrt(min(x, min(y, z))) ** 5
def ell(e: Nat, x: Real, y: Real, z: Real) -> Real:
    return dup(ndup(), x, y, z) if e == 0 else dupErr(x, y, z)
def cou(e: Nat, a0: Real, c0: Real, b0: Real, a1: Real, c1: Real, b1: Real, a2: Real, c2: Real, b2: Real) -> Real:
    d0 = det(a0, c0, b0)
    d1 = det(a1, c1, b1)
    d2 = det(a2, c2, b2)
    return 1 / sqrt(d0 * d1 * d2) * ((-Z if e == 0 else Z) * (ell(e, c0 / d0, c1 / d1, c2 / d2) + ell(e, a0 / d0, a1 / d1, a2 / d2)) + ell(e, (a0 + c0 + 2 * b0) / d0, (a1 + c1 + 2 * b1) / d1, (a2 + c2 + 2 * b2) / d2))
def pot(w: Nat, e: Nat) -> Real:
    def term(x: Nat, y: Nat) -> Real:
        return coef(w, y) * (cou(e, A(w, x, 0, 0) + A(w, y, 0, 0), A(w, x, 0, 1) + A(w, y, 0, 1), A(w, x, 0, 2) + A(w, y, 0, 2), A(w, x, 1, 0) + A(w, y, 1, 0), A(w, x, 1, 1) + A(w, y, 1, 1), A(w, x, 1, 2) + A(w, y, 1, 2), A(w, x, 2, 0) + A(w, y, 2, 0), A(w, x, 2, 1) + A(w, y, 2, 1), A(w, x, 2, 2) + A(w, y, 2, 2)) + cou(e, A(w, x, 0, 0) + A(w, y, 2, 1), A(w, x, 0, 1) + A(w, y, 2, 0), A(w, x, 0, 2) + A(w, y, 2, 2), A(w, x, 1, 0) + A(w, y, 1, 1), A(w, x, 1, 1) + A(w, y, 1, 0), A(w, x, 1, 2) + A(w, y, 1, 2), A(w, x, 2, 0) + A(w, y, 0, 1), A(w, x, 2, 1) + A(w, y, 0, 0), A(w, x, 2, 2) + A(w, y, 0, 2)))
    return 2 * sum(coef(w, x) * (term(x, x) + 2 * sum(term(x, y) for y in range(x))) for x in range(nb(w)))
def potAbs(w: Nat, e: Nat) -> Real:
    def term(x: Nat, y: Nat) -> Real:
        return abs(coef(w, y)) * (cou(e, A(w, x, 0, 0) + A(w, y, 0, 0), A(w, x, 0, 1) + A(w, y, 0, 1), A(w, x, 0, 2) + A(w, y, 0, 2), A(w, x, 1, 0) + A(w, y, 1, 0), A(w, x, 1, 1) + A(w, y, 1, 1), A(w, x, 1, 2) + A(w, y, 1, 2), A(w, x, 2, 0) + A(w, y, 2, 0), A(w, x, 2, 1) + A(w, y, 2, 1), A(w, x, 2, 2) + A(w, y, 2, 2)) + cou(e, A(w, x, 0, 0) + A(w, y, 2, 1), A(w, x, 0, 1) + A(w, y, 2, 0), A(w, x, 0, 2) + A(w, y, 2, 2), A(w, x, 1, 0) + A(w, y, 1, 1), A(w, x, 1, 1) + A(w, y, 1, 0), A(w, x, 1, 2) + A(w, y, 1, 2), A(w, x, 2, 0) + A(w, y, 0, 1), A(w, x, 2, 1) + A(w, y, 0, 0), A(w, x, 2, 2) + A(w, y, 0, 2)))
    return 2 * sum(abs(coef(w, x)) * (term(x, x) + 2 * sum(term(x, y) for y in range(x))) for x in range(nb(w)))
@table(last() + 1)
def potMid(w: Nat) -> Real:
    return pot(w, 0)
@table(last() + 1)
def potErr(w: Nat) -> Real:
    return 2 / real(16) ** ndup() * potAbs(w, 1)
assert show(2 * pi * kinHi(last()) + potMid(last()) + potErr(last())) < Eup * show(norm(last()))  # upper

# ---------------------------------------------------------------- the residual (H - Elo) psi - 2 lag phi phi
def PP(i: Nat, j: Nat, d: Nat, k: Nat) -> Real:
    return ent(pb(i) if d == 0 else pa(i), pb(j) if d == 2 else pa(j), 0, k)
overlap = sum(coef(0, x) * sum(pc(i) * pc(j) * sov(PP(i, j, 0, 0), PP(i, j, 0, 1), PP(i, j, 0, 2), PP(i, j, 1, 0), PP(i, j, 1, 1), PP(i, j, 1, 2), PP(i, j, 2, 0), PP(i, j, 2, 1), PP(i, j, 2, 2), A(0, x, 0, 0), A(0, x, 0, 1), A(0, x, 0, 2), A(0, x, 1, 0), A(0, x, 1, 1), A(0, x, 1, 2), A(0, x, 2, 0), A(0, x, 2, 1), A(0, x, 2, 2)) for i in range(nphi()) for j in range(nphi())) for x in range(nb(0)))
assert 0 < overlap  # overlap
# If no state lies below the threshold, psi solves an equation with a source, whose Gaussians come first.
def lag() -> Real: ...
assert lag() == 0 or (np2 <= nb(0) and all(par(0, i, d, 0) == (pb(i // nphi()) if d == 0 else pa(i // nphi())) and par(0, i, d, 1) == (pb(i % nphi()) if d == 2 else pa(i % nphi())) and par(0, i, d, 2) == 0 for i in range(np2) for d in range(3)))  # lag
def source(i: Nat) -> Real:
    return lag() * (pc(i // nphi()) * pc(i % nphi())) if i < np2 else 0
# Each Gaussian gives K more for each of r1, r2 and r12 (p = 0, 1, 2), and a stencil for the kinetic energy (p = 3).
def step() -> Real: ...
def nst() -> Nat: ...
def wide(k: Nat) -> Real: ...
assert 0 < step() and step() <= 1 and 3 + nst() <= K  # step
M = 3 * K + (3 + nst())
def stencil(k: Nat) -> Real:
    return -step() if k == 0 else step() if k == 1 else 0 if k == 2 else wide(k - 3)
def ee(p: Nat, k: Nat) -> Real:
    return ent(real(1) if p == 0 else real(0), real(1) if p == 1 else real(0), real(1) if p == 2 else real(0), k)
def AK(i: Nat, p: Nat, h: Nat, d: Nat, k: Nat) -> Real:
    return A(0, i, d, k) + ge(4, h) * ee(p, k)
def DK(i: Nat, p: Nat, h: Nat, d: Nat) -> Real:
    return det(A(0, i, d, 0), A(0, i, d, 1), A(0, i, d, 2)) + ge(4, h) * (A(0, i, d, 1) if p == 0 else A(0, i, d, 0) if p == 1 else A(0, i, d, 0) + A(0, i, d, 1) + 2 * A(0, i, d, 2) if p == 2 else 0)
def slotB(i: Nat, p: Nat, h: Nat, d: Nat, k: Nat) -> Real:
    return (AK(i, p, h, d, 1) if k == 0 else AK(i, p, h, d, 0) if k == 1 else -AK(i, p, h, d, 2)) / DK(i, p, h, d) + (sig(0, i) * stencil(h) if p == 3 else 0) * mm(d, k)
def slotA(i: Nat, p: Nat, h: Nat) -> Real:
    return 1 / sqrt(DK(i, p, h, 0) * DK(i, p, h, 1) * DK(i, p, h, 2))
def slotW(i: Nat, p: Nat, h: Nat) -> Real:
    return (coef(0, i) * (pi / (sig(0, i) * step())) if h == 0 else -(coef(0, i) * (pi / (sig(0, i) * step()))) if h == 1 else -(Elo * coef(0, i) + source(i)) if h == 2 else 0) if p == 3 else coef(0, i) * ((1 if p == 2 else -Z) * gw(4, h))
@table(nb(0) * M, 3, 3)
def SB(n: Nat, d: Nat, k: Nat) -> Real:
    return slotB(n // M, n % M // K, n % M % K, d, k)
@table(nb(0) * M)
def SA(n: Nat) -> Real:
    return slotA(n // M, n % M // K, n % M % K)
assert all(0 < SB(n, d, 0) and 0 < det(SB(n, d, 0), SB(n, d, 1), SB(n, d, 2)) for n in range(nb(0) * M) for d in range(3))  # Spos

# For each heat kernel j, the list is thinned out level by level.  Level l + 1 keeps the entries up(j, l, .) of
# level l, with new weights.  The change is measured in groups, and the last level is empty.
def nlev(j: Nat) -> Nat: ...
def kept(j: Nat, l: Nat) -> Nat: ...
def ngroups(j: Nat, l: Nat) -> Nat: ...
# Three streams of integers are stored byte by byte, as differences.  The proof ignores how.
def offset(j: Nat, l: Nat, k: Nat) -> Nat: ...
def streamed() -> Nat: ...
def indexData(b: Nat, n: Nat) -> Nat: ...
def weightData(b: Nat, n: Nat) -> Nat: ...
def quantum(j: Nat, l: Nat) -> Real: ...
@table(streamed())
def stream(n: Nat) -> Nat:
    x = indexData(0, n) + 256 * indexData(1, n) + 65536 * indexData(2, n)
    return x // 2 if n == 0 else stream(n - 1) + x // 2 - x % 2 * x
def up(j: Nat, l: Nat, e: Nat) -> Nat:
    return stream(offset(j, l, 0) + e)
def start(j: Nat, l: Nat, g: Nat) -> Nat:
    return stream(offset(j, l, 1) + g)
def size(j: Nat, l: Nat) -> Nat:
    return nb(0) * M if l == 0 else kept(j, l - 1)
@table(63)
def two(e: Nat) -> Nat:
    return 2 ** e
# The inverse of up comes from a binary search.  At level 0, up is sorted only within each group, so merge them first.
def stages() -> Nat: ...
def widest() -> Nat: ...
def edge(j: Nat, s: Nat, k: Nat) -> Nat:
    return start(j, 1, min(k * two(s - 1), ngroups(j, 1)))
@table(nt(), stages() + 1, widest())
def merged(j: Nat, s: Nat, x: Nat) -> Nat:
    before = 0 if x == 0 else merged(j, s, x - 1)
    b = before // 4398046511104 + (1 if edge(j, s, 2 * (before // 4398046511104) + 2) <= x else 0)
    mid = edge(j, s, 2 * b + 1)
    end = edge(j, s, 2 * b + 2)
    p = before // 2097152 % 2097152 if b == before // 4398046511104 else x
    q = mid + x - p
    u = 0 if s == 0 else merged(j, s - 1, p if p < mid else 0) % 2097152
    v = 0 if s == 0 else merged(j, s - 1, q if q < end else 0) % 2097152
    return x if s == 0 or size(j, 1) <= x else (u + 2097152 if p < mid and (end <= q or up(j, 0, u) < up(j, 0, v)) else v) + 2097152 * p + 4398046511104 * b
def order(j: Nat, l: Nat, x: Nat) -> Nat:
    return merged(j, stages(), x) % 2097152 if l == 0 else x
def search(n: Nat, j: Nat, l: Nat, m: Nat, e: Nat, x: Nat) -> Nat:
    y = x + two(n - 1)
    return x if n == 0 else search(n - 1, j, l, m, e, y if y < m and up(j, l, order(j, l, y)) <= e else x)
def down(j: Nat, l: Nat, e: Nat) -> Nat:
    return order(j, l, search(21, j, l, kept(j, l), e, 0))
def slot(j: Nat, l: Nat, e: Nat) -> Nat:
    return e if l == 0 else slot(j, l - 1, up(j, l - 1, e))
def stored(j: Nat, l: Nat, e: Nat) -> Real:
    x = sum(256 ** b * weightData(b, offset(j, l, 2) + e) for b in range(8))
    n = slot(j, l + 1, e)
    return (slotW(n // M, n % M // K, n % M % K) if l == 0 else stored(j, l - 1, up(j, l, e))) + (real(x // 2) - x % 2 * x) * quantum(j, l) / SA(n) * sqrt(sqrt(prod(det(SB(n, d, 0) + hT(j) * mm(d, 0), SB(n, d, 1) + hT(j) * mm(d, 1), SB(n, d, 2)) for d in range(3))))
def weight(j: Nat, l: Nat, e: Nat) -> Real:
    return slotW(e // M, e % M // K, e % M % K) if l == 0 else stored(j, l - 1, e)
def change(j: Nat, l: Nat, e: Nat) -> Real:
    return weight(j, l, e) - (weight(j, l + 1, down(j, l, e)) if down(j, l, e) < size(j, l + 1) and up(j, l, down(j, l, e)) == e else 0)
assert all(up(j, l, e) < size(j, l) and down(j, l, up(j, l, e)) == e for j in range(nt()) for l in range(nlev(j)) for e in range(size(j, l + 1)))  # up
assert all(start(j, l, 0) == 0 and start(j, l, ngroups(j, l)) == size(j, l) and all(start(j, l, g) <= start(j, l, g + 1) and start(j, l, g + 1) <= size(j, l) for g in range(ngroups(j, l))) for j in range(nt()) for l in range(nlev(j)))  # start
assert all(size(j, nlev(j)) == 0 for j in range(nt()))  # empty
def gnorm(j: Nat, l: Nat, s: Nat, m: Nat) -> Real:
    @table(m, 3, 3)
    def F(e: Nat, d: Nat, k: Nat) -> Real:
        return SB(slot(j, l, s + e), d, k) + hT(j) * mm(d, k)
    @table(m)
    def D(e: Nat) -> Real:
        return change(j, l, s + e) * SA(slot(j, l, s + e))
    def term(x: Nat, y: Nat) -> Real:
        return D(y) * sov(F(x, 0, 0), F(x, 0, 1), F(x, 0, 2), F(x, 1, 0), F(x, 1, 1), F(x, 1, 2), F(x, 2, 0), F(x, 2, 1), F(x, 2, 2), F(y, 0, 0), F(y, 0, 1), F(y, 0, 2), F(y, 1, 0), F(y, 1, 1), F(y, 1, 2), F(y, 2, 0), F(y, 2, 1), F(y, 2, 2))
    return sqrt(2 * sum(D(x) * (term(x, x) + 2 * sum(term(x, y) for y in range(x))) for x in range(m)))

# Large groups are rounded to Gaussians with 62-bit integer entries, whose overlaps are found to 24 digits in integer
# arithmetic.  The exponents e and the approximate inverse roots y are only hints, which the final test confirms.
def leading(i: Nat) -> Nat: ...
def roots(i: Nat) -> Nat: ...
@table(96)
def pw(h: Nat) -> Real:
    return real(2) ** h / (real(2) ** 215 * real(2) ** 60)
c28 = real(268435456)
def signed(b: Nat) -> Real:
    return real(b) - 2305843009213693952
def away(u: Nat) -> Nat:
    return max(u, 4611686018427387904) - min(u, 4611686018427387904)
# x y - z^2 = 2^62 high + rest % 2^62.
def rest(x: Nat, y: Nat, z: Nat) -> Nat:
    return (x // 2147483648 * (y % 2147483648) + x % 2147483648 * (y // 2147483648)) % 2147483648 * 2147483648 + x % 2147483648 * (y % 2147483648) + (9223372036854775808 - (z // 2147483648 * (z % 2147483648) % 1073741824 * 4294967296 + z % 2147483648 * (z % 2147483648)))
def high(x: Nat, y: Nat, z: Nat, r: Nat) -> Nat:
    return x // 2147483648 * (y // 2147483648) + (x // 2147483648 * (y % 2147483648) + x % 2147483648 * (y // 2147483648)) // 2147483648 + r // 4611686018427387904 - (z // 2147483648 * (z // 2147483648) + z // 2147483648 * (z % 2147483648) // 1073741824 + 2)
def expo(H: Nat) -> Nat:
    x = H // 1073741824 if H >= 1073741824 else H
    return 62 - leading(x // 65536 if x >= 65536 else x) - (16 if x >= 65536 else 0) - (30 if H >= 1073741824 else 0)
# A mantissa of 93 bits is 2^31 top + low % 2^31.
def topOf(H: Nat, r: Nat, k: Nat, q: Nat) -> Nat:
    return H * k + r % 4611686018427387904 // q
def lowOf(r: Nat, k: Nat, q: Nat) -> Nat:
    return r % 4611686018427387904 % q * k // 2147483648
# The product of two mantissas, over 2^93, is the mantissa (upper, crossed).
def crossed(a: Nat, l: Nat, b: Nat, k: Nat) -> Nat:
    return a // 2147483648 * (b % 2147483648) + a % 2147483648 * (b // 2147483648) + (a // 2147483648 * (k % 2147483648) + a % 2147483648 * (b % 2147483648) + l % 2147483648 * (b // 2147483648)) // 2147483648
def upper(a: Nat, b: Nat, t: Nat) -> Nat:
    return a // 2147483648 * (b // 2147483648) + t // 2147483648
def guess(a: Nat, E: Nat) -> Nat:
    p = max(a * (1 + E % 2), 576460752303423488)
    i = roots(p // 2251799813685248)
    g = i // 2147483648 - i % 2147483648 * (p // 2147483648 % 1048576) // 1048576
    return g * ((3 * 144115188075855872 - ((p // 536870912 + 1) * g // 1048576 + 1) * g) // 2097152) // 1073741824
def defect(a: Nat, l: Nat, y: Nat, E: Nat) -> Nat:
    b = y * y * (1 + E % 2)
    t = a // 2147483648 * (b % 2147483648) + a % 2147483648 * (b // 2147483648) + (a % 2147483648 * (b % 2147483648) + l % 2147483648 * (b // 2147483648)) // 2147483648
    u = upper(a, b, t)
    return (288230376151711744 - u) * 2147483648 - t % 2147483648 if u < 288230376151711744 and 288230376151711744 - u <= 2147483648 else 9223372036854775808
def joined(y: Nat, j: Nat, x: Nat, i: Nat) -> Nat:
    return y * 4294967296 // j + x * 4294967296 // i
def refine(y: Nat, d: Nat) -> Nat:
    f = d + d // 2147483648 * (d // 2147483648) * 3 // 536870912
    return y * (f // 1073741824) + y * (f % 1073741824) // 1073741824
def slow(a0: Nat, c0: Nat, b0: Nat, a1: Nat, c1: Nat, b1: Nat, a2: Nat, c2: Nat, b2: Nat, p0: Nat, r0: Nat, q0: Nat, p1: Nat, r1: Nat, q1: Nat, p2: Nat, r2: Nat, q2: Nat) -> Real:
    return sov(a0, c0, signed(b0), a1, c1, signed(b1), a2, c2, signed(b2), p0, r0, signed(q0), p1, r1, signed(q1), p2, r2, signed(q2))
def quick(a0: Nat, c0: Nat, b0: Nat, a1: Nat, c1: Nat, b1: Nat, a2: Nat, c2: Nat, b2: Nat, p0: Nat, r0: Nat, q0: Nat, p1: Nat, r1: Nat, q1: Nat, p2: Nat, r2: Nat, q2: Nat) -> Real:
    xU0 = a0 + p0
    yU0 = c0 + r0
    zU0 = away(b0 + q0)
    rU0 = rest(xU0, yU0, zU0)
    HU0 = high(xU0, yU0, zU0, rU0)
    xU1 = a1 + p1
    yU1 = c1 + r1
    zU1 = away(b1 + q1)
    rU1 = rest(xU1, yU1, zU1)
    HU1 = high(xU1, yU1, zU1, rU1)
    xU2 = a2 + p2
    yU2 = c2 + r2
    zU2 = away(b2 + q2)
    rU2 = rest(xU2, yU2, zU2)
    HU2 = high(xU2, yU2, zU2, rU2)
    xV0 = a0 + r2
    yV0 = c0 + p2
    zV0 = away(b0 + q2)
    rV0 = rest(xV0, yV0, zV0)
    HV0 = high(xV0, yV0, zV0, rV0)
    xV1 = a1 + r1
    yV1 = c1 + p1
    zV1 = away(b1 + q1)
    rV1 = rest(xV1, yV1, zV1)
    HV1 = high(xV1, yV1, zV1, rV1)
    xV2 = a2 + r0
    yV2 = c2 + p0
    zV2 = away(b2 + q0)
    rV2 = rest(xV2, yV2, zV2)
    HV2 = high(xV2, yV2, zV2, rV2)
    eU0 = expo(HU0)
    eU1 = expo(HU1)
    eU2 = expo(HU2)
    eV0 = expo(HV0)
    eV1 = expo(HV1)
    eV2 = expo(HV2)
    kU0 = two(eU0)
    kU1 = two(eU1)
    kU2 = two(eU2)
    kV0 = two(eV0)
    kV1 = two(eV1)
    kV2 = two(eV2)
    qU0 = 4611686018427387904 // kU0
    qU1 = 4611686018427387904 // kU1
    qU2 = 4611686018427387904 // kU2
    qV0 = 4611686018427387904 // kV0
    qV1 = 4611686018427387904 // kV1
    qV2 = 4611686018427387904 // kV2
    topU0 = topOf(HU0, rU0, kU0, qU0)
    topU1 = topOf(HU1, rU1, kU1, qU1)
    topU2 = topOf(HU2, rU2, kU2, qU2)
    topV0 = topOf(HV0, rV0, kV0, qV0)
    topV1 = topOf(HV1, rV1, kV1, qV1)
    topV2 = topOf(HV2, rV2, kV2, qV2)
    lowU0 = lowOf(rU0, kU0, qU0)
    lowU1 = lowOf(rU1, kU1, qU1)
    lowU2 = lowOf(rU2, kU2, qU2)
    lowV0 = lowOf(rV0, kV0, qV0)
    lowV1 = lowOf(rV1, kV1, qV1)
    lowV2 = lowOf(rV2, kV2, qV2)
    tU = crossed(topU0, lowU0, topU1, lowU1)
    tV = crossed(topV0, lowV0, topV1, lowV1)
    PU = upper(topU0, topU1, tU)
    PV = upper(topV0, topV1, tV)
    uU = crossed(PU, tU, topU2, lowU2)
    uV = crossed(PV, tV, topV2, lowV2)
    QU = upper(PU, topU2, uU)
    QV = upper(PV, topV2, uV)
    EU = eU0 + eU1 + eU2
    EV = eV0 + eV1 + eV2
    yU = guess(QU, EU)
    yV = guess(QV, EV)
    dU = defect(QU, uU, yU, EU)
    dV = defect(QV, uV, yV, EV)
    hU = EU - EU // 2
    hV = EV - EV // 2
    hm = max(hU, hV)
    jU = two(hm - hU)
    jV = two(hm - hV)
    return (joined(yU, jU, yV, jV) * c28 + (refine(yU, dU) // jU + refine(yV, dV) // jV)) * pw(hm) if (2305843009213693952 <= topU0 and 2305843009213693952 <= topU1 and 2305843009213693952 <= topU2 and 268435456 <= yU and dU <= 4611686018427387904 and hm - hU <= 32) and (2305843009213693952 <= topV0 and 2305843009213693952 <= topV1 and 2305843009213693952 <= topV2 and 268435456 <= yV and dV <= 4611686018427387904 and hm - hV <= 32) else slow(a0, c0, b0, a1, c1, b1, a2, c2, b2, p0, r0, q0, p1, r1, q1, p2, r2, q2)
def whole(v: Real, n: Nat, x: Nat) -> Nat:
    return x if n == 0 else whole(v, n - 1, x + two(n - 1) if x + two(n - 1) < v else x)
def unit(j: Nat, l: Nat) -> Real: ...
def fnorm(j: Nat, l: Nat, s: Nat, m: Nat) -> Real:
    @table(m, 3, 3)
    def F(e: Nat, d: Nat, k: Nat) -> Real:
        return SB(slot(j, l, s + e), d, k) + hT(j) * mm(d, k)
    @table(m)
    def D(e: Nat) -> Real:
        return change(j, l, s + e) * SA(slot(j, l, s + e))
    @table(m, 9)
    def I(e: Nat, n: Nat) -> Nat:
        return whole(F(e, n // 3, n % 3) / unit(j, l) + (2305843009213693952.49 if n % 3 == 2 else 1.51), 62, 0)
    def G(e: Nat, d: Nat, k: Nat) -> Real:
        return unit(j, l) * (signed(I(e, 3 * d + k)) if k == 2 else I(e, 3 * d + k))
    def row(x: Nat) -> Real:
        i0 = I(x, 0)
        i1 = I(x, 1)
        i2 = I(x, 2)
        i3 = I(x, 3)
        i4 = I(x, 4)
        i5 = I(x, 5)
        i6 = I(x, 6)
        i7 = I(x, 7)
        i8 = I(x, 8)
        def term(y: Nat) -> Real:
            return D(y) * quick(i0, i1, i2, i3, i4, i5, i6, i7, i8, I(y, 0), I(y, 1), I(y, 2), I(y, 3), I(y, 4), I(y, 5), I(y, 6), I(y, 7), I(y, 8))
        return D(x) * (term(x) + 2 * sum(term(y) for y in range(x)))
    def moved(x: Nat) -> Real:
        return sqrt(2 * sov(F(x, 0, 0), F(x, 0, 1), F(x, 0, 2), F(x, 1, 0), F(x, 1, 1), F(x, 1, 2), F(x, 2, 0), F(x, 2, 1), F(x, 2, 2), F(x, 0, 0), F(x, 0, 1), F(x, 0, 2), F(x, 1, 0), F(x, 1, 1), F(x, 1, 2), F(x, 2, 0), F(x, 2, 1), F(x, 2, 2)) - 4 * sov(F(x, 0, 0), F(x, 0, 1), F(x, 0, 2), F(x, 1, 0), F(x, 1, 1), F(x, 1, 2), F(x, 2, 0), F(x, 2, 1), F(x, 2, 2), G(x, 0, 0), G(x, 0, 1), G(x, 0, 2), G(x, 1, 0), G(x, 1, 1), G(x, 1, 2), G(x, 2, 0), G(x, 2, 1), G(x, 2, 2)) + 2 * sov(G(x, 0, 0), G(x, 0, 1), G(x, 0, 2), G(x, 1, 0), G(x, 1, 1), G(x, 1, 2), G(x, 2, 0), G(x, 2, 1), G(x, 2, 2), G(x, 0, 0), G(x, 0, 1), G(x, 0, 2), G(x, 1, 0), G(x, 1, 1), G(x, 1, 2), G(x, 2, 0), G(x, 2, 1), G(x, 2, 2)))
    mass = sum(abs(D(x)) * sqrt(2 * sov(G(x, 0, 0), G(x, 0, 1), G(x, 0, 2), G(x, 1, 0), G(x, 1, 1), G(x, 1, 2), G(x, 2, 0), G(x, 2, 1), G(x, 2, 2), G(x, 0, 0), G(x, 0, 1), G(x, 0, 2), G(x, 1, 0), G(x, 1, 1), G(x, 1, 2), G(x, 2, 0), G(x, 2, 1), G(x, 2, 2))) for x in range(m))
    half = sum(row(m - 1 - x) for x in range(m))
    return sqrt(2 * half / unit(j, l) ** 3 + 1e-24 * mass ** 2) + sum(abs(D(x)) * moved(x) for x in range(m)) if all(0 < G(x, d, 0) and 0 < det(G(x, d, 0), G(x, d, 1), G(x, d, 2)) for x in range(m) for d in range(3)) else gnorm(j, l, s, m)
def anorm(j: Nat, l: Nat, s: Nat, m: Nat) -> Real:
    return fnorm(j, l, s, m) if 0 < unit(j, l) else gnorm(j, l, s, m)
def rnorm(j: Nat) -> Real:
    return sum(show(sum(anorm(j, l, start(j, l, g), start(j, l, g + 1) - start(j, l, g)) for g in range(ngroups(j, l)))) for l in range(nlev(j)))
kinErr = sum(abs(camp(0, x)) * (pi * step() ** 2 / sig(0, x) * sqrt(2 * sov(BS(0, x, 0, 0), BS(0, x, 0, 1), BS(0, x, 0, 2), BS(0, x, 1, 0), BS(0, x, 1, 1), BS(0, x, 1, 2), BS(0, x, 2, 0), BS(0, x, 2, 1), BS(0, x, 2, 2), BS(0, x, 0, 0), BS(0, x, 0, 1), BS(0, x, 0, 2), BS(0, x, 1, 0), BS(0, x, 1, 1), BS(0, x, 1, 2), BS(0, x, 2, 0), BS(0, x, 2, 1), BS(0, x, 2, 2)))) for x in range(nb(0)))
rho = show(sqrt(sum(hv(j) * rnorm(j) ** 2 for j in range(nt())))) + show((kinErr + (2 * Z + 1) * eps2() * sqrt(norm(0))) / sqrt(beta())) + show((2 * Z + 1) * eps1() * hardy * sqrt(kinHi(0)) / sqrt(alpha()))
assert rho ** 2 < show(2 * pi * kinLo(0) + potMid(0) - potErr(0) - Elo * norm(0))  # lower
```

The certificate's arrays, by value or by size: alpha = 0.08545105990925807; k0 = 1.6799228635027958; k1 = 4.517622888207317; t0 = 6.44254905113351e-13; t1 = 0.14187289755881402; eps0 = 7.799999999999999e-07; pc0: 12; pa: 12; pb: 12; nphi = 12; ps = 3.2620781718554037e-07; m2 = 1.1911118262531433; L0 = 16.870522870918883; delta = 0.5393590828777418; cc = 0.3333641169133564; kap = [0.13760413719121983, 0.005429921443100252, 0.2930079252656617, 0.16280776343715542]; cst = [0.18647005499484082, 0.0013625900735508786, 0.23973375747142098, 0.1332063521453205]; mu = [0.4987631611716343, 0.6131029958707499, 1.0, 1.0]; nu = [0.0903037078024745, 2.043885110326318e-05, 5.327416832698245e-10, 2.9601411587849003e-10]; epsA = [5.256373306938243e-09, 5.386479544602999e-09, 4.658623627342472e-09, 4.5998653155922775e-09]; ns = [4, 4, 4, 4]; fn = [[80, 72, 56, 48, 0], [112, 72, 56, 48, 0], [24, 8, 8, 8, 0], [32, 16, 8, 8, 0]]; fw: 4 × 5 × 112; fp: 4 × 5 × 112 × 2 × 3; lam: 4 × 5; en = [22, 22, 0, 0]; ew: 4 × 22; ep: 4 × 22 × 2; un = [158, 158, 158, 158]; uw: 4 × 158; ua: 4 × 158; ub: 4 × 158; trade = 0.059181891847833595; eps1 = 4.122533192218433e-12; eps2 = 9.018373062148168e-11; vn = 456805; vr = -1.5426906069262782; vp = 3.3; nt = 7; nlev = [6, 7, 7, 7, 7, 7, 7]; kept: 7 × 7; ngroups: 7 × 7; offset: 7 × 7 × 3; quantum: 7 × 7; unit: 7 × 7; indexData: 3 × 6249775; weightData: 8 × 5077865; streamed = 6249775; leading: 65536; roots: 4097; beta = 0.005269478077160161; hv: 7; hT: 7; gn = [23, 20, 16, 17, 159, 6, 13, 15, 12, 13]; gw: 10 × 159; ge: 10 × 159; xn = [788174, 103413, 15514, 16101, 73003, 39863, 66508, 72924, 65238, 66438]; x0: 10; xh = [2e-05, 0.0002, 0.001, 0.001, 0.0005, 0.0003, 0.0005, 0.0005, 0.0005, 0.0005]; last = 0; nmax = 4084; sizes = [4084]; par: 1 × 4084 × 3 × 3; coef: 1 × 4084; sig: 1 × 4084; tiny = 3.221274525566755e-17; ndup = 15; lag = 0.0; step = 9.5367431640625e-07; nst = 8; wide = [-0.12, -0.09, -0.06, -0.03, 0.03, 0.06, 0.09, 0.12]; stages = 12; widest = 530501.

The calls to `show` printed:

```text
[0.9999999999999999476668076 +/- 4.58e-26]
[-0.8349197818855737804516009 +/- 4.56e-18]
[3.727053702362262062588021e-9 +/- 1.02e-26]
[4.195547325906649354493377e-9 +/- 4.94e-34]
[0.0003204171523019230573564600 +/- 2.03e-7]
[0.0001627892537608495992314221 +/- 3.69e-17]
[0.0002819139568847562875677783 +/- 1.32e-16]
[0.0003798037694512731180878498 +/- 2.41e-19]
[0.0004203399986189700701490789 +/- 1.99e-19]
[0.004096800367173728713153060 +/- 2.68e-20]
[9.244411570513363429633997e-6 +/- 3.64e-8]
[6.155715978894610238103790e-6 +/- 1.49e-16]
[9.843836332181890596728056e-6 +/- 1.88e-16]
[1.326912275278717143620420e-5 +/- 2.15e-16]
[1.455526459237975334244723e-5 +/- 3.52e-17]
[1.645867790152519796201549e-5 +/- 4.46e-17]
[9.695592361473540503664594e-5 +/- 2.12e-15]
[4.654494252113622895575611e-7 +/- 3.75e-10]
[4.436096535529952312699455e-7 +/- 1.33e-17]
[6.727184820063300157994409e-7 +/- 2.08e-18]
…
[2.036462434465199124480131e-8 +/- 7.07e-20]
[3.071563117734231732415718e-8 +/- 9.96e-20]
[2.649210799197397075883619e-8 +/- 2.44e-20]
[2.899430094715603428800705e-7 +/- 3.02e-19]
[1.367041562144838013772976e-9 +/- 3.29e-12]
[1.880738456447650699464604e-9 +/- 1.22e-19]
[2.778048174235083428854811e-9 +/- 4.61e-20]
[3.709695055358806486142272e-9 +/- 4.31e-20]
[5.532321031199268260904644e-9 +/- 9.89e-20]
[4.869720353763929857990884e-9 +/- 3.34e-20]
[5.396228941982195976628825e-8 +/- 3.05e-19]
[3.502965439064689630598441e-10 +/- 1.75e-12]
[5.162084285667393424764885e-10 +/- 1.34e-19]
[7.579495772205163722890316e-10 +/- 8.63e-20]
[9.838469269043539843133568e-10 +/- 5.98e-20]
[1.100093979811459173602369e-9 +/- 4.46e-20]
[1.218711055996900950529173e-9 +/- 3.78e-20]
[9.174407760268383822135570e-9 +/- 2.81e-19]
[6.480772216654884232411860e-7 +/- 2.76e-11]
[4.768994618041482451050201e-13 +/- 4.56e-18]
```

## Proof

Comments that start with `-->` or `/->` are Lean's own output: what is new in the first goal and its hypotheses before the next tactic, apart from very long entries. In them, … is a subterm that hasn't changed since that goal or hypothesis was last shown.

```lean
/-! ## Schwartz functions, weighted inner products, and Hardy's inequality -/
noncomputable section
namespace DM
open Real SchwartzMap LineDeriv Filter Topology

theorem cs_aux {a b c : ℝ} (ha : 0 ≤ a) (h : ∀ t, 0 ≤ a * (t * t) + 2 * b * t + c) :
    |b| ≤ √a * √c := by
  have := discrim_le_zero h
  rw [← Real.sqrt_mul ha]
  apply Real.abs_le_sqrt
  unfold discrim at this
  nlinarith

section HasI
variable {Y : Type} [MeasureSpace Y] {F G K : Y → ℝ} {a b c : ℝ}
/-- `F` is integrable, with integral `c`. -/
structure HasI (F : Y → ℝ) (c : ℝ) : Prop where
  int : Integrable F
  eq : ∫ x, F x = c
theorem hasI (h : Integrable F) : HasI F (∫ x, F x) := ⟨h, rfl⟩
theorem HasI.add (h : HasI F a) (k : HasI G b) : HasI (fun x => F x + G x) (a + b) :=
  ⟨h.1.add k.1, by rw [integral_add h.1 k.1, h.2, k.2]⟩
theorem HasI.sub (h : HasI F a) (k : HasI G b) : HasI (fun x => F x - G x) (a - b) :=
  ⟨h.1.sub k.1, by rw [integral_sub h.1 k.1, h.2, k.2]⟩
theorem HasI.mul (h : HasI F a) (c : ℝ) : HasI (fun x => c * F x) (c * a) :=
  ⟨h.1.const_mul c, by rw [integral_const_mul, h.2]⟩
theorem HasI.sum {ι : Type} (s : Finset ι) {F : ι → Y → ℝ} {a : ι → ℝ}
    (h : ∀ i ∈ s, HasI (F i) (a i)) : HasI (fun x => ∑ i ∈ s, F i x) (∑ i ∈ s, a i) := …  -- left out, as it's much like another proof
theorem HasI.congr (h : HasI F a) (e : ∀ x, F x = G x) : HasI G a := funext e ▸ h
theorem HasI.le (h : HasI F a) (k : HasI G b) (e : ∀ x, F x ≤ G x) : a ≤ b :=
  h.2 ▸ k.2 ▸ integral_mono h.1 k.1 e
theorem HasI.le_ae (h : HasI F a) (k : HasI G b) (e : ∀ᵐ x, F x ≤ G x) : a ≤ b :=
  h.2 ▸ k.2 ▸ integral_mono_ae h.1 k.1 e
theorem HasI.same (h : HasI F a) (k : HasI G b) (e : ∀ x, F x = G x) : a = b :=
  (h.congr e).2.symm.trans k.2
theorem HasI.nonneg (h : HasI F a) (e : ∀ x, 0 ≤ F x) : 0 ≤ a := h.2 ▸ integral_nonneg e
theorem HasI.abs_le (h : HasI F a) (k : HasI G b) (e : ∀ᵐ x, |F x| ≤ G x) : |a| ≤ b :=
  h.2 ▸ k.2 ▸ norm_integral_le_of_norm_le (f := F) k.1 e
theorem HasI.cs (k : HasI K b) (f : HasI F a) (g : HasI G c) (hF : ∀ x, 0 ≤ F x)
    (hG : ∀ x, 0 ≤ G x) (e : ∀ x, K x ^ 2 ≤ F x * G x) : |b| ≤ √a * √c := by
  refine cs_aux (f.nonneg hF) fun t => ?_
  --> t : ℝ  ⊢ 0 ≤ a * (t * t) + 2 * b * t + c
  have := (((f.mul (t * t)).add (k.mul (2 * t))).add g).nonneg fun x => by
    --> x : Y  ⊢ 0 ≤ t * t * F x + 2 * t * K x + G x
    have h1 : 0 ≤ t * t * F x + G x := add_nonneg (mul_nonneg (mul_self_nonneg t) (hF x)) (hG x)
    have h2 : (2 * t * K x) ^ 2 ≤ (t * t * F x + G x) ^ 2 := by
      nlinarith [mul_le_mul_of_nonneg_left (e x) (mul_self_nonneg t), sq_nonneg (t * t * F x - G x)]
    linarith [(abs_le_of_sq_le_sq' h2 h1).1]
  --> this : 0 ≤ t * t * a + 2 * t * b + c
  linarith
end HasI

variable {X : Type} [NormedAddCommGroup X] [NormedSpace ℝ X]
abbrev Sw (X : Type) [NormedAddCommGroup X] [NormedSpace ℝ X] := 𝓢(X, ℝ)
abbrev Temp (a : X → ℝ) := Function.HasTemperateGrowth a

def mulT (a : X → ℝ) : Sw X →ₗ[ℝ] Sw X := (smulLeftCLM ℝ a).toLinearMap
theorem mulT_apply {a : X → ℝ} (h : Temp a) (f : Sw X) (x : X) : mulT a f x = a x * f x :=
  smulLeftCLM_apply_apply h f x
@[simp] theorem mulS_apply (a f : Sw X) (x : X) : mulT a f x = a x * f x :=
  mulT_apply a.hasTemperateGrowth f x

theorem temp_inv {a : X → ℝ} (h : Temp a) {c : ℝ} (hc : 0 < c) (hl : ∀ x, c ≤ a x) :
    Temp fun x => (a x)⁻¹ := by
  refine Function.HasTemperateGrowth.comp' (g := fun y : ℝ => y⁻¹) (t := Set.Ici c)
    (by rintro _ ⟨x, rfl⟩; exact hl x) (uniqueDiffOn_Ici c)
    (contDiffOn_id.inv fun x hx => (hc.trans_le hx).ne') (fun N => ?_) h
  --> N : ℕ
  --> ⊢ ∃ k C, ∃ (_ : 0 ≤ C), ∀ n ≤ N, ∀ x ∈ Set.Ici c, ‖iteratedFDerivWithin ℝ n (fun y => y⁻¹) (Set.Ici c) x‖ ≤ C * (1 + ‖x‖) ^ k
  refine ⟨0, ∑ n ∈ Finset.range (N + 1), (n.factorial : ℝ) * (c ^ (n + 1))⁻¹, by positivity,
    fun n hn x hx => ?_⟩
  --> n : ℕ;  hn : n ≤ N;  x : ℝ;  hx : x ∈ Set.Ici c
  --> ⊢ … ≤ (∑ n ∈ Finset.range (N + 1), ↑n.factorial * (c ^ (n + 1))⁻¹) * (1 + ‖x‖) ^ 0
  have h0 : 0 < x := hc.trans_le hx
  have hx' : c ≤ x := hx
  rw [norm_iteratedFDerivWithin_eq_norm_iteratedDerivWithin,
    iteratedDerivWithin_eq_iteratedDeriv (uniqueDiffOn_Ici c) (contDiffAt_inv ℝ h0.ne') hx,
    iteratedDeriv_eq_iterate, iter_deriv_inv, show (-1 - n : ℤ) = -((n + 1 : ℕ) : ℤ) by push_cast; /-> ⊢ -1 - ↑n = -(↑n + 1) -/ ring,
    zpow_neg, zpow_natCast, pow_zero, mul_one]
  --> ⊢ ‖(-1) ^ n * ↑n.factorial * (x ^ (n + 1))⁻¹‖ ≤ ∑ n ∈ Finset.range (N + 1), ↑n.factorial * (c ^ (n + 1))⁻¹
  refine le_trans ?_ (Finset.single_le_sum (f := fun n : ℕ => (n.factorial : ℝ) * (c ^ (n + 1))⁻¹)
    (fun _ _ => by positivity) (Finset.mem_range.2 (Nat.lt_succ_of_le hn)))
  --> ⊢ ‖(-1) ^ n * ↑n.factorial * (x ^ (n + 1))⁻¹‖ ≤ ↑n.factorial * (c ^ (n + 1))⁻¹
  simp only [norm_mul, norm_pow, norm_neg, norm_one, one_pow, one_mul, norm_inv, Real.norm_natCast,
    Real.norm_of_nonneg h0.le]
  --> ⊢ ↑n.factorial * (x ^ (n + 1))⁻¹ ≤ ↑n.factorial * (c ^ (n + 1))⁻¹
  gcongr

theorem exists_gauss {Q : X → ℝ} (h : Temp Q) {c : ℝ} (hc : 0 < c) (hl : ∀ x, c * ‖x‖ ^ 2 ≤ Q x) :
    ∃ f : Sw X, ∀ x, f x = exp (-Q x) := by
  have hn : Function.HasTemperateGrowth fun x => -Q x := h.neg
  refine ⟨⟨fun x => exp (-Q x), hn.1.exp, fun k n => ?_⟩, fun _ => rfl⟩
  --> k n : ℕ  ⊢ ∃ C, ∀ (x : X), ‖x‖ ^ k * ‖iteratedFDeriv ℝ n (fun x => rexp (-Q x)) x‖ ≤ C
  obtain ⟨l, C, hC, hb⟩ := hn.norm_iteratedFDeriv_le_uniform n
  --> l : ℕ;  C : ℝ;  hC : 0 ≤ C
  --> hb : ∀ N ≤ n, ∀ (x : X), ‖iteratedFDeriv ℝ N (fun x => -Q x) x‖ ≤ C * (1 + ‖x‖) ^ l
  refine ⟨n.factorial * (C + 1) ^ n * exp (((k + l * n : ℕ) : ℝ) ^ 2 / (4 * c)), fun x => ?_⟩
  --> x : X  ⊢ … ≤ ↑n.factorial * (C + 1) ^ n * rexp (↑(k + l * n) ^ 2 / (4 * c))
  have h1 : 1 ≤ (1 + ‖x‖) ^ l := one_le_pow₀ (by simp)
  have h2 := norm_iteratedFDeriv_comp_le (𝕜 := ℝ) (g := exp) (f := fun x => -Q x) (n := n)
    contDiff_exp hn.1 (by exact_mod_cast le_top) x (C := exp (-Q x)) (D := (C + 1) * (1 + ‖x‖) ^ l)
    (fun i _ => by
      --> i : ℕ;  x✝ : i ≤ n  ⊢ ‖iteratedFDeriv ℝ i rexp (-Q x)‖ ≤ rexp (-Q x)
      rw [norm_iteratedFDeriv_eq_norm_iteratedDeriv, iteratedDeriv_eq_iterate, Real.iter_deriv_exp]
      --> ⊢ ‖rexp (-Q x)‖ ≤ rexp (-Q x)
      simp)
    (fun i hi hi' => (hb i hi' x).trans (le_trans (by nlinarith)
      (le_self_pow₀ (by nlinarith) (by omega))))
  --> h2 : ‖iteratedFDeriv ℝ n (rexp ∘ fun x => -Q x) x‖ ≤ ↑n.factorial * rexp (-Q x) * ((C + 1) * (1 + ‖x‖) ^ l) ^ n
  calc _ ≤ (1 + ‖x‖) ^ k * (n.factorial * exp (-Q x) * ((C + 1) * (1 + ‖x‖) ^ l) ^ n) :=
        mul_le_mul (by gcongr; simp) h2 (norm_nonneg _) (by positivity)
    _ = n.factorial * (C + 1) ^ n * ((1 + ‖x‖) ^ (k + l * n) * exp (-Q x)) := by
        rw [mul_pow, pow_add, pow_mul]; /-> ⊢ (1 + ‖x‖) ^ k * (↑n.factorial * rexp (-Q x) * ((C + 1) ^ n * ((1 + ‖x‖) ^ l) ^ n)) = ↑n.factorial * (C + 1) ^ n * ((1 + ‖x‖) ^ k * ((1 + ‖x‖) ^ l) ^ n * rexp (-Q x)) -/ ring
    _ ≤ n.factorial * (C + 1) ^ n * (exp ‖x‖ ^ (k + l * n) * exp (-Q x)) := by
        gcongr; /-> ⊢ 1 + ‖x‖ ≤ rexp ‖x‖ -/ linarith [add_one_le_exp ‖x‖]
    _ ≤ _ := by
        rw [← Real.exp_nat_mul, ← Real.exp_add]
        --> ⊢ ↑n.factorial * (C + 1) ^ n * rexp (↑(k + l * n) * ‖x‖ + -Q x) ≤ …
        gcongr
        --> ⊢ ↑(k + l * n) * ‖x‖ + -Q x ≤ ↑(k + l * n) ^ 2 / (4 * c)
        rw [le_div_iff₀ (by positivity)]
        --> ⊢ (↑(k + l * n) * ‖x‖ + -Q x) * (4 * c) ≤ ↑(k + l * n) ^ 2
        nlinarith [mul_le_mul_of_nonneg_left (hl x) hc.le, sq_nonneg (((k + l * n : ℕ) : ℝ) - 2 * c * ‖x‖)]

open Classical in
/-- The Schwartz function with given values, if there is one. -/
def toS (F : X → ℝ) : Sw X := if h : ∃ f : Sw X, ∀ x, f x = F x then h.choose else 0
theorem toS_apply {F : X → ℝ} (h : ∃ f : Sw X, ∀ x, f x = F x) (x : X) : toS F x = F x := by
  rw [toS, dif_pos h]; /-> ⊢ h.choose x = F x -/ exact h.choose_spec x

def dd (v : X) (f : Sw X) : Sw X := ∂_{v} f
theorem dd_apply (v : X) (f : Sw X) (x : X) : dd v f x = fderiv ℝ f x v := rfl

variable [FiniteDimensional ℝ X] [MeasureSpace X] [BorelSpace X] [(volume : Measure X).IsAddHaarMeasure]

/-- A weight against which products of Schwartz functions are integrable. -/
def Wt (W : X → ℝ) : Prop := ∀ f g : Sw X, Integrable fun x => W x * (f x * g x)
theorem wt_temp {W : X → ℝ} (h : Temp W) : Wt W := fun f g =>
  (mulT W (mulT f g)).integrable.congr (.of_forall fun x => by simp [mulT_apply h])
theorem Wt.mono {W V : X → ℝ} (h : Wt V) (m : Measurable W) (e : ∀ x, |W x| ≤ V x) : Wt W :=
  fun f g => (h f g).mono (m.aestronglyMeasurable.mul (by fun_prop)) (.of_forall fun x => by
    --> ⊢ ‖W x * (f x * g x)‖ ≤ ‖V x * (f x * g x)‖
    rw [norm_mul, norm_mul (V x)]; gcongr; /-> ⊢ ‖W x‖ ≤ ‖V x‖ -/ exact (e x).trans (le_abs_self _))
theorem Wt.add {W V : X → ℝ} (h : Wt V) (k : Wt W) : Wt fun x => V x + W x := fun f g => by
  --> ⊢ Integrable (fun x => (fun x => V x + W x) x * (f x * g x)) volume
  simp only [add_mul]; /-> ⊢ Integrable (fun x => V x * (f x * g x) + W x * (f x * g x)) volume -/ exact (h f g).add (k f g)

def wip {W : X → ℝ} (h : Wt W) : Sw X →ₗ[ℝ] Sw X →ₗ[ℝ] ℝ :=
  LinearMap.mk₂ ℝ (fun f g => ∫ x, W x * (f x * g x))
    (fun f f' g => (hasI (h _ _)).same ((hasI (h f g)).add (hasI (h f' g))) fun x => by simp; /-> ⊢ W x * ((f x + f' x) * g x) = W x * (f x * g x) + W x * (f' x * g x) -/ ring)
    (fun c f g => (hasI (h _ _)).same ((hasI (h f g)).mul c) fun x => by simp; /-> ⊢ W x * (c * f x * g x) = c * (W x * (f x * g x)) -/ ring)
    (fun f g g' => (hasI (h _ _)).same ((hasI (h f g)).add (hasI (h f g'))) fun x => by simp; /-> ⊢ W x * (f x * (g x + g' x)) = W x * (f x * g x) + W x * (f x * g' x) -/ ring)
    (fun c f g => (hasI (h _ _)).same ((hasI (h f g)).mul c) fun x => by simp; /-> ⊢ W x * (f x * (c * g x)) = c * (W x * (f x * g x)) -/ ring)
theorem wI {W : X → ℝ} (h : Wt W) (f g : Sw X) : HasI (fun x => W x * (f x * g x)) (wip h f g) :=
  hasI (h f g)
theorem wip_comm {W : X → ℝ} (h : Wt W) (f g : Sw X) : wip h f g = wip h g f :=
  (wI h f g).same (wI h g f) fun x => by ring
theorem wt_one : Wt fun _ : X => (1 : ℝ) := wt_temp (.const _)
def ip : Sw X →ₗ[ℝ] Sw X →ₗ[ℝ] ℝ := wip wt_one
theorem iI (f g : Sw X) : HasI (fun x => f x * g x) (ip f g) := (wI wt_one f g).congr fun _ => one_mul _
theorem ip_comm (f g : Sw X) : ip f g = ip g f := wip_comm _ f g
attribute [irreducible] ip wip
theorem ip_nonneg (f : Sw X) : 0 ≤ ip f f := (iI f f).nonneg fun _ => mul_self_nonneg _
def nrm (f : Sw X) : ℝ := √(ip f f)
theorem nrm_nonneg (f : Sw X) : 0 ≤ nrm f := sqrt_nonneg _
theorem nrm_sq (f : Sw X) : nrm f ^ 2 = ip f f := sq_sqrt (ip_nonneg f)
theorem ip_cs (f g : Sw X) : |ip f g| ≤ nrm f * nrm g :=
  (iI f g).cs (iI f f) (iI g g) (fun _ => mul_self_nonneg _) (fun _ => mul_self_nonneg _)
    fun x => le_of_eq (by ring)
theorem ip_le (f g : Sw X) : ip f g ≤ nrm f * nrm g := (le_abs_self _).trans (ip_cs f g)
theorem nrm_add (f g : Sw X) : nrm (f + g) ≤ nrm f + nrm g := by
  refine (sqrt_le_left (add_nonneg (nrm_nonneg f) (nrm_nonneg g))).2 ?_
  --> ⊢ (ip (f + g)) (f + g) ≤ (nrm f + nrm g) ^ 2
  simp only [map_add, LinearMap.add_apply]
  --> ⊢ (ip f) f + (ip g) f + ((ip f) g + (ip g) g) ≤ (nrm f + nrm g) ^ 2
  nlinarith [nrm_sq f, nrm_sq g, ip_le f g, ip_comm f g]
theorem nrm_sum {ι : Type} (s : Finset ι) (f : ι → Sw X) : nrm (∑ i ∈ s, f i) ≤ ∑ i ∈ s, nrm (f i) :=
  Finset.le_sum_of_subadditive nrm (by simp [nrm]) nrm_add s f
theorem ip_mulS (a f g : Sw X) : ip (mulT a f) g = ip f (mulT a g) :=
  (iI _ _).same (iI _ _) fun x => by simp; /-> ⊢ a x * f x * g x = f x * (a x * g x) -/ ring
theorem eq_zero_of_ip {f : Sw X} (h : ip f f = 0) : f = 0 := by
  have h1 := (integral_eq_zero_iff_of_nonneg (fun x => mul_self_nonneg (f x)) (iI f f).1).1
    ((iI f f).2.trans h)
  --> h1 : (fun x => f x * f x) =ᵐ[volume] 0
  have h2 := (Continuous.ae_eq_iff_eq volume (by fun_prop) continuous_zero).1 h1
  --> h2 : (fun x => f x * f x) = 0
  ext x
  --> x : X  ⊢ f x = 0 x
  simpa using congrFun h2 x

section Hardy
variable (L : X →L[ℝ] Space) (v : Fin 3 → X) (hv : ∀ k, L (v k) = EuclideanSpace.single k 1)
theorem norm_sq3 (x : Space) : ‖x‖ ^ 2 = x 0 ^ 2 + x 1 ^ 2 + x 2 ^ 2 := by
  simp [EuclideanSpace.norm_sq_eq, Fin.sum_univ_three]
include hv
theorem ae_pos : ∀ᵐ x, 0 < ‖L x‖ := by
  have := Measure.addHaar_submodule (volume : Measure X) (LinearMap.ker L.toLinearMap) (by
    --> ⊢ (↑L).ker ≠ ⊤
    intro h
    --> h : (↑L).ker = ⊤  ⊢ False
    have h1 : v 0 ∈ LinearMap.ker L.toLinearMap := h ▸ trivial
    simp [hv] at h1)
  --> this : volume ↑(↑L).ker = 0
  filter_upwards [measure_eq_zero_iff_ae_notMem.1 this] with x hx
  --> x : X;  hx : x ∉ ↑(↑L).ker
  simpa using hx

theorem hardy_reg (f : Sw X) {e : ℝ} (he : 0 < e) : ∃ c,
    HasI (fun x => (‖L x‖ ^ 2 + e)⁻¹ * (f x * f x)) c ∧ c ≤ 4 * ∑ k, ip (dd (v k) f) (dd (v k) f) := by
  have hw : Temp fun x => (‖L x‖ ^ 2 + e)⁻¹ :=
    temp_inv (((Function.hasTemperateGrowth_norm_sq Space).comp L.hasTemperateGrowth).add (.const e)) he
      fun x => by simp
  have hk (k : Fin 3) : Temp fun x => L x k * (‖L x‖ ^ 2 + e)⁻¹ :=
    ((EuclideanSpace.proj k).comp L).hasTemperateGrowth.mul hw
  let g (k : Fin 3) := mulT (fun x => L x k * (‖L x‖ ^ 2 + e)⁻¹) f
  have hd (k x) : dd (v k) (g k) x = L x k * (‖L x‖ ^ 2 + e)⁻¹ * dd (v k) f x +
      ((‖L x‖ ^ 2 + e)⁻¹ - 2 * L x k ^ 2 * (‖L x‖ ^ 2 + e)⁻¹ ^ 2) * f x := by
    have h0 : ‖L x‖ ^ 2 + e ≠ 0 := by positivity
    have h1 := ((((EuclideanSpace.proj k).comp L).hasFDerivAt (x := x)).mul
      ((hasDerivAt_inv h0).comp_hasFDerivAt x ((L.hasFDerivAt (x := x)).norm_sq.add_const e))).mul
      (f.differentiableAt (x := x)).hasFDerivAt
    --> h1 : HasFDerivAt ((⇑(EuclideanSpace.proj k ∘SL L) * (fun y => y⁻¹) ∘ fun x => ‖L x‖ ^ 2 + e) * ⇑f) ((⇑(EuclideanSpace.proj k ∘SL L) * (fun y => y⁻¹) ∘ fun x => ‖L x‖ ^ 2 + e) x • fderiv ℝ (⇑f) x + f x • ((EuclideanSpace.proj k ∘SL L) x • -((‖L x‖ ^ 2 + e) ^ 2)⁻¹ • 2 • (innerSL ℝ) (L x) ∘SL L + ((fun y => y⁻¹) ∘ fun x => ‖L x‖ ^ 2 + e) x • EuclideanSpace.proj k ∘SL L)) x
    have h2 := (h1.congr_of_eventuallyEq (f₁ := g k) (.of_forall fun y => mulT_apply (hk k) f y)).fderiv
    --> h2 : fderiv ℝ (⇑(g k)) x = (⇑(EuclideanSpace.proj k ∘SL L) * (fun y => y⁻¹) ∘ fun x => ‖L x‖ ^ 2 + e) x • fderiv ℝ (⇑f) x + f x • ((EuclideanSpace.proj k ∘SL L) x • -((‖L x‖ ^ 2 + e) ^ 2)⁻¹ • 2 • (innerSL ℝ) (L x) ∘SL L + ((fun y => y⁻¹) ∘ fun x => ‖L x‖ ^ 2 + e) x • EuclideanSpace.proj k ∘SL L)
    rw [dd_apply, dd_apply, h2]
    --> ⊢ ((⇑(EuclideanSpace.proj k ∘SL L) * (fun y => y⁻¹) ∘ fun x => ‖L x‖ ^ 2 + e) x • fderiv ℝ (⇑f) x + f x • ((EuclideanSpace.proj k ∘SL L) x • -((‖L x‖ ^ 2 + e) ^ 2)⁻¹ • 2 • (innerSL ℝ) (L x) ∘SL L + ((fun y => y⁻¹) ∘ fun x => ‖L x‖ ^ 2 + e) x • EuclideanSpace.proj k ∘SL L)) (v k) = (L x).ofLp k * (‖L x‖ ^ 2 + e)⁻¹ * (fderiv ℝ (⇑f) x) (v k) + …
    simp [hv, EuclideanSpace.inner_single_right]
    --> ⊢ -(f x * ((L x).ofLp k * (((‖L x‖ ^ 2 + e) ^ 2)⁻¹ * (2 * (L x).ofLp k)))) + f x * (‖L x‖ ^ 2 + e)⁻¹ = ((‖L x‖ ^ 2 + e)⁻¹ - 2 * (L x).ofLp k ^ 2 * ((‖L x‖ ^ 2 + e) ^ 2)⁻¹) * f x
    ring
  have h3 (k) : ip f (dd (v k) (g k)) + ip (dd (v k) f) (g k) = 0 := by
    rw [← (iI _ _).2, ← (iI _ _).2]
    --> ⊢ (∫ (x : X), f x * (dd (v k) (g k)) x) + ∫ (x : X), (dd (v k) f) x * (g k) x = 0
    exact eq_neg_iff_add_eq_zero.1 (integral_mul_lineDerivOp_right_eq_neg_left f (g k) (v k))
  refine ⟨_, wI (wt_temp hw) f f, ?_⟩
  --> ⊢ ((wip ⋯) f) f ≤ 4 * ∑ k, (ip (dd (v k) f)) (dd (v k) f)
  have := (wI (wt_temp hw) f f).le (HasI.sum Finset.univ fun k _ =>
    ((iI (dd (v k) f) (dd (v k) f)).mul 4).add
      (((iI f (dd (v k) (g k))).add (iI (dd (v k) f) (g k))).mul 2)) fun x => by
    --> x : X
    --> ⊢ (‖L x‖ ^ 2 + e)⁻¹ * (f x * f x) ≤ ∑ i, (4 * ((dd (v i) f) x * (dd (v i) f) x) + 2 * (f x * (dd (v i) (g i)) x + (dd (v i) f) x * (g i) x))
    have h0 : ‖L x‖ ^ 2 * (‖L x‖ ^ 2 + e)⁻¹ ≤ 1 := by
      rw [mul_inv_le_iff₀ (by positivity)]; /-> ⊢ ‖L x‖ ^ 2 ≤ 1 * (‖L x‖ ^ 2 + e) -/ linarith
    have h1 := mul_le_mul_of_nonneg_left h0 (show 0 ≤ (‖L x‖ ^ 2 + e)⁻¹ * f x ^ 2 by positivity)
    --> h1 : (‖L x‖ ^ 2 + e)⁻¹ * f x ^ 2 * (‖L x‖ ^ 2 * (‖L x‖ ^ 2 + e)⁻¹) ≤ (‖L x‖ ^ 2 + e)⁻¹ * f x ^ 2 * 1
    simp only [hd]
    --> ⊢ (‖L x‖ ^ 2 + e)⁻¹ * (f x * f x) ≤ ∑ x_1, (4 * ((dd (v x_1) f) x * (dd (v x_1) f) x) + 2 * (f x * ((L x).ofLp x_1 * (‖L x‖ ^ 2 + e)⁻¹ * (dd (v x_1) f) x + ((‖L x‖ ^ 2 + e)⁻¹ - 2 * (L x).ofLp x_1 ^ 2 * (‖L x‖ ^ 2 + e)⁻¹ ^ 2) * f x) + (dd (v x_1) f) x * (g x_1) x))
    simp only [g, mulT_apply (hk _), Fin.sum_univ_three]
    generalize (‖L x‖ ^ 2 + e)⁻¹ = w at h1 ⊢
    --> w : ℝ;  h1 : w * f x ^ 2 * (‖L x‖ ^ 2 * w) ≤ w * f x ^ 2 * 1  ⊢ (long)
    rw [norm_sq3] at h1
    --> h1 : w * f x ^ 2 * (((L x).ofLp 0 ^ 2 + (L x).ofLp 1 ^ 2 + (L x).ofLp 2 ^ 2) * w) ≤ w * f x ^ 2 * 1
    --> ⊢ (long)
    have h2 (k) := sq_nonneg (2 * dd (v k) f x + L x k * w * f x)
    --> h2 : ∀ (k : Fin 3), 0 ≤ (2 * (dd (v k) f) x + (L x).ofLp k * w * f x) ^ 2  ⊢ (long)
    linarith [h2 0, h2 1, h2 2]
  --> this : ((wip ⋯) f) f ≤ ∑ i, (4 * (ip (dd (v i) f)) (dd (v i) f) + 2 * ((ip f) (dd (v i) (g i)) + (ip (dd (v i) f)) (g i)))
  simpa only [h3, mul_zero, add_zero, Finset.mul_sum] using this

theorem hardy_lim (f : Sw X) : ∃ c,
    HasI (fun x => (‖L x‖ ^ 2)⁻¹ * (f x * f x)) c ∧ c ≤ 4 * ∑ k, ip (dd (v k) f) (dd (v k) f) := by
  set C := 4 * ∑ k, ip (dd (v k) f) (dd (v k) f)
  --> ⊢ ∃ c, HasI (fun x => (‖L x‖ ^ 2)⁻¹ * (f x * f x)) c ∧ c ≤ C
  have hC : 0 ≤ C := mul_nonneg (by norm_num) (Finset.sum_nonneg fun _ _ => ip_nonneg _)
  have mf : Measurable f := f.continuous.measurable
  have mL : Measurable fun x => ‖L x‖ := L.continuous.norm.measurable
  have h0 : 0 ≤ᵐ[volume] fun x => (‖L x‖ ^ 2)⁻¹ * (f x * f x) :=
    .of_forall fun x => mul_nonneg (by positivity) (mul_self_nonneg _)
  have hm : AEStronglyMeasurable (fun x => (‖L x‖ ^ 2)⁻¹ * (f x * f x)) volume :=
    ((mL.pow_const 2).inv.mul (mf.mul mf)).aestronglyMeasurable
  have h : ∫⁻ x, ENNReal.ofReal ((‖L x‖ ^ 2)⁻¹ * (f x * f x)) ≤ ENNReal.ofReal C := by
    refine le_trans (le_of_eq (lintegral_congr_ae ?_)) ((lintegral_liminf_le (u := atTop)
      (f := fun (n : ℕ) x => ENNReal.ofReal ((‖L x‖ ^ 2 + 1 / (n + 1))⁻¹ * (f x * f x)))
      fun n => (((mL.pow_const 2).add_const _).inv.mul (mf.mul mf)).ennreal_ofReal).trans ?_)
    --> ⊢ (fun x => …) =ᵐ[volume] fun a => liminf (fun i => ENNReal.ofReal ((‖L a‖ ^ 2 + 1 / (↑i + 1))⁻¹ * (f a * f a))) atTop
    · filter_upwards [ae_pos L v hv] with x hx
      --> x : X;  hx : 0 < ‖L x‖
      --> ⊢ … = liminf (fun i => ENNReal.ofReal ((‖L x‖ ^ 2 + 1 / (↑i + 1))⁻¹ * (f x * f x))) atTop
      refine (Tendsto.liminf_eq (ENNReal.tendsto_ofReal (Tendsto.mul_const _
        (Tendsto.inv₀ ?_ (by positivity))))).symm
      --> ⊢ Tendsto (fun i => ‖L x‖ ^ 2 + 1 / (↑i + 1)) atTop (𝓝 (‖L x‖ ^ 2))
      simpa using (tendsto_one_div_add_atTop_nhds_zero_nat (𝕜 := ℝ)).const_add (‖L x‖ ^ 2)
    --> ⊢ liminf (fun i => ∫⁻ (a : X), ENNReal.ofReal ((‖L a‖ ^ 2 + 1 / (↑i + 1))⁻¹ * (f a * f a))) atTop ≤ ENNReal.ofReal C
    · refine liminf_le_of_frequently_le' (.of_forall fun n => ?_)
      --> n : ℕ  ⊢ ∫⁻ (a : X), ENNReal.ofReal ((‖L a‖ ^ 2 + 1 / (↑n + 1))⁻¹ * (f a * f a)) ≤ ENNReal.ofReal C
      obtain ⟨c, h1, h2⟩ := hardy_reg L v hv f (e := 1 / (n + 1)) (by positivity)
      --> c : ℝ;  h1 : HasI (fun x => (‖L x‖ ^ 2 + 1 / (↑n + 1))⁻¹ * (f x * f x)) c
      --> h2 : c ≤ 4 * ∑ k, (ip (dd (v k) f)) (dd (v k) f)
      rw [← ofReal_integral_eq_lintegral_ofReal h1.1
        (.of_forall fun x => mul_nonneg (by positivity) (mul_self_nonneg _)), h1.2]
      --> ⊢ ENNReal.ofReal c ≤ ENNReal.ofReal C
      exact ENNReal.ofReal_le_ofReal h2
  refine ⟨_, hasI ⟨hm, (hasFiniteIntegral_iff_ofReal h0).2 (h.trans_lt ENNReal.ofReal_lt_top)⟩, ?_⟩
  --> ⊢ ∫ (x : X), (‖L x‖ ^ 2)⁻¹ * (f x * f x) ≤ C
  rw [integral_eq_lintegral_of_nonneg_ae h0 hm]
  --> ⊢ (∫⁻ (a : X), ENNReal.ofReal ((‖L a‖ ^ 2)⁻¹ * (f a * f a))).toReal ≤ C
  exact ENNReal.toReal_le_of_le_ofReal hC h

theorem wt2 : Wt fun x => (‖L x‖ ^ 2)⁻¹ := fun f g => by
  --> ⊢ Integrable (fun x => (fun x => (‖L x‖ ^ 2)⁻¹) x * (f x * g x)) volume
  obtain ⟨_, h1, -⟩ := hardy_lim L v hv (f + g)
  --> w✝ : ℝ;  h1 : HasI (fun x => (‖L x‖ ^ 2)⁻¹ * ((f + g) x * (f + g) x)) w✝
  obtain ⟨_, h2, -⟩ := hardy_lim L v hv (f - g)
  --> h1 : HasI (fun x => (‖L x‖ ^ 2)⁻¹ * ((f + g) x * (f + g) x)) w✝¹
  --> h2 : HasI (fun x => (‖L x‖ ^ 2)⁻¹ * ((f - g) x * (f - g) x)) w✝
  exact (((h1.sub h2).mul (1 / 4)).congr fun x => by simp; ring).1
theorem wt1 : Wt fun x => ‖L x‖⁻¹ :=
  ((wt2 L v hv).add wt_one).mono L.continuous.norm.measurable.inv fun x => by
    --> ⊢ |‖L x‖⁻¹| ≤ (‖L x‖ ^ 2)⁻¹ + 1
    rw [abs_of_nonneg (by positivity), ← inv_pow]; /-> ⊢ ‖L x‖⁻¹ ≤ ‖L x‖⁻¹ ^ 2 + 1 -/ nlinarith [sq_nonneg (‖L x‖⁻¹ - 1), sq_nonneg ‖L x‖⁻¹]
theorem hardy_le (f : Sw X) : wip (wt2 L v hv) f f ≤ 4 * ∑ k, ip (dd (v k) f) (dd (v k) f) := by
  obtain ⟨_, h1, h2⟩ := hardy_lim L v hv f
  --> w✝ : ℝ;  h1 : HasI (fun x => (‖L x‖ ^ 2)⁻¹ * (f x * f x)) w✝
  --> h2 : w✝ ≤ 4 * ∑ k, (ip (dd (v k) f)) (dd (v k) f)
  exact ((wI _ f f).le h1 fun _ => le_rfl).trans h2
end Hardy

/-- The inverse masses of an electron whose valley lies along `a`. -/
def ms (γ : ℝ) (a k : Fin 3) : ℝ := if k = a then γ else 1
/-- The kinetic energy of one electron, divided by 2π. -/
def KL (γ : ℝ) (a : Fin 3) (v : Fin 3 → X) (f : Sw X) : ℝ :=
  ∑ k, ms γ a k / (4 * π) * ip (dd (v k) f) (dd (v k) f)
theorem hardy_KL (L : X →L[ℝ] Space) (v : Fin 3 → X) (hv : ∀ k, L (v k) = EuclideanSpace.single k 1)
    {γ : ℝ} (hγ : 0 < γ) (a : Fin 3) (f : Sw X) :
    wip (wt2 L v hv) f f ≤ 16 * π / min γ 1 * KL γ a v f := by
  refine (hardy_le L v hv f).trans ?_
  --> ⊢ 4 * ∑ k, (ip (dd (v k) f)) (dd (v k) f) ≤ 16 * π / min γ 1 * KL γ a v f
  simp only [KL, Finset.mul_sum, ← mul_assoc]
  --> ⊢ ∑ i, 4 * (ip (dd (v i) f)) (dd (v i) f) ≤ ∑ x, 16 * π / min γ 1 * (ms γ a x / (4 * π)) * (ip (dd (v x) f)) (dd (v x) f)
  refine Finset.sum_le_sum fun k _ => mul_le_mul_of_nonneg_right ?_ (ip_nonneg _)
  --> k : Fin 3;  x✝ : k ∈ Finset.univ  ⊢ 4 ≤ 16 * π / min γ 1 * (ms γ a k / (4 * π))
  have : min γ 1 ≤ ms γ a k := by unfold ms; /-> ⊢ min γ 1 ≤ if k = a then γ else 1 -/ split_ifs <;> simp
  rw [div_mul_div_comm, le_div_iff₀ (by positivity)]
  --> ⊢ 4 * (min γ 1 * (4 * π)) ≤ 16 * π * ms γ a k
  nlinarith [pi_pos]
theorem KL_nonneg {γ : ℝ} (hγ : 0 < γ) (a : Fin 3) (v : Fin 3 → X) (f : Sw X) : 0 ≤ KL γ a v f :=
  Finset.sum_nonneg fun k _ => mul_nonneg (by unfold ms; positivity) (ip_nonneg _)

abbrev PP := Space × Space
instance : (volume : Measure PP).IsAddHaarMeasure := Measure.prod.instIsAddHaarMeasure _ _
def e3 (k : Fin 3) : Space := EuclideanSpace.single k 1
def v1 (k : Fin 3) : PP := (e3 k, 0)
def v2 (k : Fin 3) : PP := (0, e3 k)

end DM
end

/-! ## The Hartley transform (a real Fourier transform), slices, and integral operators -/
noncomputable section
namespace DM
open Real SchwartzMap LineDeriv Filter Topology FourierTransform

section Hartley
variable {X : Type} [NormedAddCommGroup X] [NormedSpace ℝ X] [FiniteDimensional ℝ X] [MeasureSpace X]
  [BorelSpace X] [(volume : Measure X).IsAddHaarMeasure]

def CF (b : X → X → ℝ) (f : Sw X) (p : X) : ℂ := ∫ x, Complex.exp ((2 * π * b x p : ℝ) * Complex.I) * f x
structure IsH (b : X → X → ℝ) (H : Sw X →ₗ[ℝ] Sw X) : Prop where
  val : ∀ f p, H f p = (CF b f p).re + (CF b f p).im
  par : ∀ f g, ip (H f) (H g) = ip f g
  inv : ∀ f, H (H f) = f
  der : ∀ f v, HasI (fun p => (2 * π * b p v) ^ 2 * (H f p * H f p)) (ip (dd v f) (dd v f))

theorem int_cexp {a : X → ℝ} (ha : Continuous a) (f : Sw X) :
    Integrable fun x => Complex.exp ((a x : ℝ) * Complex.I) * f x :=
  f.integrable.ofReal.bdd_mul (c := 1) (by fun_prop) (.of_forall fun x => by simp)
def cas (t : ℝ) : ℝ := cos t + sin t
theorem cas_le (t : ℝ) : |cas t| ≤ 2 := (abs_add_le _ _).trans (by linarith [abs_cos_le_one t, abs_sin_le_one t])
theorem CF_cas {b : X → X → ℝ} (f : Sw X) (p : X) (hb : Continuous fun x => b x p) :
    HasI (fun x => cas (2 * π * b x p) * f x) ((CF b f p).re + (CF b f p).im) := by
  have h := int_cexp (a := fun x => 2 * π * b x p) (by fun_prop) f
  --> h : Integrable (fun x => Complex.exp (↑(2 * π * b x p) * Complex.I) * ↑(f x)) volume
  refine (HasI.add ⟨h.re, integral_re h⟩ ⟨h.im, integral_im h⟩).congr fun x => ?_
  --> x : X
  --> ⊢ RCLike.re (Complex.exp (↑(2 * π * b x p) * Complex.I) * ↑(f x)) + RCLike.im (Complex.exp (↑(2 * π * b x p) * Complex.I) * ↑(f x)) = cas (2 * π * b x p) * f x
  simp only [RCLike.re_to_complex, RCLike.im_to_complex, Complex.re_mul_ofReal, Complex.im_mul_ofReal,
    Complex.exp_ofReal_mul_I_re, Complex.exp_ofReal_mul_I_im, cas, add_mul]

theorem exists_H {E : Type} [NormedAddCommGroup E] [InnerProductSpace ℝ E] [FiniteDimensional ℝ E]
    [MeasurableSpace E] [BorelSpace E] (e : E ≃L[ℝ] X) (he : MeasurePreserving e) (b : X → X → ℝ)
    (hb : ∀ x p, b x p = inner ℝ (e.symm x) (e.symm p)) : ∃ H, IsH b H := by
  have me : MeasurableEmbedding e := e.toHomeomorph.measurableEmbedding
  let C : Sw X →L[ℝ] 𝓢(E, ℂ) := compCLMOfContinuousLinearEquiv ℝ e ∘L postcompCLM Complex.ofRealCLM
  have hC (f y) : C f y = f (e y) := rfl
  let H : Sw X →L[ℝ] Sw X := compCLMOfContinuousLinearEquiv ℝ e.symm ∘L
    postcompCLM (Complex.reCLM - Complex.imCLM) ∘L fourierTransformCLM ℝ ∘L C
  have hH (f p) : H f p = (𝓕 (C f) (e.symm p)).re - (𝓕 (C f) (e.symm p)).im := rfl
  have hF (f y) : 𝓕 (C f) y = (starRingEnd ℂ) (CF b f (e y)) := by
    rw [fourier_coe, Real.fourier_eq', CF, ← he.integral_comp me, ← integral_conj]
    --> ⊢ ∫ (v : E), Complex.exp (↑(-2 * π * inner ℝ v y) * Complex.I) • (C f) v = ∫ (x : E), (starRingEnd ℂ) (Complex.exp (↑(2 * π * b (e x) (e y)) * Complex.I) * ↑(f (e x))) ∂volume
    congr 1; ext x
    --> x : E  ⊢ Complex.exp (↑(-2 * π * inner ℝ x y) * Complex.I) • (C f) x = …
    simp [hC, hb, ← Complex.exp_conj, map_ofNat]
  have hN (f y) : 𝓕 (C f) (-y) = (starRingEnd ℂ) (𝓕 (C f) y) := by
    rw [fourier_coe, Real.fourier_eq', Real.fourier_eq', ← integral_conj]
    --> ⊢ ∫ (v : E), Complex.exp (↑(-2 * π * inner ℝ v (-y)) * Complex.I) • (C f) v = ∫ (x : E), (starRingEnd ℂ) (Complex.exp (↑(-2 * π * inner ℝ x y) * Complex.I) • (C f) x)
    congr 1; ext x
    --> x : E  ⊢ Complex.exp (↑(-2 * π * inner ℝ x (-y)) * Complex.I) • (C f) x = …
    simp [hC, ← Complex.exp_conj, map_ofNat]
  have val (f p) : H f p = (CF b f p).re + (CF b f p).im := by rw [hH, hF]; /-> ⊢ ((starRingEnd ℂ) (CF b f (e (e.symm p)))).re - ((starRingEnd ℂ) (CF b f (e (e.symm p)))).im = (CF b f p).re + (CF b f p).im -/ simp
  have key (f : Sw X) (w : X → ℝ) (hw : Temp w) (ev : ∀ p, w (-p) = w p) :
      HasI (fun p => w p * (H f p * H f p)) (∫ y, w (e y) * ‖𝓕 (C f) y‖ ^ 2) := by
    have h1 := wI (wt_temp hw) (H f) (H f)
    --> h1 : HasI (fun x => w x * ((H f) x * (H f) x)) (((wip ⋯) (H f)) (H f))
    have h2 : HasI (fun p => w (-p) * (H f (-p) * H f (-p))) _ :=
      ⟨h1.1.comp_neg, (integral_neg_eq_self (fun p => w p * (H f p * H f p)) volume).trans h1.2⟩
    --> h2 : HasI (fun p => w (-p) * ((H f) (-p) * (H f) (-p))) (((wip ⋯) (H f)) (H f))
    have h3 := ((h1.add h2).mul (1 / 2)).2
    --> h3 : ∫ (x : X), 1 / 2 * (w x * ((H f) x * (H f) x) + w (-x) * ((H f) (-x) * (H f) (-x))) = 1 / 2 * (((wip ⋯) (H f)) (H f) + ((wip ⋯) (H f)) (H f))
    rw [← he.integral_comp me] at h3
    --> h3 : ∫ (x : E), 1 / 2 * (w (e x) * ((H f) (e x) * (H f) (e x)) + w (-e x) * ((H f) (-e x) * (H f) (-e x))) ∂volume = …
    refine ⟨h1.1, h1.2.trans (Eq.trans (by ring) (h3.symm.trans ?_))⟩
    --> ⊢ ∫ (x : E), 1 / 2 * (w (e x) * ((H f) (e x) * (H f) (e x)) + w (-e x) * ((H f) (-e x) * (H f) (-e x))) ∂volume = ∫ (y : E), w (e y) * ‖(𝓕 (C f)) y‖ ^ 2
    congr 1; ext y
    --> y : E
    --> ⊢ 1 / 2 * (w (e y) * ((H f) (e y) * (H f) (e y)) + w (-e y) * ((H f) (-e y) * (H f) (-e y))) = w (e y) * ‖(𝓕 (C f)) y‖ ^ 2
    simp only [ev, hH, map_neg, e.symm_apply_apply, hN, Complex.sq_norm, Complex.normSq_apply,
      Complex.conj_re, Complex.conj_im]
    --> ⊢ 1 / 2 * (w (e y) * ((((𝓕 (C f)) y).re - ((𝓕 (C f)) y).im) * (((𝓕 (C f)) y).re - ((𝓕 (C f)) y).im)) + w (e y) * ((((𝓕 (C f)) y).re - -((𝓕 (C f)) y).im) * (((𝓕 (C f)) y).re - -((𝓕 (C f)) y).im))) = w (e y) * (((𝓕 (C f)) y).re * ((𝓕 (C f)) y).re + ((𝓕 (C f)) y).im * ((𝓕 (C f)) y).im)
    ring
  have nC (f) : ∫ y, ‖𝓕 (C f) y‖ ^ 2 = ip f f := by
    rw [integral_norm_sq_fourier, ← (iI f f).2, ← he.integral_comp me]
    --> ⊢ ∫ (x : E), ‖(C f) x‖ ^ 2 = ∫ (x : E), f (e x) * f (e x) ∂volume
    simp [hC, sq]
  have par0 (f) : ip (H f) (H f) = ip f f := by
    have := key f (fun _ => 1) (.const _) fun _ => rfl
    --> this : HasI (fun p => 1 * ((H f) p * (H f) p)) (∫ (y : E), 1 * ‖(𝓕 (C f)) y‖ ^ 2)
    simp only [one_mul, nC] at this
    --> this : HasI (fun p => (H f) p * (H f) p) ((ip f) f)
    exact (iI _ _).same this fun _ => rfl
  have par (f g) : ip (H f) (H g) = ip f g := by
    have := par0 (f + g)
    --> this : (ip (H (f + g))) (H (f + g)) = (ip (f + g)) (f + g)
    simp only [map_add, LinearMap.add_apply, par0] at this
    --> this : (ip f) f + (ip (H g)) (H f) + ((ip (H f)) (H g) + (ip g) g) = (ip f) f + (ip g) f + ((ip f) g + (ip g) g)
    linarith [ip_comm f g, ip_comm (H f) (H g)]
  have adj (f g) : ip (H f) g = ip (H g) f := by
    have h (f p) := (CF_cas (b := b) f p (by simp only [hb]; fun_prop)).2
    --> h : ∀ (f : Sw X) (p : X), ∫ (x : X), cas (2 * π * b x p) * f x = (CF b f p).re + (CF b f p).im
    simp only [← (iI _ _).2, val, ← h, ← integral_mul_const]
    --> ⊢ ∫ (x : X) (a : X), cas (2 * π * b a x) * f a * g x = ∫ (x : X) (a : X), cas (2 * π * b a x) * g a * f x
    rw [integral_integral_swap]
    --> ⊢ ∫ (y : X) (x : X), cas (2 * π * b y x) * f y * g x = ∫ (x : X) (a : X), cas (2 * π * b a x) * g a * f x
    · congr 1; ext x; congr 1; ext y
      --> x y : X  ⊢ cas (2 * π * b x y) * f x * g y = cas (2 * π * b y x) * g y * f x
      rw [hb, hb, real_inner_comm]; /-> ⊢ cas (2 * π * inner ℝ (e.symm y) (e.symm x)) * f x * g y = cas (2 * π * inner ℝ (e.symm y) (e.symm x)) * g y * f x -/ ring
    --> ⊢ Integrable (Function.uncurry fun x a => cas (2 * π * b a x) * f a * g x) (volume.prod volume)
    · refine ((g.integrable.mul_prod f.integrable).bdd_mul (f := fun z => cas (2 * π * b z.2 z.1))
        (Continuous.aestronglyMeasurable (by simp only [hb, cas]; /-> ⊢ Continuous[instTopologicalSpaceProd, _] fun z => cos (2 * π * inner ℝ (e.symm z.2) (e.symm z.1)) + sin (2 * π * inner ℝ (e.symm z.2) (e.symm z.1)) -/ fun_prop))
        (.of_forall fun _ => cas_le _)).congr (.of_forall fun z => ?_)
      --> z : X × X
      --> ⊢ (fun x => cas (2 * π * b x.2 x.1) * (g x.1 * f x.2)) z = Function.uncurry (fun x a => cas (2 * π * b a x) * f a * g x) z
      simp only [Function.uncurry]; /-> ⊢ cas (2 * π * b z.2 z.1) * (g z.1 * f z.2) = cas (2 * π * b z.2 z.1) * f z.2 * g z.1 -/ ring
  refine ⟨H.toLinearMap, val, par, fun f => sub_eq_zero.1 (eq_zero_of_ip ?_), fun f v => ?_⟩
  --> f : Sw X  ⊢ (ip (↑H (↑H f) - f)) (↑H (↑H f) - f) = 0
  · simp only [ContinuousLinearMap.coe_coe, map_sub, LinearMap.sub_apply]
    --> ⊢ (ip (H (H f))) (H (H f)) - (ip f) (H (H f)) - ((ip (H (H f))) f - (ip f) f) = 0
    linarith [par0 f, par0 (H f), adj (H f) f, ip_comm f (H (H f))]
  --> f : Sw X;  v : X
  --> ⊢ HasI (fun p => (2 * π * b p v) ^ 2 * ((↑H f) p * (↑H f) p)) ((ip (dd v f)) (dd v f))
  · have t1 : Temp fun p => b p v := by
      simp only [hb]
      --> ⊢ Temp fun p => inner ℝ (e.symm p) (e.symm v)
      exact (Function.hasTemperateGrowth_inner_left (e.symm v)).comp e.symm.hasTemperateGrowth
    have h := key f (fun p => (2 * π * b p v) ^ 2) (((Function.HasTemperateGrowth.const (2 * π)).mul t1).pow 2)
      (by simp [hb])
    --> h : HasI (fun p => (2 * π * b p v) ^ 2 * ((H f) p * (H f) p)) (∫ (y : E), (2 * π * b (e y) v) ^ 2 * ‖(𝓕 (C f)) y‖ ^ 2)
    have hd : C (dd v f) = ∂_{e.symm v} (C f) := by
      ext y
      --> y : E  ⊢ (C (dd v f)) y = (∂_{e.symm v} (C f)) y
      have := (Complex.ofRealCLM.hasFDerivAt.comp y
        ((f.differentiableAt (x := e y)).hasFDerivAt.comp y e.hasFDerivAt)).fderiv
      --> this : fderiv ℝ (⇑Complex.ofRealCLM ∘ ⇑f ∘ ⇑e) y = Complex.ofRealCLM ∘SL fderiv ℝ (⇑f) (e y) ∘SL ↑e
      rw [lineDerivOp_apply_eq_fderiv, show ⇑(C f) = Complex.ofRealCLM ∘ f ∘ e from rfl, this]
      --> ⊢ (C (dd v f)) y = (Complex.ofRealCLM ∘SL fderiv ℝ (⇑f) (e y) ∘SL ↑e) (e.symm v)
      simp [hC, dd_apply]
    --> hd : C (dd v f) = ∂_{e.symm v} (C f)
    refine ⟨h.1, h.2.trans ?_⟩
    --> ⊢ ∫ (y : E), (2 * π * b (e y) v) ^ 2 * ‖(𝓕 (C f)) y‖ ^ 2 = (ip (dd v f)) (dd v f)
    rw [← nC, hd, fourier_lineDerivOp_eq]
    --> ⊢ … = ∫ (y : E), ‖((2 * ↑π * Complex.I) • (smulLeftCLM ℂ fun x => inner ℝ x (e.symm v)) (𝓕 (C f))) y‖ ^ 2
    congr 1; ext y
    --> y : E
    --> ⊢ (2 * π * b (e y) v) ^ 2 * ‖(𝓕 (C f)) y‖ ^ 2 = ‖((2 * ↑π * Complex.I) • (smulLeftCLM ℂ fun x => inner ℝ x (e.symm v)) (𝓕 (C f))) y‖ ^ 2
    simp [smulLeftCLM_apply_apply (Function.hasTemperateGrowth_inner_left (e.symm v)), hb, mul_pow]
    --> ⊢ 2 ^ 2 * π ^ 2 * inner ℝ y (e.symm v) ^ 2 * ‖(𝓕 (C f)) y‖ ^ 2 = 2 ^ 2 * π ^ 2 * (inner ℝ y (e.symm v) ^ 2 * ‖(𝓕 (C f)) y‖ ^ 2)
    ring

theorem IsH.adj {b : X → X → ℝ} {H} (h : IsH b H) (f g : Sw X) : ip (H f) g = ip f (H g) := by
  rw [← h.par, h.inv]
end Hartley

def b3 (x p : Space) : ℝ := x 0 * p 0 + x 1 * p 1 + x 2 * p 2
def b6 (x p : PP) : ℝ := b3 x.1 p.1 + b3 x.2 p.2
theorem b3_eq (x p : Space) : b3 x p = inner ℝ x p := by
  simp [b3, PiLp.inner_apply, Fin.sum_univ_three, mul_comm]
theorem ex3 : ∃ H, IsH b3 H := exists_H (.refl ℝ Space) (.id _) b3 b3_eq
theorem ex6 : ∃ H, IsH b6 H := exists_H (WithLp.prodContinuousLinearEquiv 2 ℝ Space Space)
  (WithLp.volume_preserving_ofLp Space Space) b6 fun x p => by simp [b6, b3_eq]
def H3 : Sw Space →ₗ[ℝ] Sw Space := ex3.choose
def H6 : Sw PP →ₗ[ℝ] Sw PP := ex6.choose
theorem h3 : IsH b3 H3 := ex3.choose_spec
theorem h6 : IsH b6 H6 := ex6.choose_spec
attribute [irreducible] H3 H6

theorem dominated {V : Type} [NormedAddCommGroup V] [NormedSpace ℝ V] (u : 𝓢(PP, V)) (k : ℕ) :
    ∃ B : Space → ℝ, Integrable B ∧ ∀ x y, ‖x‖ ^ k * ‖u (x, y)‖ ≤ B y := by
  obtain ⟨C, h⟩ : ∃ C, ∀ z, (1 + ‖z‖) ^ (k + 4) * ‖iteratedFDeriv ℝ 0 u z‖ ≤ C :=
    ⟨_, one_add_le_sup_seminorm_apply (𝕜 := ℝ) (m := (k + 4, 0)) le_rfl le_rfl u⟩
  refine ⟨_, (integrable_one_add_norm (E := Space) (μ := volume) (r := 4) (by simp; norm_num)).const_mul C,
    fun x y => ?_⟩
  --> x y : Space  ⊢ ‖x‖ ^ k * ‖u (x, y)‖ ≤ C * (1 + ‖y‖) ^ (-4)
  rw [Real.rpow_neg (by positivity), le_mul_inv_iff₀ (by positivity)]
  --> ⊢ ‖x‖ ^ k * ‖u (x, y)‖ * (1 + ‖y‖) ^ 4 ≤ C
  refine le_trans ?_ (h (x, y))
  --> ⊢ ‖x‖ ^ k * ‖u (x, y)‖ * (1 + ‖y‖) ^ 4 ≤ (1 + ‖(x, y)‖) ^ (k + 4) * ‖iteratedFDeriv ℝ 0 ⇑u (x, y)‖
  rw [norm_iteratedFDeriv_zero, pow_add, mul_right_comm, Real.rpow_ofNat]
  --> ⊢ ‖x‖ ^ k * (1 + ‖y‖) ^ 4 * ‖u (x, y)‖ ≤ (1 + ‖(x, y)‖) ^ k * (1 + ‖(x, y)‖) ^ 4 * ‖u (x, y)‖
  gcongr
  --> ⊢ ‖x‖ ≤ 1 + ‖(x, y)‖
  · linarith [norm_fst_le (x, y)]
  --> ⊢ ‖y‖ ≤ ‖(x, y)‖
  · exact norm_snd_le (x, y)

theorem int_slice {V : Type} [NormedAddCommGroup V] [NormedSpace ℝ V] (u : 𝓢(PP, V)) (x : Space) :
    Integrable fun y => u (x, y) := by
  obtain ⟨B, h, k⟩ := dominated u 0
  --> B : Space → ℝ;  h : Integrable B volume;  k : ∀ (x y : Space), ‖x‖ ^ 0 * ‖u (x, y)‖ ≤ B y
  exact h.mono' (Continuous.aestronglyMeasurable (by fun_prop)) (.of_forall fun y => by simpa using k x y)

theorem partial_int (n : ℕ) : ∀ (V : Type) [NormedAddCommGroup V] [NormedSpace ℝ V] (u : 𝓢(PP, V)),
    ContDiff ℝ n (fun x => ∫ y, u (x, y)) ∧
      ∀ k : ℕ, ∃ C, ∀ x, ‖x‖ ^ k * ‖iteratedFDeriv ℝ n (fun x => ∫ y, u (x, y)) x‖ ≤ C := by
  have der (V : Type) [NormedAddCommGroup V] [NormedSpace ℝ V] (u : 𝓢(PP, V)) :
      ∃ w : 𝓢(PP, Space →L[ℝ] V), ∀ x, HasFDerivAt (fun x => ∫ y, u (x, y)) (∫ y, w (x, y)) x := by
    let w : 𝓢(PP, Space →L[ℝ] V) := postcompCLM ((ContinuousLinearMap.compL ℝ Space PP V).flip
      (ContinuousLinearMap.inl ℝ Space Space)) (fderivCLM ℝ PP V u)
    obtain ⟨B, h, k⟩ := dominated w 0
    --> B : Space → ℝ;  h : Integrable B volume;  k : ∀ (x y : Space), ‖x‖ ^ 0 * ‖w (x, y)‖ ≤ B y
    refine ⟨w, fun x => hasFDerivAt_integral_of_dominated_of_fderiv_le (F' := fun x y => w (x, y))
      (s := Set.univ) univ_mem (.of_forall fun x => (int_slice u x).1) (int_slice u x) (int_slice w x).1
      (.of_forall fun y x _ => by simpa using k x y) h (.of_forall fun y x _ => ?_)⟩
    --> x✝¹ y x : Space;  x✝ : x ∈ Set.univ  ⊢ HasFDerivAt (fun x => u (x, y)) (w (x, y)) x
    exact (u.differentiableAt (x := (x, y))).hasFDerivAt.comp x (hasFDerivAt_prodMk_left x y)
  induction n with
  | zero =>
    --> ⊢ ∀ (V : Type) [inst : NormedAddCommGroup V] [inst_1 : NormedSpace ℝ V] (u : 𝓢(PP, V)), (ContDiff ℝ ↑0 fun x => ∫ (y : Space), u (x, y)) ∧ ∀ (k : ℕ), ∃ C, ∀ (x : Space), ‖x‖ ^ k * ‖iteratedFDeriv ℝ 0 (fun x => ∫ (y : Space), u (x, y)) x‖ ≤ C
    intro V _ _ u
    --> V : Type;  u : 𝓢(PP, V)
    obtain ⟨w, hw⟩ := der V u
    --> w : 𝓢(PP, Space →L[ℝ] V)
    --> hw : ∀ (x : Space), HasFDerivAt (fun x => ∫ (y : Space), u (x, y)) (∫ (y : Space), w (x, y)) x
    refine ⟨contDiff_zero.2 (continuous_iff_continuousAt.2 fun x => (hw x).continuousAt), fun k => ?_⟩
    --> k : ℕ
    obtain ⟨B, h, hk⟩ := dominated u k
    --> B : Space → ℝ;  h : Integrable B volume;  hk : ∀ (x y : Space), ‖x‖ ^ k * ‖u (x, y)‖ ≤ B y
    refine ⟨∫ y, B y, fun x => ?_⟩
    --> x : Space  ⊢ ‖x‖ ^ k * ‖iteratedFDeriv ℝ 0 (fun x => ∫ (y : Space), u (x, y)) x‖ ≤ ∫ (y : Space), B y
    have := norm_integral_le_of_norm_le (f := fun y => ‖x‖ ^ k • u (x, y)) h
      (.of_forall fun y => by simpa [norm_smul] using hk x y)
    --> this : ‖∫ (x_1 : Space), ‖x‖ ^ k • u (x, x_1) ∂volume‖ ≤ ∫ (x : Space), B x ∂volume
    simpa [integral_smul, norm_smul] using this
  | succ n ih =>
    --> ih : ∀ (V : Type) [inst : NormedAddCommGroup V] [inst_1 : NormedSpace ℝ V] (u : 𝓢(PP, V)), (ContDiff ℝ ↑n fun x => ∫ (y : Space), u (x, y)) ∧ ∀ (k : ℕ), ∃ C, ∀ (x : Space), ‖x‖ ^ k * ‖iteratedFDeriv ℝ n (fun x => ∫ (y : Space), u (x, y)) x‖ ≤ C
    --> ⊢ ∀ (V : Type) [inst : NormedAddCommGroup V] [inst_1 : NormedSpace ℝ V] (u : 𝓢(PP, V)), (ContDiff ℝ ↑(n + 1) fun x => ∫ (y : Space), u (x, y)) ∧ ∀ (k : ℕ), ∃ C, ∀ (x : Space), ‖x‖ ^ k * ‖iteratedFDeriv ℝ (n + 1) (fun x => ∫ (y : Space), u (x, y)) x‖ ≤ C
    intro V _ _ u
    --> V : Type;  u : 𝓢(PP, V)
    obtain ⟨w, hw⟩ := der V u
    --> w : 𝓢(PP, Space →L[ℝ] V)
    --> hw : ∀ (x : Space), HasFDerivAt (fun x => ∫ (y : Space), u (x, y)) (∫ (y : Space), w (x, y)) x
    refine ⟨contDiff_succ_iff_hasFDerivAt.2 ⟨_, (ih _ w).1, hw⟩, fun k => ?_⟩
    --> k : ℕ
    simp only [← norm_iteratedFDeriv_fderiv, funext fun x => (hw x).fderiv]
    --> ⊢ ∃ C, ∀ (x : Space), ‖x‖ ^ k * ‖iteratedFDeriv ℝ n (fun x => ∫ (y : Space), w (x, y)) x‖ ≤ C
    exact (ih _ w).2 k

/-- The integral operator with kernel `u`. -/
def Op (u : Sw PP) (f : Sw Space) : Sw Space := toS fun x => ∫ y, f y * u (x, y)
theorem temp_snd (f : Sw Space) : Temp fun z : PP => f z.2 :=
  f.hasTemperateGrowth.comp (ContinuousLinearMap.snd ℝ Space Space).hasTemperateGrowth
theorem OpI (u : Sw PP) (f : Sw Space) (x : Space) : HasI (fun y => f y * u (x, y)) (Op u f x) := by
  let w := mulT (fun z : PP => f z.2) u
  have hw (x y) : f y * u (x, y) = w (x, y) := (mulT_apply (temp_snd f) u (x, y)).symm
  simp only [Op, hw]
  --> ⊢ HasI (fun y => w (x, y)) ((toS fun x => ∫ (y : Space), w (x, y)) x)
  exact ⟨int_slice w x, (toS_apply ⟨⟨fun x => ∫ y, w (x, y), contDiff_infty.2 fun n => (partial_int n _ w).1,
    fun k n => (partial_int n _ w).2 k⟩, fun _ => rfl⟩ x).symm⟩

def sl (u : Sw PP) (y : Space) : Sw Space :=
  compCLM ℝ (g := fun x => (x, y)) (by
    --> ⊢ Function.HasTemperateGrowth fun x => (x, y)
    have := (ContinuousLinearMap.inl ℝ Space Space).hasTemperateGrowth.add (.const ((0, y) : PP))
    --> this : Function.HasTemperateGrowth (⇑(ContinuousLinearMap.inl ℝ Space Space) + fun x => (0, y))
    convert this using 1
    --> ⊢ (fun x => (x, y)) = ⇑(ContinuousLinearMap.inl ℝ Space Space) + fun x => (0, y)
    funext x; simp) ⟨1, 1, fun x => by linarith [norm_fst_le (x, y)]⟩ u
@[simp] theorem sl_apply (u : Sw PP) (x y : Space) : sl u y x = u (x, y) := rfl
theorem dd_sl (u : Sw PP) (y v : Space) : dd v (sl u y) = sl (dd (v, 0) u) y := by
  ext x
  --> x : Space  ⊢ (dd v (sl u y)) x = (sl (dd (v, 0) u) y) x
  have := ((u.differentiableAt (x := (x, y))).hasFDerivAt.comp x (hasFDerivAt_prodMk_left (𝕜 := ℝ) x y)).fderiv
  --> this : fderiv ℝ (⇑u ∘ fun e => (e, y)) x = fderiv ℝ ⇑u (x, y) ∘SL ContinuousLinearMap.inl ℝ Space Space
  exact congrArg (· v) this
theorem HasI.snd {F : PP → ℝ} {G : Space → ℝ} {c : ℝ} (h : HasI F c) (k : ∀ y, HasI (fun x => F (x, y)) (G y)) :
    HasI G c := HasI.congr ⟨h.1.integral_prod_right, (integral_prod_symm F h.1).symm.trans h.2⟩ fun y => (k y).2
theorem HasI.fst {F : PP → ℝ} {G : Space → ℝ} {c : ℝ} (h : HasI F c) (k : ∀ x, HasI (fun y => F (x, y)) (G x)) :
    HasI G c := HasI.congr ⟨h.1.integral_prod_left, (integral_prod F h.1).symm.trans h.2⟩ fun y => (k y).2
theorem HasI.tens {F G : Space → ℝ} {a b : ℝ} (h : HasI F a) (k : HasI G b) :
    HasI (fun z : PP => F z.1 * G z.2) (a * b) :=
  ⟨h.1.mul_prod k.1, (integral_prod_mul F G).trans (by rw [h.2, k.2])⟩
theorem HasI.swap {F : PP → ℝ} {a : ℝ} (h : HasI F a) : HasI (fun z : PP => F (z.2, z.1)) a :=
  ⟨h.1.swap, (integral_prod_swap F).trans h.2⟩
theorem slI (u w : Sw PP) : HasI (fun y => ip (sl u y) (sl w y)) (ip u w) :=
  (iI u w).snd fun y => iI (sl u y) (sl w y)

def sw (u : Sw PP) : Sw PP := compCLMOfContinuousLinearEquiv ℝ (ContinuousLinearEquiv.prodComm ℝ Space Space) u
@[simp] theorem sw_apply (u : Sw PP) (z : PP) : sw u z = u (z.2, z.1) := rfl
@[simp] theorem sw_sw (u : Sw PP) : sw (sw u) = u := by ext; /-> x✝ : PP  ⊢ (sw (sw u)) x✝ = u x✝ -/ rfl
theorem ip_sw (u w : Sw PP) : ip (sw u) (sw w) = ip u w := (iI _ _).same (iI u w).swap fun _ => rfl
theorem KL_sw (γ a) (u : Sw PP) : KL γ a v1 (sw u) = KL γ a v2 u := by
  have this (k) : dd (v1 k) (sw u) = sw (dd (v2 k) u) := lineDerivOp_compCLMOfContinuousLinearEquiv ..
  simp only [KL, this, ip_sw]

def tens (f g : Sw Space) : Sw PP where
  toFun z := f z.1 * g z.2
  smooth' := ((f.smooth ⊤).comp contDiff_fst).mul ((g.smooth ⊤).comp contDiff_snd)
  decay' k n := by
    --> ⊢ ∃ C, ∀ (x : PP), ‖x‖ ^ k * ‖iteratedFDeriv ℝ n (fun z => f z.1 * g z.2) x‖ ≤ C
    have key (f : Sw Space) (L : PP →L[ℝ] Space) (hL : ‖L‖ ≤ 1) (i : ℕ) :
        ∃ C, ∀ z, (1 + ‖L z‖) ^ k * ‖iteratedFDeriv ℝ i (f ∘ L) z‖ ≤ C := by
      refine ⟨_, fun z => le_trans ?_ (one_add_le_sup_seminorm_apply (𝕜 := ℝ) (m := (k, i)) le_rfl le_rfl f (L z))⟩
      --> z : PP  ⊢ … ≤ (1 + ‖L z‖) ^ (k, i).1 * ‖iteratedFDeriv ℝ (k, i).2 (⇑f) (L z)‖
      gcongr
      --> ⊢ ‖iteratedFDeriv ℝ i (⇑f ∘ ⇑L) z‖ ≤ ‖iteratedFDeriv ℝ (k, i).2 (⇑f) (L z)‖
      rw [L.iteratedFDeriv_comp_right (f.smooth ⊤) z (by exact_mod_cast le_top)]
      --> ⊢ ‖(iteratedFDeriv ℝ i (⇑f) (L z)).compContinuousLinearMap fun x => L‖ ≤ ‖iteratedFDeriv ℝ (k, i).2 (⇑f) (L z)‖
      exact (ContinuousMultilinearMap.norm_compContinuousLinearMap_le _ _).trans
        (mul_le_of_le_one_right (norm_nonneg _) (Finset.prod_le_one (fun _ _ => norm_nonneg _) fun _ _ => hL))
    choose C hC using key f (.fst ℝ Space Space) (ContinuousLinearMap.norm_fst_le ..)
    --> C : ℕ → ℝ
    --> hC : ∀ (i : ℕ) (z : PP), (1 + ‖(ContinuousLinearMap.fst ℝ Space Space) z‖) ^ k * ‖iteratedFDeriv ℝ i (⇑f ∘ ⇑(ContinuousLinearMap.fst ℝ Space Space)) z‖ ≤ C i
    choose D hD using key g (.snd ℝ Space Space) (ContinuousLinearMap.norm_snd_le ..)
    --> D : ℕ → ℝ
    --> hD : ∀ (i : ℕ) (z : PP), (1 + ‖(ContinuousLinearMap.snd ℝ Space Space) z‖) ^ k * ‖iteratedFDeriv ℝ i (⇑g ∘ ⇑(ContinuousLinearMap.snd ℝ Space Space)) z‖ ≤ D i
    refine ⟨∑ i ∈ Finset.range (n + 1), n.choose i * (C i * D (n - i)), fun z => ?_⟩
    --> z : PP
    --> ⊢ ‖z‖ ^ k * ‖iteratedFDeriv ℝ n (fun z => f z.1 * g z.2) z‖ ≤ ∑ i ∈ Finset.range (n + 1), ↑(n.choose i) * (C i * D (n - i))
    have h1 : ‖z‖ ^ k ≤ (1 + ‖z.1‖) ^ k * (1 + ‖z.2‖) ^ k := by
      rw [← mul_pow]; gcongr
      --> ⊢ ‖z‖ ≤ (1 + ‖z.1‖) * (1 + ‖z.2‖)
      exact max_le (by nlinarith [norm_nonneg z.1, norm_nonneg z.2]) (by nlinarith [norm_nonneg z.1, norm_nonneg z.2])
    refine (mul_le_mul h1 (norm_iteratedFDeriv_mul_le ((f.smooth ⊤).comp contDiff_fst)
      ((g.smooth ⊤).comp contDiff_snd) z (by exact_mod_cast le_top)) (norm_nonneg _) (by positivity)).trans ?_
    --> ⊢ (1 + ‖z.1‖) ^ k * (1 + ‖z.2‖) ^ k * ∑ i ∈ Finset.range (n + 1), ↑(n.choose i) * ‖iteratedFDeriv ℝ i (⇑f ∘ Prod.fst) z‖ * ‖iteratedFDeriv ℝ (n - i) (⇑g ∘ Prod.snd) z‖ ≤ …
    rw [Finset.mul_sum]
    --> ⊢ ∑ i ∈ Finset.range (n + 1), (1 + ‖z.1‖) ^ k * (1 + ‖z.2‖) ^ k * (… * …) ≤ …
    refine Finset.sum_le_sum fun i _ => le_trans (le_of_eq ?_) (mul_le_mul_of_nonneg_left
      (mul_le_mul (hC i z) (hD (n - i) z) (by positivity) (le_trans (by positivity) (hC i z))) (by positivity))
    --> i : ℕ;  x✝ : i ∈ Finset.range (n + 1)
    --> ⊢ … = ↑(n.choose i) * ((1 + ‖(ContinuousLinearMap.fst ℝ Space Space) z‖) ^ k * ‖iteratedFDeriv ℝ i (⇑f ∘ ⇑(ContinuousLinearMap.fst ℝ Space Space)) z‖ * ((1 + ‖(ContinuousLinearMap.snd ℝ Space Space) z‖) ^ k * ‖iteratedFDeriv ℝ (n - i) (⇑g ∘ ⇑(ContinuousLinearMap.snd ℝ Space Space)) z‖))
    simp only [ContinuousLinearMap.coe_fst', ContinuousLinearMap.coe_snd']
    --> ⊢ … = ↑(n.choose i) * ((1 + ‖z.1‖) ^ k * ‖iteratedFDeriv ℝ i (⇑f ∘ Prod.fst) z‖ * ((1 + ‖z.2‖) ^ k * ‖iteratedFDeriv ℝ (n - i) (⇑g ∘ Prod.snd) z‖))
    ring
@[simp] theorem tens_apply (f g : Sw Space) (z : PP) : tens f g z = f z.1 * g z.2 := rfl
theorem ip_tens (f g f' g' : Sw Space) : ip (tens f g) (tens f' g') = ip f f' * ip g g' :=
  (iI _ _).same ((iI f f').tens (iI g g')) fun z => by simp; /-> ⊢ f z.1 * g z.2 * (f' z.1 * g' z.2) = f z.1 * f' z.1 * (g z.2 * g' z.2) -/ ring
theorem ip_Op (u : Sw PP) (f g : Sw Space) : ip (tens f g) u = ip f (Op u g) :=
  ((iI _ _).fst fun x => ((OpI u g x).mul (f x)).congr fun y => by simp; ring).same (iI _ _) fun _ => rfl
theorem ip_Op' (u : Sw PP) (f g : Sw Space) : ip (tens f g) u = ip g (Op (sw u) f) := by
  rw [← ip_Op]; /-> ⊢ (ip (tens f g)) u = (ip (tens g f)) (sw u) -/ exact (iI _ _).swap.same (iI _ _) fun z => by simp [mul_comm]

theorem compose {k l : PP → ℝ} (hk : Continuous k) (hl : Continuous l) {B : Space → ℝ} (hB : Integrable B)
    (hb : ∀ x y z, |k (x, y) * l (x, z)| ≤ B x) (f : Sw Space) {F G : Space → ℝ} (K : Sw PP)
    (hF : ∀ x, HasI (fun y => f y * k (x, y)) (F x)) (hG : ∀ x, HasI (fun y => f y * l (x, y)) (G x))
    (hK : ∀ z : PP, ∫ x, k (x, z.1) * l (x, z.2) = K z) : ∫ x, F x * G x = ip (tens f f) K := by
  simp only [← fun x => ((hF x).tens (hG x)).2, ← (iI _ _).2, ← hK, ← integral_const_mul]
  --> ⊢ ∫ (x : Space) (x_1 : PP), f x_1.1 * k (x, x_1.1) * (f x_1.2 * l (x, x_1.2)) = ∫ (x : PP) (a : Space), (tens f f) x * (k (a, x.1) * l (a, x.2))
  rw [integral_integral_swap]
  --> ⊢ ∫ (y : PP) (x : Space), f y.1 * k (x, y.1) * (f y.2 * l (x, y.2)) = …
  · congr 1; ext z; congr 1; ext x; simp; /-> z : PP;  x : Space  ⊢ f z.1 * k (x, z.1) * (f z.2 * l (x, z.2)) = f z.1 * f z.2 * (k (x, z.1) * l (x, z.2)) -/ ring
  --> ⊢ Integrable (Function.uncurry fun x x_1 => …) (volume.prod volume)
  · refine (hB.mul_prod (tens f f).integrable.norm).mono' (Continuous.aestronglyMeasurable ?_)
      (.of_forall fun z => ?_)
    --> ⊢ Continuous (Function.uncurry fun x x_1 => f x_1.1 * k (x, x_1.1) * (f x_1.2 * l (x, x_1.2)))
    · unfold Function.uncurry; /-> ⊢ Continuous fun a => (fun x x_1 => f x_1.1 * k (x, x_1.1) * (f x_1.2 * l (x, x_1.2))) a.1 a.2 -/ fun_prop
    --> z : Space × PP  ⊢ ‖Function.uncurry (fun x x_1 => …) z‖ ≤ B z.1 * ‖(tens f f) z.2‖
    · refine le_trans (le_of_eq ?_) (mul_le_mul_of_nonneg_right (hb z.1 z.2.1 z.2.2) (norm_nonneg _))
      --> ⊢ … = |k (z.1, z.2.1) * l (z.1, z.2.2)| * ‖(tens f f) z.2‖
      simp [Function.uncurry]; /-> ⊢ |f z.2.1| * |k (z.1, z.2.1)| * (|f z.2.2| * |l (z.1, z.2.2)|) = |k (z.1, z.2.1)| * |l (z.1, z.2.2)| * (|f z.2.1| * |f z.2.2|) -/ ring

end DM
end

/-! ## Gaussians -/
noncomputable section
namespace DM
open Real SchwartzMap Finset

theorem sum_flat {V : Type} [AddCommMonoid V] (m k : ℕ) (f : ℕ → ℕ → V) :
    ∑ n ∈ range (m * k), f (n / k) (n % k) = ∑ i ∈ range m, ∑ j ∈ range k, f i j := by
  induction m with
  | zero => simp
  | succ m ih =>
    rw [Nat.succ_mul, sum_range_add, ih, sum_range_succ]
    congr 1
    refine sum_congr rfl fun j hj => ?_
    have h := mem_range.1 hj
    rw [mul_comm, Nat.mul_add_div (by omega), Nat.mul_add_mod, Nat.div_eq_of_lt h, Nat.mod_eq_of_lt h, add_zero]
theorem sum_half (m : ℕ) (w : ℕ → ℝ) (G T : ℕ → ℕ → ℝ) (hG : ∀ i j, G i j = G j i)
    (h : ∀ i < m, ∀ j < m, T i j = w j * G i j) :
    ∑ i ∈ range m, ∑ j ∈ range m, w i * w j * G i j = ∑ i ∈ range m, w i * (T i i + 2 * ∑ j ∈ range i, T i j) := by
  induction m with
  --> h : ∀ i < 0, ∀ j < 0, T i j = w j * G i j
  --> ⊢ ∑ i ∈ range 0, ∑ j ∈ range 0, w i * w j * G i j = ∑ i ∈ range 0, w i * (T i i + 2 * ∑ j ∈ range i, T i j)
  | zero => simp
  | succ m ih =>
    --> ih : (∀ i < m, ∀ j < m, T i j = w j * G i j) → ∑ i ∈ range m, ∑ j ∈ range m, w i * w j * G i j = ∑ i ∈ range m, w i * (T i i + 2 * ∑ j ∈ range i, T i j)
    --> h : ∀ i < m + 1, ∀ j < m + 1, T i j = w j * G i j
    --> ⊢ ∑ i ∈ range (m + 1), ∑ j ∈ range (m + 1), w i * w j * G i j = ∑ i ∈ range (m + 1), …
    simp only [sum_range_succ, sum_add_distrib]
    --> ⊢ ∑ x ∈ range m, ∑ j ∈ range m, w x * w j * G x j + ∑ j ∈ range m, w m * w j * G m j + (∑ x ∈ range m, w x * w m * G x m + w m * w m * G m m) = ∑ i ∈ range m, … + w m * (T m m + 2 * ∑ j ∈ range m, T m j)
    rw [ih fun i hi j hj => h i (by omega) j (by omega), h m (by omega) m (by omega)]
    --> ⊢ … + ∑ j ∈ range m, w m * w j * G m j + (∑ x ∈ range m, w x * w m * G x m + w m * w m * G m m) = ∑ i ∈ range m, w i * (T i i + 2 * ∑ j ∈ range i, T i j) + w m * (w m * G m m + 2 * ∑ j ∈ range m, T m j)
    have h1 : ∑ j ∈ range m, w m * w j * G m j = w m * ∑ j ∈ range m, T m j := by
      rw [mul_sum]; /-> ⊢ ∑ j ∈ range m, w m * w j * G m j = ∑ i ∈ range m, w m * T m i -/ exact sum_congr rfl fun j hj => by rw [h m (by omega) j (by grind)]; /-> j : ℕ;  hj : j ∈ range m  ⊢ w m * w j * G m j = w m * (w j * G m j) -/ ring
    have h2 : ∑ j ∈ range m, w j * w m * G j m = ∑ j ∈ range m, w m * w j * G m j :=
      sum_congr rfl fun j _ => by rw [hG]; /-> j : ℕ;  x✝ : j ∈ range m  ⊢ w j * w m * G m j = w m * w j * G m j -/ ring
    rw [h2, h1]; /-> ⊢ … + w m * ∑ j ∈ range m, T m j + (w m * ∑ j ∈ range m, T m j + w m * w m * G m m) = … -/ ring
theorem bil_sum {V : Type} [AddCommGroup V] [Module ℝ V] (q : V →ₗ[ℝ] V →ₗ[ℝ] ℝ) (m n : ℕ) (a b : ℕ → ℝ)
    (f g : ℕ → V) (G : ℕ → ℕ → ℝ) (h : ∀ i < m, ∀ j < n, q (f i) (g j) = G i j) :
    q (∑ i ∈ range m, a i • f i) (∑ j ∈ range n, b j • g j) = ∑ i ∈ range m, ∑ j ∈ range n, a i * b j * G i j := by
  rw [LinearMap.map_sum₂]
  --> ⊢ ∑ i ∈ range m, (q (a i • f i)) (∑ j ∈ range n, b j • g j) = ∑ i ∈ range m, ∑ j ∈ range n, a i * b j * G i j
  refine sum_congr rfl fun i hi => ?_
  --> i : ℕ;  hi : i ∈ range m
  --> ⊢ (q (a i • f i)) (∑ j ∈ range n, b j • g j) = ∑ j ∈ range n, a i * b j * G i j
  rw [map_sum]
  --> ⊢ ∑ x ∈ range n, (q (a i • f i)) (b x • g x) = ∑ j ∈ range n, a i * b j * G i j
  refine sum_congr rfl fun j hj => ?_
  --> j : ℕ;  hj : j ∈ range n  ⊢ (q (a i • f i)) (b j • g j) = a i * b j * G i j
  simp [h i (mem_range.1 hi) j (mem_range.1 hj)]; /-> ⊢ b j * (a i * G i j) = a i * b j * G i j -/ ring
theorem lc_apply {X : Type} [NormedAddCommGroup X] [NormedSpace ℝ X] (m : ℕ) (a : ℕ → ℝ) (f : ℕ → Sw X) (x : X) :
    (∑ i ∈ range m, a i • f i) x = ∑ i ∈ range m, a i * f i x := by simp

theorem gauss1 {a : ℝ} (ha : 0 < a) (b c : ℂ) :
    ∫ x : ℝ, Complex.exp (-(π * (a * x ^ 2 + 2 * b * x + c))) =
      (1 / √a : ℝ) * Complex.exp (-(π * (c - b ^ 2 / a))) := by
  have a0 : (a : ℂ) ≠ 0 := by exact_mod_cast ha.ne'
  have p0 : (π : ℂ) ≠ 0 := by exact_mod_cast pi_ne_zero
  have := integral_cexp_quadratic (b := -(π * a)) (by simp; positivity) (-(2 * π * b)) (-(π * c))
  --> this : ∫ (x : ℝ), Complex.exp (-(↑π * ↑a) * ↑x ^ 2 + -(2 * ↑π * b) * ↑x + -(↑π * c)) = (↑π / - -(↑π * ↑a)) ^ (1 / 2) * Complex.exp (-(↑π * c) - (-(2 * ↑π * b)) ^ 2 / (4 * -(↑π * ↑a)))
  refine Eq.trans ?_ (this.trans ?_)
  --> ⊢ … = ∫ (x : ℝ), Complex.exp (-(↑π * ↑a) * ↑x ^ 2 + -(2 * ↑π * b) * ↑x + -(↑π * c))
  · congr 1; ext x; congr 1; /-> x : ℝ  ⊢ -(↑π * (↑a * ↑x ^ 2 + 2 * b * ↑x + c)) = -(↑π * ↑a) * ↑x ^ 2 + -(2 * ↑π * b) * ↑x + -(↑π * c) -/ ring
  --> ⊢ (↑π / - -(↑π * ↑a)) ^ (1 / 2) * Complex.exp (-(↑π * c) - (-(2 * ↑π * b)) ^ 2 / (4 * -(↑π * ↑a))) = …
  · congr 1
    --> ⊢ (↑π / - -(↑π * ↑a)) ^ (1 / 2) = ↑(1 / √a)
    · rw [one_div (√a), ← sqrt_inv, sqrt_eq_rpow, Complex.ofReal_cpow (by positivity)]
      --> ⊢ (↑π / - -(↑π * ↑a)) ^ (1 / 2) = ↑a⁻¹ ^ ↑(1 / 2)
      congr 1 <;> push_cast <;> field_simp
    --> ⊢ Complex.exp (-(↑π * c) - (-(2 * ↑π * b)) ^ 2 / (4 * -(↑π * ↑a))) = Complex.exp (-(↑π * (c - b ^ 2 / ↑a)))
    · congr 1; field_simp; /-> ⊢ -(c * 4 * ↑a) - -(2 ^ 2 * b ^ 2) = -(4 * (c * ↑a - b ^ 2)) -/ ring
theorem gauss1r {a : ℝ} (ha : 0 < a) (b c : ℝ) :
    ∫ x : ℝ, exp (-(π * (a * x ^ 2 + 2 * b * x + c))) = 1 / √a * exp (-(π * (c - b ^ 2 / a))) := by
  apply Complex.ofReal_injective
  --> ⊢ ↑(∫ (x : ℝ), rexp (-(π * (a * x ^ 2 + 2 * b * x + c)))) = ↑(1 / √a * rexp (-(π * (c - b ^ 2 / a))))
  rw [← integral_complex_ofReal]
  --> ⊢ ∫ (x : ℝ), ↑(rexp (-(π * (a * x ^ 2 + 2 * b * x + c)))) = ↑(1 / √a * rexp (-(π * (c - b ^ 2 / a))))
  simpa using gauss1 ha b c
theorem int3 {𝕜 : Type} [RCLike 𝕜] (f : Fin 3 → ℝ → 𝕜) : ∫ x : Space, ∏ d, f d (x d) = ∏ d, ∫ x, f d x := by
  rw [← integral_fintype_prod_volume_eq_prod,
    ← (EuclideanSpace.volume_preserving_symm_measurableEquiv_toLp (Fin 3)).integral_comp']
  rfl

def q1 (v : Fin 3) (a b : ℝ) (x : Space) : ℝ := π * ∑ d, (if d = v then b else a) * x d ^ 2
/-- A one-electron Gaussian, with exponent `b` along `v` and `a` across it. -/
def g1 (v : Fin 3) (a b : ℝ) : Sw Space := toS fun x => exp (-q1 v a b x)
def o1 (a b : ℝ) : ℝ := 1 / (a * √b)
variable {v : Fin 3} {a b a' b' : ℝ}
theorem q1_add (x) : q1 v (a + a') (b + b') x = q1 v a b x + q1 v a' b' x := by
  simp only [q1, ← mul_add, ← sum_add_distrib, ← add_mul, ite_add_ite]
theorem q1_mul (t x) : q1 v (t * a) (t * b) x = t * q1 v a b x := by
  simp only [q1, ← mul_ite, Fin.sum_univ_three]; /-> ⊢ π * ((t * if 0 = v then b else a) * x.ofLp 0 ^ 2 + (t * if 1 = v then b else a) * x.ofLp 1 ^ 2 + (t * if 2 = v then b else a) * x.ofLp 2 ^ 2) = t * (π * ((if 0 = v then b else a) * x.ofLp 0 ^ 2 + (if 1 = v then b else a) * x.ofLp 1 ^ 2 + (if 2 = v then b else a) * x.ofLp 2 ^ 2)) -/ ring
theorem q1_iso (x) : q1 v a a x = a * (π * ‖x‖ ^ 2) := by
  simp only [q1, ite_self, Fin.sum_univ_three, norm_sq3]; /-> ⊢ π * (a * x.ofLp 0 ^ 2 + a * x.ofLp 1 ^ 2 + a * x.ofLp 2 ^ 2) = a * (π * (x.ofLp 0 ^ 2 + x.ofLp 1 ^ 2 + x.ofLp 2 ^ 2)) -/ ring
theorem q1_ge (x) : min a b * (π * ‖x‖ ^ 2) ≤ q1 v a b x := by
  rw [← q1_iso (v := v)]; unfold q1; gcongr with d; /-> d : Fin 3;  a✝ : d ∈ univ  ⊢ (if d = v then min a b else min a b) ≤ if d = v then b else a -/ split_ifs <;> simp
theorem q1_temp : Temp (q1 v a b) := by
  have h (d : Fin 3) : Function.HasTemperateGrowth fun x : Space => x d := (EuclideanSpace.proj d).hasTemperateGrowth
  exact (Function.HasTemperateGrowth.const π).mul (.sum fun d _ => (Function.HasTemperateGrowth.const _).mul ((h d).pow 2))
theorem g1_apply (ha : 0 < a) (hb : 0 < b) (x) : g1 v a b x = exp (-q1 v a b x) :=
  toS_apply (exists_gauss q1_temp (c := min a b * π) (by positivity) fun x => by rw [mul_assoc]; exact q1_ge x) x
theorem g1_mul (ha : 0 < a) (hb : 0 < b) (ha' : 0 < a') (hb' : 0 < b') (x) :
    g1 v (a + a') (b + b') x = g1 v a b x * g1 v a' b' x := by
  rw [g1_apply ha hb, g1_apply ha' hb', g1_apply (add_pos ha ha') (add_pos hb hb'), q1_add, neg_add, exp_add]
theorem prod_o1 (ha : 0 < a) : ∏ d, 1 / √(if d = v then b else a) = o1 a b := by
  rw [o1]; conv_rhs => rw [← mul_self_sqrt ha.le]
  --> ⊢ ∏ d, 1 / √(if d = v then b else a) = 1 / (√a * √a * √b)
  fin_cases v <;> simp [Fin.prod_univ_three] <;> ring
theorem CF_g1 (ha : 0 < a) (hb : 0 < b) (p) : CF b3 (g1 v a b) p = (o1 a b * exp (-q1 v (1 / a) (1 / b) p) : ℝ) := by
  let c (d : Fin 3) := if d = v then b else a
  have hc (d) : 0 < c d := by dsimp only [c]; /-> ⊢ 0 < if d = v then b else a -/ split_ifs <;> assumption
  have e1 (d) : (if d = v then b else a) = c d := rfl
  have e2 (d) : (if d = v then 1 / b else 1 / a) = 1 / c d := (apply_ite (1 / ·) _ _ _).symm
  have := int3 fun d x => Complex.exp (-(π * (c d * x ^ 2 + 2 * (-(p d * Complex.I)) * x + 0)))
  --> this : ∫ (x : Space), ∏ d, Complex.exp (-(↑π * (↑(c d) * ↑(x.ofLp d) ^ 2 + 2 * -(↑(p.ofLp d) * Complex.I) * ↑(x.ofLp d) + 0))) = ∏ d, ∫ (x : ℝ), Complex.exp (-(↑π * (↑(c d) * ↑x ^ 2 + 2 * -(↑(p.ofLp d) * Complex.I) * ↑x + 0)))
  simp only [gauss1 (hc _), prod_mul_distrib, ← Complex.exp_sum] at this
  --> this : ∫ (x : Space), Complex.exp (∑ x_1, -(↑π * (↑(c x_1) * ↑(x.ofLp x_1) ^ 2 + 2 * -(↑(p.ofLp x_1) * Complex.I) * ↑(x.ofLp x_1) + 0))) = (∏ x, ↑(1 / √(c x))) * Complex.exp (∑ x, -(↑π * (0 - (-(↑(p.ofLp x) * Complex.I)) ^ 2 / ↑(c x))))
  rw [← prod_o1 (v := v) ha]
  --> ⊢ CF b3 (g1 v a b) p = ↑((∏ d, 1 / √(if d = v then b else a)) * rexp (-q1 v (1 / a) (1 / b) p))
  refine Eq.trans ?_ (this.trans ?_)
  --> ⊢ CF b3 (g1 v a b) p = ∫ (x : Space), Complex.exp (∑ x_1, -(↑π * (↑(c x_1) * ↑(x.ofLp x_1) ^ 2 + 2 * -(↑(p.ofLp x_1) * Complex.I) * ↑(x.ofLp x_1) + 0)))
  · unfold CF; congr 1; ext x
    --> x : Space  ⊢ Complex.exp (↑(2 * π * b3 x p) * Complex.I) * ↑((g1 v a b) x) = …
    simp only [g1_apply ha hb, q1, e1, b3, Fin.sum_univ_three]
    push_cast; rw [← Complex.exp_add]; congr 1; ring
  --> ⊢ (∏ x, ↑(1 / √(c x))) * Complex.exp (∑ x, -(↑π * (0 - (-(↑(p.ofLp x) * Complex.I)) ^ 2 / ↑(c x)))) = …
  · simp only [q1, e1, e2, Fin.sum_univ_three, neg_sq, mul_pow, Complex.I_sq]
    --> ⊢ (∏ x, ↑(1 / √(c x))) * Complex.exp (-(↑π * (0 - ↑(p.ofLp 0) ^ 2 * -1 / ↑(c 0))) + -(↑π * (0 - ↑(p.ofLp 1) ^ 2 * -1 / ↑(c 1))) + -(↑π * (0 - ↑(p.ofLp 2) ^ 2 * -1 / ↑(c 2)))) = ↑((∏ x, 1 / √(c x)) * rexp (-(π * (1 / c 0 * p.ofLp 0 ^ 2 + 1 / c 1 * p.ofLp 1 ^ 2 + 1 / c 2 * p.ofLp 2 ^ 2))))
    push_cast; congr 2; /-> ⊢ … + … = -(↑π * (1 / ↑(c 0) * ↑(p.ofLp 0) ^ 2 + 1 / ↑(c 1) * ↑(p.ofLp 1) ^ 2 + 1 / ↑(c 2) * ↑(p.ofLp 2) ^ 2)) -/ ring
theorem H_g1 (ha : 0 < a) (hb : 0 < b) : H3 (g1 v a b) = o1 a b • g1 v (1 / a) (1 / b) := by
  ext p
  --> p : Space  ⊢ (H3 (g1 v a b)) p = (o1 a b • g1 v (1 / a) (1 / b)) p
  rw [h3.val, CF_g1 ha hb, Complex.ofReal_re, Complex.ofReal_im, add_zero, ← g1_apply (by positivity) (by positivity)]
  --> ⊢ o1 a b * (g1 v (1 / a) (1 / b)) p = (o1 a b • g1 v (1 / a) (1 / b)) p
  rfl
theorem g1I (ha : 0 < a) (hb : 0 < b) : HasI (fun x => exp (-q1 v a b x)) (o1 a b) := by
  refine HasI.congr ⟨(g1 v a b).integrable, Complex.ofReal_injective ?_⟩ (g1_apply ha hb)
  --> ⊢ ↑(∫ (x : Space), (g1 v a b) x) = ↑(o1 a b)
  rw [← integral_complex_ofReal]
  --> ⊢ ∫ (x : Space), ↑((g1 v a b) x) = ↑(o1 a b)
  simpa [CF, b3, q1] using CF_g1 (v := v) ha hb 0
theorem ip_g1 (ha : 0 < a) (hb : 0 < b) (ha' : 0 < a') (hb' : 0 < b') :
    ip (g1 v a b) (g1 v a' b') = o1 (a + a') (b + b') :=
  (iI _ _).same (g1I (v := v) (add_pos ha ha') (add_pos hb hb')) fun x => by
    --> ⊢ (g1 v a b) x * (g1 v a' b') x = rexp (-q1 v (a + a') (b + b') x)
    rw [← g1_mul ha hb ha' hb', g1_apply (add_pos ha ha') (add_pos hb hb')]

/-- For each direction `d < 3`, the entries 11, 22 and 12 of a symmetric matrix. -/
abbrev Par := ℕ → ℕ → ℝ
def dt (A : ℕ → ℝ) : ℝ := A 0 * A 1 - A 2 * A 2
def qf (A : ℕ → ℝ) (x y : ℝ) : ℝ := A 0 * x ^ 2 + A 1 * y ^ 2 + 2 * A 2 * (x * y)
def Pos (A : Par) : Prop := ∀ d < 3, 0 < A d 0 ∧ 0 < dt (A d)
def PSD (A : Par) : Prop := ∀ d < 3, ∀ x y, 0 ≤ qf (A d) x y
def QF (A : Par) (z : PP) : ℝ := π * ∑ d : Fin 3, qf (A d) (z.1 d) (z.2 d)
def g2 (A : Par) : Sw PP := toS fun z => exp (-QF A z)
def ov (A : Par) : ℝ := 1 / √(dt (A 0) * dt (A 1) * dt (A 2))
def iv (A : Par) : Par := fun d k => (if k = 0 then A d 1 else if k = 1 then A d 0 else -A d 2) / dt (A d)
def mir (A : Par) : Par := fun d k => A (if d = 0 then 2 else if d = 2 then 0 else d) (if k = 0 then 1 else if k = 1 then 0 else k)
variable {A B : Par}
theorem Pos.c (h : Pos A) {d} (hd : d < 3) : 0 < A d 1 := by
  obtain ⟨h1, h2⟩ := h d hd
  --> h1 : 0 < A d 0;  h2 : 0 < dt (A d)
  unfold dt at h2; /-> h2 : 0 < A d 0 * A d 1 - A d 2 * A d 2 -/ nlinarith [mul_self_nonneg (A d 2)]
theorem Pos.low (h : Pos A) (d) (hd : d < 3) : ∃ c > 0, ∀ x y, c * (x ^ 2 + y ^ 2) ≤ qf (A d) x y := by
  obtain ⟨h1, h2⟩ := h d hd
  --> h1 : 0 < A d 0;  h2 : 0 < dt (A d)
  have := h.c hd
  --> this : 0 < A d 1
  refine ⟨dt (A d) / (A d 0 + A d 1), by positivity, fun x y => ?_⟩
  --> x y : ℝ  ⊢ dt (A d) / (A d 0 + A d 1) * (x ^ 2 + y ^ 2) ≤ qf (A d) x y
  rw [div_mul_eq_mul_div, div_le_iff₀ (by positivity), dt, qf]
  --> ⊢ (A d 0 * A d 1 - A d 2 * A d 2) * (x ^ 2 + y ^ 2) ≤ (A d 0 * x ^ 2 + A d 1 * y ^ 2 + 2 * A d 2 * (x * y)) * (A d 0 + A d 1)
  linarith [sq_nonneg (A d 0 * x + A d 2 * y), sq_nonneg (A d 2 * x + A d 1 * y)]
theorem Pos.psd (h : Pos A) : PSD A := fun d hd x y => by
  --> ⊢ 0 ≤ qf (A d) x y
  obtain ⟨c, h1, h2⟩ := h.low d hd
  --> c : ℝ;  h1 : c > 0;  h2 : ∀ (x y : ℝ), c * (x ^ 2 + y ^ 2) ≤ qf (A d) x y
  exact le_trans (by positivity) (h2 x y)
theorem Pos.shift (h : Pos A) (k : PSD B) {t : ℝ} (ht : 0 ≤ t) : Pos (A + t • B) := fun d hd => by
  --> ⊢ 0 < (A + t • B) d 0 ∧ 0 < dt ((A + t • B) d)
  obtain ⟨c, h1, h2⟩ := h.low d hd
  --> c : ℝ;  h1 : c > 0;  h2 : ∀ (x y : ℝ), c * (x ^ 2 + y ^ 2) ≤ qf (A d) x y
  have h3 (x y) : c * (x ^ 2 + y ^ 2) ≤ qf ((A + t • B) d) x y := by
    have h4 := mul_nonneg ht (k d hd x y)
    --> h4 : 0 ≤ t * qf (B d) x y
    have h5 := h2 x y
    --> h5 : c * (x ^ 2 + y ^ 2) ≤ qf (A d) x y
    simp only [qf, Pi.add_apply, Pi.smul_apply, smul_eq_mul] at *; /-> h2 : ∀ (x y : ℝ), c * (x ^ 2 + y ^ 2) ≤ A d 0 * x ^ 2 + A d 1 * y ^ 2 + 2 * A d 2 * (x * y);  h4 : 0 ≤ t * (B d 0 * x ^ 2 + B d 1 * y ^ 2 + 2 * B d 2 * (x * y));  h5 : c * (x ^ 2 + y ^ 2) ≤ A d 0 * x ^ 2 + A d 1 * y ^ 2 + 2 * A d 2 * (x * y)  ⊢ c * (x ^ 2 + y ^ 2) ≤ (A d 0 + t * B d 0) * x ^ 2 + (A d 1 + t * B d 1) * y ^ 2 + 2 * (A d 2 + t * B d 2) * (x * y) -/ linarith
  generalize (A + t • B) d = C at h3
  --> C : ℕ → ℝ;  h3 : ∀ (x y : ℝ), c * (x ^ 2 + y ^ 2) ≤ qf C x y  ⊢ 0 < C 0 ∧ 0 < dt C
  have h4 : 0 < C 0 := h1.trans_le (by simpa [qf] using h3 1 0)
  have h5 := lt_of_lt_of_le (b := c * ((-C 2) ^ 2 + C 0 ^ 2)) (a := 0) (by positivity) (h3 (-C 2) (C 0))
  --> h5 : 0 < qf C (-C 2) (C 0)
  refine ⟨h4, (mul_pos_iff_of_pos_left h4).1 ?_⟩
  --> ⊢ 0 < C 0 * dt C
  unfold qf at h5; unfold dt; /-> h5 : 0 < C 0 * (-C 2) ^ 2 + C 1 * C 0 ^ 2 + 2 * C 2 * (-C 2 * C 0)  ⊢ 0 < C 0 * (C 0 * C 1 - C 2 * C 2) -/ linarith
theorem Pos.add (h : Pos A) (k : Pos B) : Pos (A + B) := by simpa using h.shift k.psd zero_le_one
theorem dt_iv {d} (h : dt (A d) ≠ 0) : dt (iv A d) = 1 / dt (A d) := by
  rw [dt]; simp [iv]; field_simp; unfold dt; /-> ⊢ A d 1 * A d 0 - A d 2 ^ 2 = A d 0 * A d 1 - A d 2 * A d 2 -/ ring
theorem Pos.iv (h : Pos A) : Pos (iv A) := fun d hd =>
  ⟨div_pos (h.c hd) (h d hd).2, by rw [dt_iv (h d hd).2.ne']; /-> ⊢ 0 < 1 / dt (A d) -/ exact one_div_pos.2 (h d hd).2⟩
theorem dt_mir (d) : dt (mir A d) = dt (A (if d = 0 then 2 else if d = 2 then 0 else d)) := by
  simp [dt, mir, mul_comm]
theorem Pos.mir (h : Pos A) : Pos (mir A) := fun d hd =>
  have : (if d = 0 then 2 else if d = 2 then 0 else d) < 3 := by split_ifs <;> omega
  ⟨h.c this, by rw [dt_mir]; /-> ⊢ 0 < dt (A (if d = 0 then 2 else if d = 2 then 0 else d)) -/ exact (h _ this).2⟩
theorem mir_add : mir (A + B) = mir A + mir B := rfl
theorem mir_mir : mir (mir A) = A := by
  funext d k; unfold mir; /-> d k : ℕ  ⊢ A (if (if d = 0 then 2 else if d = 2 then 0 else d) = 0 then 2 else if (if d = 0 then 2 else if d = 2 then 0 else d) = 2 then 0 else if d = 0 then 2 else if d = 2 then 0 else d) (if (if k = 0 then 1 else if k = 1 then 0 else k) = 0 then 1 else if (if k = 0 then 1 else if k = 1 then 0 else k) = 1 then 0 else if k = 0 then 1 else if k = 1 then 0 else k) = A d k -/ congr 1 <;> grind
theorem ov_mir : ov (mir A) = ov A := by
  simp only [ov, dt_mir]; congr 2; simp; /-> ⊢ dt (A 2) * dt (A 1) * dt (A 0) = dt (A 0) * dt (A 1) * dt (A 2) -/ ring
theorem iv_mir : iv (mir A) = mir (iv A) := by
  funext d k
  --> d k : ℕ  ⊢ iv (mir A) d k = mir (iv A) d k
  rw [iv, dt_mir]
  --> ⊢ (if k = 0 then mir A d 1 else if k = 1 then mir A d 0 else -mir A d 2) / dt (A (if d = 0 then 2 else if d = 2 then 0 else d)) = mir (iv A) d k
  rcases k with _ | _ | k <;> simp [mir, iv]
theorem QF_shift (t : ℝ) (z) : QF (A + t • B) z = QF A z + t * QF B z := by
  simp only [QF, qf, Fin.sum_univ_three, Pi.add_apply, Pi.smul_apply, smul_eq_mul]; ring
theorem PSD.nonneg (h : PSD A) (z) : 0 ≤ QF A z := mul_nonneg pi_pos.le (sum_nonneg fun d _ => h d d.2 _ _)
theorem QF_temp : Temp (QF A) := by
  have h (d : Fin 3) : Function.HasTemperateGrowth fun z : PP => z.1 d :=
    ((EuclideanSpace.proj d).comp (.fst ℝ Space Space)).hasTemperateGrowth
  have k (d : Fin 3) : Function.HasTemperateGrowth fun z : PP => z.2 d :=
    ((EuclideanSpace.proj d).comp (.snd ℝ Space Space)).hasTemperateGrowth
  have c (t : ℝ) : Function.HasTemperateGrowth fun _ : PP => t := .const t
  --> c : ∀ (t : ℝ), Function.HasTemperateGrowth fun x => t
  exact (c π).mul (.sum fun d _ => (((c _).mul ((h d).pow 2)).add ((c _).mul ((k d).pow 2))).add
    ((c _).mul ((h d).mul (k d))))
theorem g2_apply (h : Pos A) (z) : g2 A z = exp (-QF A z) := by
  choose c hc hl using fun d : Fin 3 => h.low d d.2
  --> c : Fin 3 → ℝ;  hc : ∀ (d : Fin 3), c d > 0
  --> hl : ∀ (d : Fin 3) (x y : ℝ), c d * (x ^ 2 + y ^ 2) ≤ qf (A ↑d) x y
  obtain ⟨m, hm⟩ := Finite.exists_min c
  --> m : Fin 3;  hm : ∀ (x : Fin 3), c m ≤ c x
  refine toS_apply (exists_gauss QF_temp (mul_pos pi_pos (hc m)) fun z => ?_) z
  --> ⊢ π * c m * ‖z‖ ^ 2 ≤ QF A z
  have h1 : ‖z‖ ^ 2 ≤ ∑ d, (z.1 d ^ 2 + z.2 d ^ 2) := by
    simp only [sum_add_distrib]
    --> ⊢ ‖z‖ ^ 2 ≤ ∑ x, z.1.ofLp x ^ 2 + ∑ x, z.2.ofLp x ^ 2
    simp only [Fin.sum_univ_three, ← norm_sq3, Prod.norm_def]
    --> ⊢ max ‖z.1‖ ‖z.2‖ ^ 2 ≤ ‖z.1‖ ^ 2 + ‖z.2‖ ^ 2
    rcases max_choice ‖z.1‖ ‖z.2‖ with e | e <;> simp [e]
  rw [mul_assoc, QF]
  --> ⊢ π * (c m * ‖z‖ ^ 2) ≤ π * ∑ d, qf (A ↑d) (z.1.ofLp d) (z.2.ofLp d)
  refine mul_le_mul_of_nonneg_left ((mul_le_mul_of_nonneg_left h1 (hc m).le).trans ?_) pi_pos.le
  --> ⊢ c m * ∑ d, (z.1.ofLp d ^ 2 + z.2.ofLp d ^ 2) ≤ ∑ d, qf (A ↑d) (z.1.ofLp d) (z.2.ofLp d)
  rw [mul_sum]
  --> ⊢ ∑ i, c m * (z.1.ofLp i ^ 2 + z.2.ofLp i ^ 2) ≤ ∑ d, qf (A ↑d) (z.1.ofLp d) (z.2.ofLp d)
  exact sum_le_sum fun d _ => le_trans (by gcongr; exact hm d) (hl d _ _)
theorem g2_shift (h : Pos A) {t : ℝ} (k : Pos (A + t • B)) (z) : g2 (A + t • B) z = exp (-(t * QF B z)) * g2 A z := by
  rw [g2_apply h, g2_apply k, QF_shift, ← exp_add]; congr 1; /-> ⊢ -(QF A z + t * QF B z) = -(t * QF B z) + -QF A z -/ ring
theorem g2_mul (h : Pos A) (k : Pos B) (z) : g2 A z * g2 B z = g2 (A + B) z := by
  have := g2_shift (B := B) (t := 1) h (by simpa using h.add k) z
  --> this : (g2 (A + 1 • B)) z = rexp (-(1 * QF B z)) * (g2 A) z
  rw [one_smul, one_mul, ← g2_apply k] at this
  --> this : (g2 (A + B)) z = (g2 B) z * (g2 A) z
  rw [this, mul_comm]

theorem gauss2 (h : Pos A) {d} (hd : d < 3) (p q : ℝ) :
    ∫ y : ℝ, ∫ x : ℝ, Complex.exp (-(π * (qf (A d) x y - 2 * Complex.I * (x * p + y * q)))) =
      (1 / √(dt (A d)) * exp (-(π * qf (iv A d) p q)) : ℝ) := by
  obtain ⟨h1, h2⟩ := h d hd
  --> h1 : 0 < A d 0;  h2 : 0 < dt (A d)
  have a0 : (A d 0 : ℂ) ≠ 0 := by exact_mod_cast h1.ne'
  have d0 : (dt (A d) : ℂ) ≠ 0 := by exact_mod_cast h2.ne'
  have hc : (A d 1 : ℂ) = (dt (A d) + A d 2 ^ 2) / A d 0 := by unfold dt; push_cast; field_simp; /-> ⊢ ↑(A d 1) * ↑(A d 0) = ↑(A d 1) * ↑(A d 0) - ↑(A d 2) ^ 2 + ↑(A d 2) ^ 2 -/ ring
  have e1 (x y : ℝ) : qf (A d) x y - 2 * Complex.I * (x * p + y * q) =
      A d 0 * x ^ 2 + 2 * (A d 2 * y - Complex.I * p) * x + (A d 1 * y ^ 2 - 2 * Complex.I * y * q) := by
    unfold qf; push_cast; /-> ⊢ ↑(A d 0) * ↑x ^ 2 + ↑(A d 1) * ↑y ^ 2 + 2 * ↑(A d 2) * (↑x * ↑y) - 2 * Complex.I * (↑x * ↑p + ↑y * ↑q) = … -/ ring
  have e2 (y : ℝ) : (A d 1 * y ^ 2 - 2 * Complex.I * y * q) - (A d 2 * y - Complex.I * p) ^ 2 / A d 0 =
      (dt (A d) / A d 0 : ℝ) * y ^ 2 + 2 * (Complex.I * (A d 2 * p / A d 0 - q)) * y + -(Complex.I ^ 2 * p ^ 2 / A d 0) := by
    rw [hc]; push_cast; field_simp; /-> ⊢ ↑y * ((↑(dt (A d)) + ↑(A d 2) ^ 2) * ↑y - ↑(A d 0) * 2 * Complex.I * ↑q) - … = ↑y * (↑(dt (A d)) * ↑y + 2 * Complex.I * (↑(A d 2) * ↑p - ↑(A d 0) * ↑q)) + -(Complex.I ^ 2 * ↑p ^ 2) -/ ring
  simp only [e1, gauss1 h1, e2, integral_const_mul, gauss1 (div_pos h2 h1)]
  --> ⊢ ↑(1 / √(A d 0)) * (↑(1 / √(dt (A d) / A d 0)) * Complex.exp (-(↑π * (-(Complex.I ^ 2 * ↑p ^ 2 / ↑(A d 0)) - (Complex.I * (↑(A d 2) * ↑p / ↑(A d 0) - ↑q)) ^ 2 / ↑(dt (A d) / A d 0))))) = …
  rw [← mul_assoc, ← Complex.ofReal_mul, Complex.ofReal_mul (1 / √(dt (A d))), Complex.ofReal_exp]
  --> ⊢ ↑(1 / √(A d 0) * (1 / √(dt (A d) / A d 0))) * … = ↑(1 / √(dt (A d))) * Complex.exp ↑(-(π * qf (iv A d) p q))
  congr 2
  --> ⊢ 1 / √(A d 0) * (1 / √(dt (A d) / A d 0)) = 1 / √(dt (A d))
  · rw [sqrt_div h2.le]; /-> ⊢ 1 / √(A d 0) * (1 / (√(dt (A d)) / √(A d 0))) = 1 / √(dt (A d)) -/ field_simp
  --> ⊢ -… = ↑(-(π * qf (iv A d) p q))
  · simp [qf, iv, mul_pow]; rw [hc]; field_simp; /-> ⊢ ↑p ^ 2 * ↑(dt (A d)) - -(↑p * ↑(A d 2) - ↑(A d 0) * ↑q) ^ 2 = ↑p ^ 2 * (↑(dt (A d)) + ↑(A d 2) ^ 2) + ↑(A d 0) ^ 2 * ↑q ^ 2 + -(↑p * ↑(A d 0) * ↑(A d 2) * ↑q * 2) -/ ring
theorem CF_g2 (h : Pos A) (p) : CF b6 (g2 A) p = (ov A * exp (-QF (iv A) p) : ℝ) := by
  let f (d : Fin 3) (x y : ℝ) := Complex.exp (-(π * (qf (A d) x y - 2 * Complex.I * (x * p.1 d + y * p.2 d))))
  have e (x y : Space) : Complex.exp ((2 * π * b6 (x, y) p : ℝ) * Complex.I) * g2 A (x, y) = ∏ d, f d (x d) (y d) := by
    simp only [f, ← Complex.exp_sum, g2_apply h, QF, b6, b3, Fin.sum_univ_three]
    push_cast; rw [← Complex.exp_add]; congr 1; ring
  refine (integral_prod_symm _ (int_cexp (a := fun z => 2 * π * b6 z p) (by unfold b6 b3; fun_prop) (g2 A))).trans ?_
  --> ⊢ ∫ (y : Space) (x : Space), Complex.exp (↑(2 * π * b6 (x, y) p) * Complex.I) * ↑((g2 A) (x, y)) = ↑(ov A * rexp (-QF (iv A) p))
  simp only [e, fun y : Space => int3 fun d x => f d x (y d)]
  --> ⊢ ∫ (y : Space), ∏ x, ∫ (x_1 : ℝ), f x x_1 (y.ofLp x) = ↑(ov A * rexp (-QF (iv A) p))
  rw [int3 fun d y => ∫ x, f d x y]
  --> ⊢ ∏ d, ∫ (x : ℝ) (x_1 : ℝ), f d x_1 x = ↑(ov A * rexp (-QF (iv A) p))
  simp only [f, gauss2 h (Fin.is_lt _), ← Complex.ofReal_prod]
  --> ⊢ ↑(∏ i, 1 / √(dt (A ↑i)) * rexp (-(π * qf (iv A ↑i) (p.1.ofLp i) (p.2.ofLp i)))) = ↑(ov A * rexp (-QF (iv A) p))
  rw [prod_mul_distrib, ← exp_sum, QF, mul_sum, sum_neg_distrib, ov, sqrt_mul' _ (h 2 (by omega)).2.le,
    sqrt_mul (h 0 (by omega)).2.le, Fin.prod_univ_three, one_div_mul_one_div, one_div_mul_one_div]
  --> ⊢ ↑(1 / (√(dt (A ↑0)) * √(dt (A ↑1)) * √(dt (A ↑2))) * rexp (-∑ x, π * qf (iv A ↑x) (p.1.ofLp x) (p.2.ofLp x))) = ↑(1 / (√(dt (A 0)) * √(dt (A 1)) * √(dt (A 2))) * rexp (-∑ i, π * …))
  rfl
theorem H_g2 (h : Pos A) : H6 (g2 A) = ov A • g2 (iv A) := by
  ext p
  --> p : PP  ⊢ (H6 (g2 A)) p = (ov A • g2 (iv A)) p
  rw [h6.val, CF_g2 h, Complex.ofReal_re, Complex.ofReal_im, add_zero, ← g2_apply h.iv]
  --> ⊢ ov A * (g2 (iv A)) p = (ov A • g2 (iv A)) p
  rfl
theorem g2I (h : Pos A) : HasI (g2 A) (ov A) := by
  refine ⟨(g2 A).integrable, Complex.ofReal_injective ?_⟩
  --> ⊢ ↑(∫ (x : PP), (g2 A) x) = ↑(ov A)
  rw [← integral_complex_ofReal]
  --> ⊢ ∫ (x : PP), ↑((g2 A) x) = ↑(ov A)
  simpa [CF, b3, b6, QF, qf] using CF_g2 h 0
theorem ip_g2 (h : Pos A) (k : Pos B) : ip (g2 A) (g2 B) = ov (A + B) := (iI _ _).same (g2I (h.add k)) (g2_mul h k)
attribute [irreducible] g1 g2

end DM
end

/-! ## Coulomb integrals of Gaussians, as Carlson's elliptic integral -/
noncomputable section
namespace DM
open Real SchwartzMap Set Filter Topology

def jf (x y z t : ℝ) : ℝ := 1 / √((t + x) * (t + y) * (t + z))
def JJ (x y z : ℝ) : ℝ := ∫ t in Ioi 0, jf x y z t
variable {x y z m : ℝ}
theorem JJ_same (hm : 0 < m) : IntegrableOn (jf m m m) (Ioi 0) ∧ JJ m m m = 2 / √m := by
  have hd : ∀ t ∈ Ici (0 : ℝ), HasDerivAt (fun t => -2 / √(t + m)) (jf m m m t) t := fun t (ht : 0 ≤ t) => by
    --> t : ℝ;  ht : 0 ≤ t  ⊢ HasDerivAt (fun t => -2 / √(t + m)) (jf m m m t) t
    have h : 0 < t + m := by positivity
    refine ((hasDerivAt_const t (-2 : ℝ)).div (((hasDerivAt_id' t).add_const m).sqrt h.ne') (by positivity)).congr_deriv ?_
    --> ⊢ (0 * √(t + m) - -2 * (1 / (2 * √(t + m)))) / √(t + m) ^ 2 = jf m m m t
    rw [jf, sqrt_mul' _ h.le, sqrt_mul_self h.le, sq_sqrt h.le]; field_simp; /-> ⊢ 0 * √(t + m) ^ 2 - -1 = 1 -/ ring
  have hp : ∀ t ∈ Ioi (0 : ℝ), 0 ≤ jf m m m t := fun t _ => by unfold jf; /-> t : ℝ;  x✝ : t ∈ Ioi 0  ⊢ 0 ≤ 1 / √((t + m) * (t + m) * (t + m)) -/ positivity
  have ht : Tendsto (fun t => -2 / √(t + m)) atTop (𝓝 0) :=
    tendsto_const_nhds.div_atTop (tendsto_sqrt_atTop.comp (tendsto_atTop_add_const_right _ m tendsto_id))
  exact ⟨integrableOn_Ioi_deriv_of_nonneg' hd hp ht,
    (integral_Ioi_of_hasDerivAt_of_nonneg' hd hp ht).trans (by rw [zero_add]; /-> ⊢ 0 - -2 / √m = 2 / √m -/ ring)⟩
theorem JJ_le (hm : 0 < m) (h : ∀ t > 0, (t + m) * (t + m) * (t + m) ≤ (t + x) * (t + y) * (t + z)) :
    IntegrableOn (jf x y z) (Ioi 0) ∧ JJ x y z ≤ 2 / √m := by
  have h1 : ∀ t ∈ Ioi (0 : ℝ), jf x y z t ≤ jf m m m t := fun t (ht : 0 < t) =>
    one_div_le_one_div_of_le (by positivity) (sqrt_le_sqrt (h t ht))
  have h2 : IntegrableOn (jf x y z) (Ioi 0) := (JJ_same hm).1.mono'
    (Measurable.aestronglyMeasurable (by unfold jf; /-> ⊢ Measurable fun t => 1 / √((t + x) * (t + y) * (t + z)) -/ fun_prop))
    (ae_restrict_of_forall_mem measurableSet_Ioi fun t ht => by
      --> t : ℝ;  ht : t ∈ Ioi 0  ⊢ ‖jf x y z t‖ ≤ jf m m m t
      rw [norm_of_nonneg (by unfold jf; positivity)]; /-> ⊢ jf x y z t ≤ jf m m m t -/ exact h1 t ht)
  exact ⟨h2, (setIntegral_mono_on h2 (JJ_same hm).1 measurableSet_Ioi h1).trans (JJ_same hm).2.le⟩
theorem JJ_min (hm : 0 < m) (hx : m ≤ x) (hy : m ≤ y) (hz : m ≤ z) :
    IntegrableOn (jf x y z) (Ioi 0) ∧ JJ x y z ≤ 2 / √m := JJ_le hm fun t ht => by
  --> ⊢ (t + m) * (t + m) * (t + m) ≤ (t + x) * (t + y) * (t + z)
  have := hm.trans_le hx; have := hm.trans_le hy; /-> this✝ : 0 < x;  this : 0 < y -/ gcongr
theorem jf_int (hx : 0 < x) (hy : 0 < y) (hz : 0 < z) : IntegrableOn (jf x y z) (Ioi 0) :=
  (JJ_min (m := min x (min y z)) (by positivity) (by simp) (by simp) (by simp)).1

def la (x y z : ℝ) : ℝ := √x * √y + √z * (√x + √y)
theorem JJ_dup (hx : 0 < x) (hy : 0 < y) (hz : 0 < z) :
    JJ x y z = 2 * JJ (x + la x y z) (y + la x y z) (z + la x y z) := by
  have hl : 0 < la x y z := by unfold la; /-> ⊢ 0 < √x * √y + √z * (√x + √y) -/ positivity
  let u (t : ℝ) := t + la (t + x) (t + y) (t + z) - la x y z
  let g := jf (x + la x y z) (y + la x y z) (z + la x y z)
  have hu (t) (ht : 0 ≤ t) : t ≤ u t := by
    have : la x y z ≤ la (t + x) (t + y) (t + z) := by unfold la; /-> ⊢ √x * √y + √z * (√x + √y) ≤ √(t + x) * √(t + y) + √(t + z) * (√(t + x) + √(t + y)) -/ gcongr <;> linarith
    dsimp only [u]; /-> ⊢ t ≤ t + la (t + x) (t + y) (t + z) - la x y z -/ linarith
  have hg (t) (ht : 0 ≤ t) : 0 < g t := by dsimp only [g, jf]; /-> ⊢ 0 < 1 / √((t + (x + la x y z)) * (t + (y + la x y z)) * (t + (z + la x y z))) -/ positivity
  have sub : u '' Ici 0 ⊆ Ici 0 := by rintro _ ⟨t, ht, rfl⟩; /-> t : ℝ;  ht : t ∈ Ici 0  ⊢ u t ∈ Ici 0 -/ exact le_trans ht (hu t ht)
  have e : EqOn (fun t => jf x y z t / 2) (fun t => (g ∘ u) t * (jf x y z t / 2 / g (u t))) (Ici 0) := fun t ht =>
    (mul_div_cancel₀ _ (hg _ (le_trans ht (hu t ht))).ne').symm
  have := integral_comp_mul_deriv_Ioi (f := u) (f' := fun t => jf x y z t / 2 / g (u t)) (g := g) (a := 0)
    (by dsimp only [u, la]; /-> ⊢ ContinuousOn (fun t => t + (√(t + x) * √(t + y) + √(t + z) * (√(t + x) + √(t + y))) - (√x * √y + √z * (√x + √y))) (Ici 0) -/ fun_prop)
    (tendsto_atTop_mono' _ ((eventually_ge_atTop 0).mono hu) tendsto_id)
    (fun t (ht : 0 < t) => by
      --> t : ℝ;  ht : 0 < t  ⊢ HasDerivWithinAt u (jf x y z t / 2 / g (u t)) (Ioi t) t
      have d (w : ℝ) (hw : 0 < w) := ((hasDerivAt_id' t).add_const w).sqrt (add_pos ht hw).ne'
      --> d : ∀ (w : ℝ), 0 < w → HasDerivAt (fun y => √(y + w)) (1 / (2 * √(t + w))) t
      refine ((((hasDerivAt_id' t).add (((d x hx).mul (d y hy)).add ((d z hz).mul ((d x hx).add (d y hy))))).sub_const
        (la x y z)).congr_deriv ?_).hasDerivWithinAt
      --> ⊢ 1 + (1 / (2 * √(t + x)) * √(t + y) + √(t + x) * (1 / (2 * √(t + y))) + (1 / (2 * √(t + z)) * ((fun y => √(y + x)) + fun y_1 => √(y_1 + y)) t + √(t + z) * (1 / (2 * √(t + x)) + 1 / (2 * √(t + y))))) = jf x y z t / 2 / g (u t)
      have e1 : u t + (x + la x y z) = (√(t + x) + √(t + y)) * (√(t + x) + √(t + z)) := by
        dsimp only [u, la]; /-> ⊢ t + (√(t + x) * √(t + y) + √(t + z) * (√(t + x) + √(t + y))) - (√x * √y + √z * (√x + √y)) + (x + (√x * √y + √z * (√x + √y))) = … -/ linarith [sq_sqrt (add_pos ht hx).le]
      have e2 : u t + (y + la x y z) = (√(t + x) + √(t + y)) * (√(t + y) + √(t + z)) := by
        dsimp only [u, la]; /-> ⊢ t + (√(t + x) * √(t + y) + √(t + z) * (√(t + x) + √(t + y))) - (√x * √y + √z * (√x + √y)) + (y + (√x * √y + √z * (√x + √y))) = … -/ linarith [sq_sqrt (add_pos ht hy).le]
      have e3 : u t + (z + la x y z) = (√(t + x) + √(t + z)) * (√(t + y) + √(t + z)) := by
        dsimp only [u, la]; /-> ⊢ t + (√(t + x) * √(t + y) + √(t + z) * (√(t + x) + √(t + y))) - (√x * √y + √z * (√x + √y)) + (z + (√x * √y + √z * (√x + √y))) = … -/ linarith [sq_sqrt (add_pos ht hz).le]
      dsimp only [g, jf, Pi.add_apply]
      --> ⊢ 1 + (… + (1 / (2 * √(t + z)) * (√(t + x) + √(t + y)) + …)) = 1 / √((t + x) * (t + y) * (t + z)) / 2 / (1 / √((u t + (x + la x y z)) * (u t + (y + la x y z)) * (u t + (z + la x y z))))
      rw [e1, e2, e3, show ∀ a b c : ℝ, a * b * (a * c) * (b * c) = (a * b * c) ^ 2 from fun _ _ _ => by ring,
        sqrt_sq (by positivity), sqrt_mul (by positivity), sqrt_mul (by positivity)]
      --> ⊢ … = 1 / (√(t + x) * √(t + y) * √(t + z)) / 2 / (1 / ((√(t + x) + √(t + y)) * (√(t + x) + √(t + z)) * (√(t + y) + √(t + z))))
      field_simp; /-> ⊢ 2 * √(t + x) * √(t + y) * √(t + z) + ((√(t + y) ^ 2 + √(t + x) ^ 2) * √(t + z) + (√(t + x) * √(t + y) * (√(t + x) + √(t + y)) + √(t + z) ^ 2 * (√(t + y) + √(t + x)))) = … * (√(t + y) + √(t + z)) -/ ring)
    (ContinuousOn.mono (s := Ici 0) (continuousOn_const.div (by fun_prop) fun t (ht : 0 ≤ t) => by positivity)
      ((image_mono Ioi_subset_Ici_self).trans sub))
    ((Iff.mpr integrableOn_Ici_iff_integrableOn_Ioi (jf_int (add_pos hx hl) (add_pos hy hl) (add_pos hz hl))).mono_set sub)
    ((Iff.mpr integrableOn_Ici_iff_integrableOn_Ioi ((jf_int hx hy hz).div_const 2)).congr_fun e measurableSet_Ici)
  --> this : ∫ (x_1 : ℝ) in Ioi 0, (g ∘ u) x_1 * (jf x y z x_1 / 2 / g (u x_1)) = ∫ (u : ℝ) in Ioi (u 0), g u
  rw [← setIntegral_congr_fun measurableSet_Ioi (e.mono Ioi_subset_Ici_self), integral_div,
    show u 0 = 0 by simp [u]] at this
  --> this : (∫ (a : ℝ) in Ioi 0, jf x y z a ∂volume) / 2 = ∫ (u : ℝ) in Ioi 0, g u
  unfold JJ; /-> ⊢ ∫ (t : ℝ) in Ioi 0, jf x y z t = 2 * ∫ (t : ℝ) in Ioi 0, jf (x + la x y z) (y + la x y z) (z + la x y z) t -/ linarith

def spread (x y z : ℝ) : ℝ := (x - y) ^ 2 + (y - z) ^ 2 + (z - x) ^ 2
theorem JJ_base (hm : 0 < m) (hx : m ^ 2 ≤ x) (hy : m ^ 2 ≤ y) (hz : m ^ 2 ≤ z) :
    |JJ x y z - 2 / √((x + y + z) / 3)| ≤ 2 * (spread x y z / m ^ 5) := by
  have m2 : 0 < m ^ 2 := by positivity
  have x0 := m2.trans_le hx; have y0 := m2.trans_le hy; have z0 := m2.trans_le hz
  --> x0 : 0 < x;  y0 : 0 < y;  z0 : 0 < z
  have w0 : 0 ≤ spread x y z := by unfold spread; /-> ⊢ 0 ≤ (x - y) ^ 2 + (y - z) ^ 2 + (z - x) ^ 2 -/ positivity
  obtain ⟨A, hA⟩ : ∃ A, A = (x + y + z) / 3 := ⟨_, rfl⟩
  rw [← hA]
  --> ⊢ |JJ x y z - 2 / √A| ≤ 2 * (spread x y z / m ^ 5)
  have mA : m ^ 2 ≤ A := by linarith
  have A0 := m2.trans_le mA
  --> A0 : 0 < A
  have lo : 2 / √A ≤ JJ x y z := by
    rw [← (JJ_same A0).2]
    --> ⊢ JJ A A A ≤ JJ x y z
    refine setIntegral_mono_on (JJ_same A0).1 (jf_int x0 y0 z0) measurableSet_Ioi fun t (ht : 0 < t) =>
      one_div_le_one_div_of_le (by positivity) (sqrt_le_sqrt ?_)
    --> t : ℝ;  ht : 0 < t  ⊢ (t + x) * (t + y) * (t + z) ≤ (t + A) * (t + A) * (t + A)
    have : 0 ≤ (9 * t + x + y + 7 * z) * (x - y) ^ 2 + (9 * t + y + z + 7 * x) * (y - z) ^ 2 +
      (9 * t + z + x + 7 * y) * (z - x) ^ 2 := by positivity
    rw [hA]; /-> ⊢ (t + x) * (t + y) * (t + z) ≤ (t + (x + y + z) / 3) * (t + (x + y + z) / 3) * (t + (x + y + z) / 3) -/ linarith
  obtain ⟨k, hk, k0⟩ : ∃ k, spread x y z = k * m ^ 2 ∧ 0 ≤ k := ⟨spread x y z / m ^ 2, by field_simp, by positivity⟩
  obtain ⟨c, c1, c2, hi⟩ : ∃ c, m ^ 2 ≤ c ∧ A - k ≤ c ∧ JJ x y z ≤ 2 / √c := by
    rcases le_total (A - k) (m ^ 2) with h | h
    --> h : A - k ≤ m ^ 2
    · exact ⟨_, le_rfl, h, (JJ_min m2 hx hy hz).2⟩
    --> h : m ^ 2 ≤ A - k
    refine ⟨_, h, le_rfl, (JJ_le (m2.trans_le h) fun t ht => ?_).2⟩
    --> t : ℝ;  ht : t > 0  ⊢ (t + (A - k)) * (t + (A - k)) * (t + (A - k)) ≤ (t + x) * (t + y) * (t + z)
    have h0 := m2.trans_le h
    --> h0 : 0 < A - k
    have h1 : (t + A) ^ 3 - spread x y z * (t + A) ≤ (t + x) * (t + y) * (t + z) := by
      have : 0 ≤ (t + x) * (x - A) ^ 2 + (t + y) * (y - A) ^ 2 + (t + z) * (z - A) ^ 2 := by positivity
      have : 0 ≤ spread x y z * (t + A) := by positivity
      subst hA; unfold spread at this ⊢; linarith
    have h2 : 0 ≤ k * (t + A) * (t + (A - m ^ 2)) := by have := sub_nonneg.2 mA; /-> this : 0 ≤ A - m ^ 2 -/ positivity
    have h3 : 0 ≤ k * (t + (A - k)) * (t + A + (t + (A - k))) := by positivity
    rw [hk] at h1; /-> h1 : (t + A) ^ 3 - k * m ^ 2 * (t + A) ≤ (t + x) * (t + y) * (t + z) -/ linarith
  have c0 := m2.trans_le c1
  --> c0 : 0 < c
  have s1 : m ≤ √c := le_sqrt_of_sq_le c1
  have s2 : m ≤ √A := le_sqrt_of_sq_le mA
  rw [abs_of_nonneg (by linarith)]
  --> ⊢ JJ x y z - 2 / √A ≤ 2 * (spread x y z / m ^ 5)
  calc _ ≤ 2 / √c - 2 / √A := by linarith
    _ = 2 * (√A ^ 2 - √c ^ 2) / (√A * √c * (√A + √c)) := by field_simp; /-> ⊢ (√A - √c) * (√A + √c) = √A ^ 2 - √c ^ 2 -/ ring
    _ ≤ 2 * k / (m * m * (m + 0)) := by
      rw [sq_sqrt A0.le, sq_sqrt c0.le]; /-> ⊢ 2 * (A - c) / (√A * √c * (√A + √c)) ≤ 2 * k / (m * m * (m + 0)) -/ gcongr <;> linarith
    _ = _ := by rw [hk]; field_simp; /-> ⊢ k * m = k * (m + 0) -/ ring

theorem inv_integral {r : ℝ} (hr : 0 < r) : ∫ s in Ioi 0, 1 / √s * exp (-(s * (π * r ^ 2))) = r⁻¹ := by
  have := integral_rpow_mul_exp_neg_mul_Ioi (a := 1 / 2) (r := π * r ^ 2) (by norm_num) (by positivity)
  --> this : ∫ (t : ℝ) in Ioi 0, t ^ (1 / 2 - 1) * rexp (-(π * r ^ 2 * t)) = (1 / (π * r ^ 2)) ^ (1 / 2) * Gamma (1 / 2)
  rw [Gamma_one_half_eq, ← sqrt_eq_rpow, one_div (π * _), sqrt_inv, sqrt_mul pi_pos.le, sqrt_sq hr.le] at this
  --> this : ∫ (t : ℝ) in Ioi 0, t ^ (1 / 2 - 1) * rexp (-(π * r ^ 2 * t)) = (√π * r)⁻¹ * √π
  refine Eq.trans (setIntegral_congr_fun measurableSet_Ioi fun s (hs : 0 < s) => ?_) (this.trans (by field_simp))
  --> s : ℝ;  hs : 0 < s  ⊢ 1 / √s * rexp (-(s * (π * r ^ 2))) = s ^ (1 / 2 - 1) * rexp (-(π * r ^ 2 * s))
  rw [show (1 / 2 - 1 : ℝ) = -(1 / 2) by norm_num, rpow_neg hs.le, ← sqrt_eq_rpow, one_div, mul_comm s]

theorem coulomb {A E : Par} (hA : Pos A) (hE : PSD E) {r : PP → ℝ} (hc : Continuous r) (hr : ∀ᵐ z, 0 < r z)
    (hQ : ∀ z, QF E z = π * r z ^ 2) (ρ : ℕ → ℝ) (hρ : ∀ (s : ℝ) d, dt ((A + s • E) d) = dt (A d) + s * ρ d) :
    ∫ z, (r z)⁻¹ * g2 A z = ov A * JJ (ρ 0 / dt (A 0)) (ρ 1 / dt (A 1)) (ρ 2 / dt (A 2)) ∨
      ¬Integrable fun z => (r z)⁻¹ * g2 A z := by
  refine or_iff_not_imp_right.2 fun hi => ?_
  --> hi : ¬¬Integrable (fun z => (r z)⁻¹ * (g2 A) z) volume
  --> ⊢ ∫ (z : PP), (r z)⁻¹ * (g2 A) z = ov A * JJ (ρ 0 / dt (A 0)) (ρ 1 / dt (A 1)) (ρ 2 / dt (A 2))
  rw [not_not] at hi
  --> hi : Integrable (fun z => (r z)⁻¹ * (g2 A) z) volume
  let F (z : PP) (s : ℝ) := 1 / √s * exp (-(s * (π * r z ^ 2))) * g2 A z
  have g0 (z) : 0 < g2 A z := by rw [g2_apply hA]; /-> ⊢ 0 < rexp (-QF A z) -/ positivity
  have h1 : ∀ᵐ z, (r z)⁻¹ * g2 A z = ∫ s in Ioi 0, F z s := hr.mono fun z hz => by
    --> z : PP;  hz : 0 < r z  ⊢ (r z)⁻¹ * (g2 A) z = ∫ (s : ℝ) in Ioi 0, F z s
    rw [integral_mul_const, inv_integral hz]
  have F0 (z s) : ‖F z s‖ = F z s := norm_of_nonneg (mul_nonneg (by positivity) (g0 z).le)
  rw [integral_congr_ae h1, integral_integral_swap]
  --> ⊢ ∫ (y : ℝ) in Ioi 0, ∫ (x : PP), F x y = ov A * JJ (ρ 0 / dt (A 0)) (ρ 1 / dt (A 1)) (ρ 2 / dt (A 2))
  · rw [← integral_comp_rpow_Ioi _ (p := -1) (by norm_num), JJ, ← integral_const_mul]
    --> ⊢ ∫ (x : ℝ) in Ioi 0, (|(-1)| * x ^ (-1 - 1)) • ∫ (x_1 : PP), F x_1 (x ^ (-1)) = ∫ (a : ℝ) in Ioi 0, ov A * jf (ρ 0 / dt (A 0)) (ρ 1 / dt (A 1)) (ρ 2 / dt (A 2)) a
    refine setIntegral_congr_fun measurableSet_Ioi fun t (ht : 0 < t) => ?_
    --> t : ℝ;  ht : 0 < t
    --> ⊢ (|(-1)| * t ^ (-1 - 1)) • ∫ (x : PP), F x (t ^ (-1)) = ov A * jf (ρ 0 / dt (A 0)) (ρ 1 / dt (A 1)) (ρ 2 / dt (A 2)) t
    have hp := hA.shift hE (inv_pos.2 ht).le
    --> hp : Pos (A + t⁻¹ • E)
    have h2 : ∫ z, F z t⁻¹ = 1 / √t⁻¹ * ov (A + t⁻¹ • E) :=
      (((g2I hp).mul _).congr fun z => by rw [g2_shift hA hp, hQ, ← mul_assoc]).2
    have d0 := (hA 0 (by omega)).2; have d1 := (hA 1 (by omega)).2; have d2 := (hA 2 (by omega)).2
    --> d0 : 0 < dt (A 0);  d1 : 0 < dt (A 1);  d2 : 0 < dt (A 2)
    have h3 : (dt (A 0) + t⁻¹ * ρ 0) * (dt (A 1) + t⁻¹ * ρ 1) * (dt (A 2) + t⁻¹ * ρ 2) =
        t⁻¹ ^ 2 * (t⁻¹ * (dt (A 0) * dt (A 1) * dt (A 2) *
          ((t + ρ 0 / dt (A 0)) * (t + ρ 1 / dt (A 1)) * (t + ρ 2 / dt (A 2))))) := by field_simp
    simp only [rpow_neg_one, h2, ov, hρ, jf]
    --> ⊢ (|(-1)| * t ^ (-1 - 1)) • (1 / √t⁻¹ * (1 / √((dt (A 0) + t⁻¹ * ρ 0) * (dt (A 1) + t⁻¹ * ρ 1) * (dt (A 2) + t⁻¹ * ρ 2)))) = 1 / √(dt (A 0) * dt (A 1) * dt (A 2)) * (1 / √((t + ρ 0 / dt (A 0)) * (t + ρ 1 / dt (A 1)) * (t + ρ 2 / dt (A 2))))
    rw [h3, sqrt_mul (by positivity), sqrt_mul (x := t⁻¹) (by positivity),
      sqrt_mul (x := dt (A 0) * dt (A 1) * dt (A 2)) (by positivity), sqrt_sq (by positivity),
      rpow_sub_one ht.ne', rpow_neg_one, sqrt_inv]
    --> ⊢ (|(-1)| * (t⁻¹ / t)) • (1 / (√t)⁻¹ * (1 / (t⁻¹ * ((√t)⁻¹ * (√(dt (A 0) * dt (A 1) * dt (A 2)) * …))))) = 1 / √(dt (A 0) * dt (A 1) * dt (A 2)) * (1 / √((t + ρ 0 / dt (A 0)) * (t + ρ 1 / dt (A 1)) * (t + ρ 2 / dt (A 2))))
    generalize √((t + ρ 0 / dt (A 0)) * (t + ρ 1 / dt (A 1)) * (t + ρ 2 / dt (A 2))) = P
    --> P : ℝ
    --> ⊢ (|(-1)| * (t⁻¹ / t)) • (1 / (√t)⁻¹ * (1 / (t⁻¹ * ((√t)⁻¹ * (√(dt (A 0) * dt (A 1) * dt (A 2)) * P))))) = … * (1 / P)
    simp only [abs_neg, abs_one, smul_eq_mul]
    --> ⊢ 1 * (t⁻¹ / t) * … = …
    field_simp
    --> ⊢ √t ^ 2 / P = t / P
    rw [sq_sqrt ht.le]
  --> ⊢ Integrable (Function.uncurry F) (volume.prod (volume.restrict (Ioi 0)))
  · have := (g2 A).continuous.measurable
    --> this : Measurable ⇑(g2 A)
    have := hc.measurable
    --> this : Measurable r
    refine (integrable_prod_iff (Measurable.aestronglyMeasurable (by unfold Function.uncurry F; fun_prop))).2 ⟨?_, ?_⟩
    --> ⊢ ∀ᵐ (x : PP), Integrable (fun y => Function.uncurry F (x, y)) (volume.restrict (Ioi 0))
    · filter_upwards [hr, h1] with z hz e
      --> z : PP;  hz : 0 < r z;  e : (r z)⁻¹ * (g2 A) z = ∫ (s : ℝ) in Ioi 0, F z s
      --> ⊢ Integrable (fun y => Function.uncurry F (z, y)) (volume.restrict (Ioi 0))
      exact Integrable.of_integral_ne_zero (e ▸ (mul_pos (inv_pos.2 hz) (g0 z)).ne' : (∫ s in Ioi 0, F z s) ≠ 0)
    --> ⊢ Integrable (fun x => ∫ (y : ℝ) in Ioi 0, ‖Function.uncurry F (x, y)‖) volume
    · simp only [Function.uncurry, F0]; /-> ⊢ Integrable (fun x => ∫ (y : ℝ) in Ioi 0, F x y) volume -/ exact hi.congr h1

end DM
end

/-! ## The claim, in terms of Schwartz functions -/
noncomputable section
namespace DM
open Real SchwartzMap Filter Topology

def L1 : PP →L[ℝ] Space := .fst ℝ Space Space
def L2 : PP →L[ℝ] Space := .snd ℝ Space Space
def L3 : PP →L[ℝ] Space := L1 - L2
@[simp] theorem L1_apply (z) : L1 z = z.1 := rfl
@[simp] theorem L2_apply (z) : L2 z = z.2 := rfl
@[simp] theorem L3_apply (z) : L3 z = z.1 - z.2 := rfl
theorem l1 (k) : L1 (v1 k) = EuclideanSpace.single k 1 := rfl
theorem l2 (k) : L2 (v2 k) = EuclideanSpace.single k 1 := rfl
theorem l3 (k) : L3 (v1 k) = EuclideanSpace.single k 1 := sub_zero _
def C1 := wip (wt1 L1 v1 l1)
def C2 := wip (wt1 L2 v2 l2)
def C3 := wip (wt1 L3 v1 l3)
def En (Z γ : ℝ) (u : Sw PP) : ℝ := 2 * π * (KL γ 0 v1 u + KL γ 2 v2 u) + (-Z * (C1 u u + C2 u u) + C3 u u)

def eP : (Fin 2 → Space) ≃L[ℝ] PP := ContinuousLinearEquiv.finTwoArrow ℝ Space
theorem transfer (u : Sw PP) : ∫ x, (u ∘ eP) x ^ 2 = ip u u ∧
    ∫ x, (kinetic (u ∘ eP) x + potential x * (u ∘ eP) x ^ 2) = En charge massRatio u := by
  have t {F : PP → ℝ} {c} (h : HasI F c) {G : (Fin 2 → Space) → ℝ} (e : ∀ x, G x = F (x 0, x 1)) : ∫ x, G x = c := by
    rw [← h.2, ← (volume_preserving_finTwoArrow Space).integral_comp', funext e]; /-> ⊢ ∫ (x : Fin 2 → Space), (fun x => F (x 0, x 1)) x = ∫ (x : Fin 2 → Space), F (MeasurableEquiv.finTwoArrow x) -/ rfl
  have he (x) : eP x = (x 0, x 1) := rfl
  have k (a) (v : Fin 3 → PP) := HasI.sum Finset.univ fun k _ => (iI (dd (v k) u) (dd (v k) u)).mul (ms massRatio a k / (4 * π))
  --> k : ∀ (a : Fin 3) (v : Fin 3 → PP), HasI (fun x => ∑ i, ms massRatio a i / (4 * π) * ((dd (v i) u) x * (dd (v i) u) x)) (∑ i, ms massRatio a i / (4 * π) * (ip (dd (v i) u)) (dd (v i) u))
  refine ⟨t (iI u u) fun x => sq _, t ((((k 0 v1).add (k 2 v2)).mul (2 * π)).add
    ((((wI (wt1 L1 v1 l1) u u).add (wI (wt1 L2 v2 l2) u u)).mul (-charge)).add (wI (wt1 L3 v1 l3) u u))) fun x => ?_⟩
  --> x : Fin 2 → Space
  --> ⊢ … = 2 * π * (∑ i, ms massRatio 0 i / (4 * π) * ((dd (v1 i) u) (x 0, x 1) * (dd (v1 i) u) (x 0, x 1)) + ∑ i, ms massRatio 2 i / (4 * π) * ((dd (v2 i) u) (x 0, x 1) * (dd (v2 i) u) (x 0, x 1))) + (-charge * (‖L1 (x 0, x 1)‖⁻¹ * (u (x 0, x 1) * u (x 0, x 1)) + ‖L2 (x 0, x 1)‖⁻¹ * (u (x 0, x 1) * u (x 0, x 1))) + ‖L3 (x 0, x 1)‖⁻¹ * (u (x 0, x 1) * u (x 0, x 1)))
  have i0 : Finset.Iio (0 : Fin 2) = ∅ := by decide
  have i1 : Finset.Iio (1 : Fin 2) = {0} := by decide
  simp only [kinetic, potential, Fin.sum_univ_two, Fin.sum_univ_three, i0, i1, eP.comp_right_fderiv]
  simp [valley, ms, dd_apply, he, v1, v2, e3, norm_sub_rev (x 1)]
  generalize_proofs
  --> pf✝³ : NeZero 2;  pf✝² : NeZero 3;  pf✝¹ : Nat.AtLeastTwo 2;  pf✝ : Nat.AtLeastTwo 4  ⊢ (long)
  simp only [div_eq_mul_inv charge]
  generalize ‖x 0‖⁻¹ = a; generalize ‖x 1‖⁻¹ = b; generalize ‖x 0 - x 1‖⁻¹ = c
  --> a b c : ℝ  ⊢ (long)
  field_simp; ring

theorem claim_of {b : ℝ} (h : ∀ u : Sw PP, HasCompactSupport u → b * ip u u ≤ En charge massRatio u) : Claim b := fun ψ h1 h2 => by
  --> ⊢ b * ∫ (x : Fin 2 → Space), ψ x ^ 2 ≤ ∫ (x : Fin 2 → Space), kinetic ψ x + potential x * ψ x ^ 2
  let u : Sw PP := (h2.comp_homeomorph eP.symm.toHomeomorph).toSchwartzMap (h1.comp eP.symm.contDiff)
  have : ψ = u ∘ eP := funext fun x => congrArg ψ (eP.symm_apply_apply x).symm
  rw [this, (transfer u).1, (transfer u).2]
  --> ⊢ b * (ip u) u ≤ En charge massRatio u
  exact h u (h2.comp_homeomorph eP.symm.toHomeomorph)

theorem of_claim {b : ℝ} (h : Claim b) (u : Sw PP) : b * ip u u ≤ En charge massRatio u := by
  let c : ContDiffBump (0 : PP) := ⟨1, 2, one_pos, one_lt_two⟩
  let χ : Sw PP := c.hasCompactSupport.toSchwartzMap c.contDiff
  have χ0 : χ 0 = 1 := c.one_of_mem_closedBall (by simp [c])
  have tt (t : ℝ) : Temp fun z : PP => χ (t • z) :=
    χ.hasTemperateGrowth.comp (t • ContinuousLinearMap.id ℝ PP).hasTemperateGrowth
  let w (t : ℝ) := mulT (fun z => χ (t • z)) u
  have hw (t z) : w t z = χ (t • z) * u z := mulT_apply (tt t) u z
  have key (f g : Sw PP) {F : PP → ℝ} (hF : Integrable F) :
      ∃ a : ℝ → ℝ, Continuous a ∧ ∀ t, HasI (fun z => f (t • z) * g (t • z) * F z) (a t) := by
    have bd (z) : ‖f z * g z‖ ≤ _ := mulS_apply f g z ▸ norm_le_seminorm ℝ (mulT f g) z
    --> bd : ∀ (z : PP), ‖f z * g z‖ ≤ (SchwartzMap.seminorm ℝ 0 0) ((mulT ⇑f) g)
    have hi (t : ℝ) : Integrable fun z => f (t • z) * g (t • z) * F z :=
      hF.bdd_mul (Continuous.aestronglyMeasurable (by fun_prop)) (.of_forall fun z => bd _)
    refine ⟨_, continuous_of_dominated (fun t => (hi t).1) (fun t => .of_forall fun z => ?_)
      (hF.norm.const_mul (SchwartzMap.seminorm ℝ 0 0 (mulT f g))) (.of_forall fun z => by fun_prop), fun t => hasI (hi t)⟩
    --> t : ℝ;  z : PP  ⊢ ‖f (t • z) * g (t • z) * F z‖ ≤ (SchwartzMap.seminorm ℝ 0 0) ((mulT ⇑f) g) * ‖F z‖
    rw [norm_mul]; gcongr; /-> ⊢ ‖f (t • z) * g (t • z)‖ ≤ (SchwartzMap.seminorm ℝ 0 0) ((mulT ⇑f) g) -/ exact bd _
  have c1 {W : PP → ℝ} (hW : Wt W) : Continuous fun t => wip hW (w t) (w t) := by
    obtain ⟨a, h1, h2⟩ := key χ χ (hW u u)
    --> a : ℝ → ℝ;  h1 : Continuous a
    --> h2 : ∀ (t : ℝ), HasI (fun z => χ (t • z) * χ (t • z) * (W z * (u z * u z))) (a t)
    exact h1.congr fun t => (h2 t).same (wI hW _ _) fun z => by rw [hw]; /-> t : ℝ;  z : PP  ⊢ χ (t • z) * χ (t • z) * (W z * (u z * u z)) = W z * (χ (t • z) * u z * (χ (t • z) * u z)) -/ ring
  have c0 : Continuous fun t => ip (w t) (w t) := (c1 wt_one).congr fun t => (wI _ _ _).same (iI _ _) fun _ => one_mul _
  have c2 (v) : Continuous fun t => ip (dd v (w t)) (dd v (w t)) := by
    obtain ⟨a1, h1, k1⟩ := key χ χ (iI (dd v u) (dd v u)).1
    --> a1 : ℝ → ℝ;  h1 : Continuous a1
    --> k1 : ∀ (t : ℝ), HasI (fun z => χ (t • z) * χ (t • z) * ((dd v u) z * (dd v u) z)) (a1 t)
    obtain ⟨a2, h2, k2⟩ := key χ (dd v χ) (iI u (dd v u)).1
    --> a2 : ℝ → ℝ;  h2 : Continuous a2
    --> k2 : ∀ (t : ℝ), HasI (fun z => χ (t • z) * (dd v χ) (t • z) * (u z * (dd v u) z)) (a2 t)
    obtain ⟨a3, h3, k3⟩ := key (dd v χ) (dd v χ) (iI u u).1
    --> a3 : ℝ → ℝ;  h3 : Continuous a3
    --> k3 : ∀ (t : ℝ), HasI (fun z => (dd v χ) (t • z) * (dd v χ) (t • z) * (u z * u z)) (a3 t)
    refine (show Continuous fun t => a1 t + 2 * t * a2 t + t ^ 2 * a3 t by fun_prop).congr fun t =>
      (((k1 t).add ((k2 t).mul _)).add ((k3 t).mul _)).same (iI _ _) fun z => ?_
    --> t : ℝ;  z : PP
    --> ⊢ χ (t • z) * χ (t • z) * ((dd v u) z * (dd v u) z) + 2 * t * (χ (t • z) * (dd v χ) (t • z) * (u z * (dd v u) z)) + t ^ 2 * ((dd v χ) (t • z) * (dd v χ) (t • z) * (u z * u z)) = (dd v (w t)) z * (dd v (w t)) z
    have := ((((χ.differentiableAt (x := t • z)).hasFDerivAt.comp z ((hasFDerivAt_id (𝕜 := ℝ) z).const_smul t)).mul
      (u.differentiableAt (x := z)).hasFDerivAt).congr_of_eventuallyEq (f₁ := w t) (.of_forall (hw t))).fderiv
    --> this : fderiv ℝ (⇑(w t)) z = (⇑χ ∘ HSMul.hSMul t) z • fderiv ℝ (⇑u) z + u z • fderiv ℝ (⇑χ) (t • z) ∘SL (t • ContinuousLinearMap.id ℝ PP)
    simp only [dd_apply, this]
    simp; /-> ⊢ χ (t • z) * χ (t • z) * ((fderiv ℝ (⇑u) z) v * (fderiv ℝ (⇑u) z) v) + 2 * t * (χ (t • z) * (fderiv ℝ (⇑χ) (t • z)) v * (u z * (fderiv ℝ (⇑u) z) v)) + t ^ 2 * ((fderiv ℝ (⇑χ) (t • z)) v * (fderiv ℝ (⇑χ) (t • z)) v * (u z * u z)) = (χ (t • z) * (fderiv ℝ (⇑u) z) v + u z * (t * (fderiv ℝ (⇑χ) (t • z)) v)) * (χ (t • z) * (fderiv ℝ (⇑u) z) v + u z * (t * (fderiv ℝ (⇑χ) (t • z)) v)) -/ ring
  have c3 (a v) : Continuous fun t => KL massRatio a v (w t) :=
    continuous_finsetSum _ fun k _ => continuous_const.mul (c2 _)
  have c4 : Continuous fun t => En charge massRatio (w t) :=
    (continuous_const.mul ((c3 _ _).add (c3 _ _))).add ((continuous_const.mul ((c1 _).add (c1 _))).add (c1 _))
  have w0 : w 0 = u := by ext z; /-> z : PP  ⊢ (w 0) z = u z -/ simp [hw, χ0]
  rw [← w0]
  --> ⊢ b * (ip (w 0)) (w 0) ≤ En charge massRatio (w 0)
  refine le_of_tendsto_of_tendsto (b := 𝓝[≠] (0 : ℝ)) (((c0.tendsto 0).const_mul b).mono_left nhdsWithin_le_nhds)
    ((c4.tendsto 0).mono_left nhdsWithin_le_nhds) (eventually_nhdsWithin_of_forall fun t (ht : t ≠ 0) => ?_)
  --> t : ℝ;  ht : t ≠ 0  ⊢ (fun x => b * (ip (w x)) (w x)) t ≤ (fun t => En charge massRatio (w t)) t
  have hs : HasCompactSupport (w t) := by
    rw [show ⇑(w t) = (fun z => c (t • z)) * u from funext (hw t)]
    --> ⊢ HasCompactSupport ((fun z => ↑c (t • z)) * ⇑u)
    exact (c.hasCompactSupport.comp_smul ht).mul_right
  have := h (w t ∘ eP) (((w t).smooth ⊤).comp eP.contDiff) (hs.comp_homeomorph eP.toHomeomorph)
  --> this : b * ∫ (x : Fin 2 → Space), (⇑(w t) ∘ ⇑eP) x ^ 2 ≤ ∫ (x : Fin 2 → Space), kinetic (⇑(w t) ∘ ⇑eP) x + potential x * (⇑(w t) ∘ ⇑eP) x ^ 2
  rwa [(transfer _).1, (transfer _).2] at this

end DM
end

/-! ## Reflections, and why only even states matter -/
noncomputable section
namespace DM
open Real SchwartzMap Filter Topology

def rf (k : Fin 3) : Space ≃ₗᵢ[ℝ] Space :=
  LinearIsometryEquiv.piLpCongrRight 2 fun d => if d = k then .neg ℝ else .refl ℝ ℝ
theorem rf_apply (k x d) : rf k x d = if d = k then -x d else x d := by
  by_cases h : d = k <;> simp [rf, h]
attribute [irreducible] rf
variable {k : Fin 3} {s : ℝ}
@[simp] theorem rf_rf (x) : rf k (rf k x) = x := by ext d; simp only [rf_apply]; split_ifs <;> simp
theorem rf_comm (j x) : rf k (rf j x) = rf j (rf k x) := by ext d; simp only [rf_apply]; split_ifs <;> rfl
theorem rf_mul (x y d) : rf k x d * rf k y d = x d * y d := by simp only [rf_apply]; /-> ⊢ ((if d = k then -x.ofLp d else x.ofLp d) * if d = k then -y.ofLp d else y.ofLp d) = x.ofLp d * y.ofLp d -/ split_ifs <;> simp
@[simp] theorem q1_rf (v a b x) : q1 v a b (rf k x) = q1 v a b x := by simp only [q1, sq, rf_mul]
theorem HasI.rf {G : Space → ℝ} {c} (h : HasI G c) (k) : HasI (fun x => G (rf k x)) c :=
  ⟨(DM.rf k).measurePreserving.integrable_comp_of_integrable h.1,
    ((DM.rf k).measurePreserving.integral_comp (DM.rf k).toHomeomorph.measurableEmbedding G).trans h.2⟩
theorem HasI.rf1 {G : PP → ℝ} {c} (h : HasI G c) (k) : HasI (fun z : PP => G (DM.rf k z.1, z.2)) c :=
  have m := (DM.rf k).measurePreserving.prod (MeasurePreserving.id (volume : Measure Space))
  ⟨m.integrable_comp_of_integrable h.1,
    (m.integral_comp ((DM.rf k).toHomeomorph.prodCongr (.refl Space)).measurableEmbedding G).trans h.2⟩
theorem HasI.rf2 {G : PP → ℝ} {c} (h : HasI G c) (k) : HasI (fun z : PP => G (DM.rf k z.1, DM.rf k z.2)) c :=
  ((h.rf1 k).swap.rf1 k).swap
def Rf (k : Fin 3) : Sw Space →ₗ[ℝ] Sw Space := (compCLMOfContinuousLinearEquiv ℝ (rf k).toContinuousLinearEquiv).toLinearMap
@[simp] theorem Rf_apply (f x) : Rf k f x = f (rf k x) := rfl
def R1 (k : Fin 3) : Sw PP →ₗ[ℝ] Sw PP :=
  (compCLMOfContinuousLinearEquiv ℝ ((rf k).toContinuousLinearEquiv.prodCongr (.refl ℝ Space))).toLinearMap
@[simp] theorem R1_apply (u z) : R1 k u z = u (rf k z.1, z.2) := rfl
theorem ip_R1 (u w) : ip u (R1 k w) = ip w (R1 k u) := ((iI _ _).rf1 k).same (iI _ _) fun z => by simp [mul_comm]

/-- `f` has parity `s` along the axis `k`. -/
def Sec (k : Fin 3) (s : ℝ) (f : Sw Space) : Prop := ∀ x, f (rf k x) = s * f x
/-- `u` is unchanged when both electrons are reflected along the axis `k`. -/
def Ev (k : Fin 3) (u : Sw PP) : Prop := ∀ x y, u (rf k x, rf k y) = u (x, y)
theorem Sec.eq {f} (h : Sec k s f) : Rf k f = s • f := by ext x; /-> x : Space  ⊢ ((Rf k) f) x = (s • f) x -/ exact h x
theorem Sec.mul {f} (h : Sec k s f) {a : Sw Space} (e : ∀ x, a (rf k x) = a x) : Sec k s (mulT a f) := fun x => by
  --> ⊢ ((mulT ⇑a) f) ((rf k) x) = s * ((mulT ⇑a) f) x
  rw [mulS_apply, mulS_apply, h, e]; /-> ⊢ a x * (s * f x) = s * (a x * f x) -/ ring
theorem casI (f : Sw Space) (p : Space) : HasI (fun x => cas (2 * π * b3 x p) * f x) (H3 f p) :=
  h3.val f p ▸ CF_cas f p (by unfold b3; /-> ⊢ Continuous fun x => x.ofLp 0 * p.ofLp 0 + x.ofLp 1 * p.ofLp 1 + x.ofLp 2 * p.ofLp 2 -/ fun_prop)
theorem Sec.hart {f} (h : Sec k s f) : Sec k s (H3 f) := fun p =>
  ((casI f _).rf k).same ((casI f p).mul s) fun x => by simp only [b3, rf_mul, h x]; /-> ⊢ cas (2 * π * (x.ofLp 0 * p.ofLp 0 + x.ofLp 1 * p.ofLp 1 + x.ofLp 2 * p.ofLp 2)) * (s * f x) = s * (cas (2 * π * (x.ofLp 0 * p.ofLp 0 + x.ofLp 1 * p.ofLp 1 + x.ofLp 2 * p.ofLp 2)) * f x) -/ ring
theorem Sec.op {f u} (h : Sec k s f) (e : Ev k u) : Sec k s (Op u f) := fun x =>
  ((OpI u f _).rf k).same ((OpI u f x).mul s) fun y => by rw [h, e, mul_assoc]
theorem sec_list {v m} {w a b : ℕ → ℝ} (h : ∀ {i}, i < m → 0 < a i ∧ 0 < b i) :
    Sec k 1 (∑ i ∈ Finset.range m, w i • g1 v (a i) (b i)) := fun x => by
  --> ⊢ (∑ i ∈ Finset.range m, w i • g1 v (a i) (b i)) ((rf k) x) = 1 * (∑ i ∈ Finset.range m, w i • g1 v (a i) (b i)) x
  rw [lc_apply, lc_apply, one_mul]
  --> ⊢ ∑ i ∈ Finset.range m, w i * (g1 v (a i) (b i)) ((rf k) x) = ∑ i ∈ Finset.range m, w i * (g1 v (a i) (b i)) x
  exact Finset.sum_congr rfl fun i hi => by
    --> i : ℕ;  hi : i ∈ Finset.range m  ⊢ w i * (g1 v (a i) (b i)) ((rf k) x) = w i * (g1 v (a i) (b i)) x
    have p := h (Finset.mem_range.1 hi); /-> p : 0 < a i ∧ 0 < b i -/ simp only [g1_apply p.1 p.2, q1_rf]
theorem ev_g2 {P} (h : Pos P) : Ev k (g2 P) := fun x y => by simp only [g2_apply h, QF, qf, sq, rf_mul]
theorem ev_list {m} {w : ℕ → ℝ} {u : ℕ → Sw PP} (h : ∀ i < m, Ev k (u i)) : Ev k (∑ i ∈ Finset.range m, w i • u i) := fun x y => by
  --> ⊢ (∑ i ∈ Finset.range m, w i • u i) ((rf k) x, (rf k) y) = (∑ i ∈ Finset.range m, w i • u i) (x, y)
  rw [lc_apply, lc_apply]; /-> ⊢ ∑ i ∈ Finset.range m, w i * (u i) ((rf k) x, (rf k) y) = ∑ i ∈ Finset.range m, w i * (u i) (x, y) -/ exact Finset.sum_congr rfl fun i hi => by rw [h i (Finset.mem_range.1 hi)]
def fl (P : ℕ → ℝ) : ℕ → ℝ := fun j => if j = 2 then -P j else P j
def flp (k : Fin 3) (P : Par) : Par := fun d => if d = k then fl (P d) else P d
theorem Pos.flp {P} (h : Pos P) : Pos (flp k P) := fun d hd => by
  --> ⊢ 0 < DM.flp k P d 0 ∧ 0 < dt (DM.flp k P d)
  unfold DM.flp; split_ifs
  --> h✝ : d = ↑k  ⊢ 0 < fl (P d) 0 ∧ 0 < dt (fl (P d))
  · simpa [fl, dt] using h d hd
  --> h✝ : ¬d = ↑k  ⊢ 0 < P d 0 ∧ 0 < dt (P d)
  · exact h d hd
theorem R1_g2 {P} (h : Pos P) : R1 k (g2 P) = g2 (flp k P) := by
  ext z
  --> z : PP  ⊢ ((R1 k) (g2 P)) z = (g2 (flp k P)) z
  rw [R1_apply, g2_apply h, g2_apply h.flp, QF, QF]
  --> ⊢ rexp (-(π * ∑ d, qf (P ↑d) (((rf k) z.1, z.2).1.ofLp d) (((rf k) z.1, z.2).2.ofLp d))) = rexp (-(π * ∑ d, qf (flp k P ↑d) (z.1.ofLp d) (z.2.ofLp d)))
  congr 4; ext d
  --> d : Fin 3
  --> ⊢ qf (P ↑d) (((rf k) z.1, z.2).1.ofLp d) (((rf k) z.1, z.2).2.ofLp d) = qf (flp k P ↑d) (z.1.ofLp d) (z.2.ofLp d)
  simp only [flp, rf_apply, Fin.val_inj]; /-> ⊢ qf (P ↑d) (if d = k then -z.1.ofLp d else z.1.ofLp d) (z.2.ofLp d) = qf (if d = k then fl (P ↑d) else P ↑d) (z.1.ofLp d) (z.2.ofLp d) -/ split_ifs <;> simp [qf, fl]

theorem symmetrize {Z γ b : ℝ} (g0 : 0 < γ) (k) (w : Sw PP) (hw : HasCompactSupport w)
    (h : ∀ u : Sw PP, HasCompactSupport u → Ev k u → (∀ j, Ev j w → Ev j u) → b * ip u u ≤ En Z γ u) : b * ip w w ≤ En Z γ w := by
  let r := (rf k).toContinuousLinearEquiv.prodCongr (rf k).toContinuousLinearEquiv
  let m : Sw PP := compCLMOfContinuousLinearEquiv ℝ r w
  have hm (z) : m z = w (rf k z.1, rf k z.2) := rfl
  have ex (n : ℕ) : ∃ u : Sw PP, HasCompactSupport u ∧ ∀ z, u z = √(w z * w z + m z * m z + (1 / (n + 1)) ^ 2) - 1 / (n + 1) := by
    have c : HasCompactSupport fun z => √(w z * w z + m z * m z + (1 / (n + 1)) ^ 2) - 1 / (n + 1) :=
      ((hw.mul_left (f := w)).add ((hw.comp_homeomorph r.toHomeomorph).mul_left (f := m))).comp_left
        (g := fun t : ℝ => √(t + (1 / (n + 1)) ^ 2) - 1 / (n + 1)) (by rw [zero_add, sqrt_sq (by positivity), sub_self])
    exact ⟨c.toSchwartzMap ((((((w.smooth ⊤).mul (w.smooth ⊤)).add ((m.smooth ⊤).mul (m.smooth ⊤))).add contDiff_const).sqrt
      fun z => by simp only [← sq]; positivity).sub contDiff_const), c, fun _ => rfl⟩
  choose u hc hu using ex
  --> u : ℕ → Sw PP;  hc : ∀ (n : ℕ), HasCompactSupport ⇑(u n)
  --> hu : ∀ (n : ℕ) (z : PP), (u n) z = √(w z * w z + m z * m z + (1 / (↑n + 1)) ^ 2) - 1 / (↑n + 1)
  have lim {W : PP → ℝ} (hW : Wt W) (e : ∀ z : PP, W (rf k z.1, rf k z.2) = W z) :
      Tendsto (fun n => wip hW (u n) (u n)) atTop (𝓝 (wip hW w w + wip hW w w)) := by
    have i : HasI (fun z => W z * (w z * w z + m z * m z)) _ := ((wI hW w w).add ((wI hW w w).rf2 k)).congr fun z => by
      --> z : PP
      --> ⊢ W z * (w z * w z) + W ((rf k) z.1, (rf k) z.2) * (w ((rf k) z.1, (rf k) z.2) * w ((rf k) z.1, (rf k) z.2)) = W z * (w z * w z + m z * m z)
      rw [e, hm, mul_add]
    --> i : HasI (fun z => W z * (w z * w z + m z * m z)) (((wip hW) w) w + ((wip hW) w) w)
    have p (z) : 0 ≤ w z * w z + m z * m z := add_nonneg (mul_self_nonneg _) (mul_self_nonneg _)
    rw [← i.2]; simp only [← (wI hW _ _).2]
    --> ⊢ Tendsto (fun n => ∫ (x : PP), W x * ((u n) x * (u n) x)) atTop (𝓝 (∫ (x : PP), W x * (w x * w x + m x * m x)))
    refine tendsto_integral_of_dominated_convergence _ (fun n => (hW _ _).1) i.1.norm (fun n => .of_forall fun z => ?_)
      (.of_forall fun z => ?_)
    --> n : ℕ;  z : PP  ⊢ ‖W z * ((u n) z * (u n) z)‖ ≤ ‖W z * (w z * w z + m z * m z)‖
    · have e0 : (0 : ℝ) ≤ 1 / (n + 1) := by positivity
      have := p z
      --> this : 0 ≤ w z * w z + m z * m z
      rw [norm_mul, norm_mul (W z), norm_of_nonneg (mul_self_nonneg _), norm_of_nonneg this, hu]
      --> ⊢ ‖W z‖ * ((√(w z * w z + m z * m z + (1 / (↑n + 1)) ^ 2) - 1 / (↑n + 1)) * (√(w z * w z + m z * m z + (1 / (↑n + 1)) ^ 2) - 1 / (↑n + 1))) ≤ ‖W z‖ * (w z * w z + m z * m z)
      generalize w z * w z + m z * m z = t, (1 / (n + 1) : ℝ) = ε at *
      --> t ε : ℝ;  e0 : 0 ≤ ε;  this : 0 ≤ t  ⊢ ‖W z‖ * ((√(t + ε ^ 2) - ε) * (√(t + ε ^ 2) - ε)) ≤ ‖W z‖ * t
      refine mul_le_mul_of_nonneg_left ?_ (norm_nonneg _)
      --> ⊢ (√(t + ε ^ 2) - ε) * (√(t + ε ^ 2) - ε) ≤ t
      linarith [sq_sqrt (add_nonneg this (sq_nonneg ε)), mul_le_mul_of_nonneg_left (le_sqrt_of_sq_le (le_add_of_nonneg_left this) : ε ≤ _) e0]
    --> z : PP  ⊢ Tendsto (fun n => W z * ((u n) z * (u n) z)) atTop (𝓝 (W z * (w z * w z + m z * m z)))
    · have t := tendsto_one_div_add_atTop_nhds_zero_nat (𝕜 := ℝ)
      --> t : Tendsto (fun n => 1 / (↑n + 1)) atTop (𝓝 0)
      have t := ((t.pow 2).const_add (w z * w z + m z * m z)).sqrt.sub t
      --> t : Tendsto (fun x => √(w z * w z + m z * m z + (1 / (↑x + 1)) ^ 2) - 1 / (↑x + 1)) atTop (𝓝 (√(w z * w z + m z * m z + 0 ^ 2) - 0))
      have t := (t.mul t).const_mul (W z)
      --> t : Tendsto (fun x => W z * ((… - 1 / (↑x + 1)) * (√(w z * w z + m z * m z + (1 / (↑x + 1)) ^ 2) - 1 / (↑x + 1)))) atTop (𝓝 (W z * (… * (√(w z * w z + m z * m z + 0 ^ 2) - 0))))
      simpa only [← hu, zero_pow two_ne_zero, add_zero, sub_zero, mul_self_sqrt (p z)] using t
  have der (n) (v : PP) (e : r v = v ∨ r v = -v) : ip (dd v (u n)) (dd v (u n)) ≤ ip (dd v w) (dd v w) + ip (dd v w) (dd v w) := by
    refine (iI _ _).le ((iI _ _).add ((iI _ _).rf2 k)) fun z => ?_
    --> z : PP
    --> ⊢ (dd v (u n)) z * (dd v (u n)) z ≤ (dd v w) z * (dd v w) z + (dd v w) ((rf k) z.1, (rf k) z.2) * (dd v w) ((rf k) z.1, (rf k) z.2)
    have p : 0 < w z * w z + m z * m z + (1 / (n + 1 : ℝ)) ^ 2 := by simp only [← sq]; /-> ⊢ 0 < w z ^ 2 + m z ^ 2 + (1 / (↑n + 1)) ^ 2 -/ positivity
    have d (f : Sw PP) := (f.differentiableAt (x := z)).hasFDerivAt
    --> d : ∀ (f : Sw PP), HasFDerivAt (⇑f) (fderiv ℝ (⇑f) z) z
    have h1 : dd v (u n) z = (w z * dd v w z + m z * dd v m z) / √(w z * w z + m z * m z + (1 / (n + 1 : ℝ)) ^ 2) := by
      have := (((((((d w).mul (d w)).add ((d m).mul (d m))).add_const _).sqrt p.ne').sub_const _).congr_of_eventuallyEq
        (f₁ := u n) (.of_forall (hu n))).fderiv
      --> this : fderiv ℝ (⇑(u n)) z = (1 / (2 * √((⇑w * ⇑w + ⇑m * ⇑m) z + (1 / (↑n + 1)) ^ 2))) • (w z • fderiv ℝ (⇑w) z + w z • fderiv ℝ (⇑w) z + (m z • fderiv ℝ (⇑m) z + m z • fderiv ℝ (⇑m) z))
      simp only [dd_apply, this]; simp; ring
    have h2 : dd v w (r z) * dd v w (r z) = dd v m z ^ 2 := by
      rw [show dd v m z = dd (r v) w (r z) from congrArg (· z) (lineDerivOp_compCLMOfContinuousLinearEquiv ℝ v r w)]
      --> ⊢ (dd v w) (r z) * (dd v w) (r z) = (dd (r v) w) (r z) ^ 2
      rcases e with e | e <;> simp [e, dd_apply, sq]
    change _ ≤ _ + dd v w (r z) * dd v w (r z)
    --> ⊢ (dd v (u n)) z * (dd v (u n)) z ≤ (dd v w) z * (dd v w) z + (dd v w) (r z) * (dd v w) (r z)
    rw [h1, h2, div_mul_div_comm, mul_self_sqrt p.le, div_le_iff₀ p]
    --> ⊢ (w z * (dd v w) z + m z * (dd v m) z) * (w z * (dd v w) z + m z * (dd v m) z) ≤ ((dd v w) z * (dd v w) z + (dd v m) z ^ 2) * (w z * w z + m z * m z + (1 / (↑n + 1)) ^ 2)
    generalize (1 / (n + 1) : ℝ) = ε
    --> ε : ℝ  ⊢ … ≤ … * (w z * w z + m z * m z + ε ^ 2)
    linarith [sq_nonneg (w z * dd v m z - m z * dd v w z), sq_nonneg (ε * dd v m z), sq_nonneg (ε * dd v w z)]
  have kin (n a) (v : Fin 3 → PP) (e : ∀ j, r (v j) = v j ∨ r (v j) = -v j) : KL γ a v (u n) ≤ KL γ a v w + KL γ a v w := by
    simp only [KL, ← Finset.sum_add_distrib, ← mul_add]
    --> ⊢ ∑ k, ms γ a k / (4 * π) * (ip (dd (v k) (u n))) (dd (v k) (u n)) ≤ ∑ x, ms γ a x / (4 * π) * ((ip (dd (v x) w)) (dd (v x) w) + (ip (dd (v x) w)) (dd (v x) w))
    exact Finset.sum_le_sum fun j _ => mul_le_mul_of_nonneg_left (der n _ (e j)) (by unfold ms; /-> j : Fin 3;  x✝ : j ∈ Finset.univ  ⊢ 0 ≤ (if j = a then γ else 1) / (4 * π) -/ positivity)
  have e (j) : rf k (e3 j) = e3 j ∨ rf k (e3 j) = -e3 j := by
    by_cases h : j = k
    --> h : j = k
    · right; ext d; simp [rf_apply, e3]; /-> d : Fin 3  ⊢ ¬d = k → (if d = j then 1 else 0) = -if d = j then 1 else 0 -/ grind
    --> h : ¬j = k
    · left; ext d; simp [rf_apply, e3]; /-> d : Fin 3  ⊢ d = k → (-if d = j then 1 else 0) = if d = j then 1 else 0 -/ grind
  have one (f : Sw PP) : wip wt_one f f = ip f f := (wI _ _ _).same (iI _ _) fun _ => one_mul _
  have := le_of_tendsto' (b := 4 * π * (KL γ 0 v1 w + KL γ 2 v2 w)) ((((lim wt_one fun _ => rfl).const_mul b).add
    (((lim (wt1 L1 v1 l1) (by simp)).add (lim (wt1 L2 v2 l2) (by simp))).const_mul Z)).sub
    (lim (wt1 L3 v1 l3) fun z => by simp only [L3_apply, ← map_sub, (rf k).norm_map])) fun n => by
      --> n : ℕ
      --> ⊢ b * ((wip ⋯) (u n)) (u n) + Z * (((wip ⋯) (u n)) (u n) + ((wip ⋯) (u n)) (u n)) - ((wip ⋯) (u n)) (u n) ≤ 4 * π * (KL γ 0 v1 w + KL γ 2 v2 w)
      have h1 := h (u n) (hc n) (fun x y => by simp only [hu, hm, rf_rf, add_comm (w (x, y) * _)])
        fun j hj x y => by simp only [hu, hm, rf_comm (k := k) j, hj _ _]
      --> h1 : b * (ip (u n)) (u n) ≤ En Z γ (u n)
      have h2 := add_le_add (kin n 0 v1 fun j => by simpa [r, v1] using e j) (kin n 2 v2 fun j => by simpa [r, v2] using e j)
      --> h2 : KL γ 0 v1 (u n) + KL γ 2 v2 (u n) ≤ KL γ 0 v1 w + KL γ 0 v1 w + (KL γ 2 v2 w + KL γ 2 v2 w)
      rw [one]; unfold En C1 C2 C3 at h1
      --> h1 : b * (ip (u n)) (u n) ≤ 2 * π * (KL γ 0 v1 (u n) + KL γ 2 v2 (u n)) + (-Z * (((wip C1._proof_1) (u n)) (u n) + ((wip C2._proof_1) (u n)) (u n)) + ((wip C3._proof_1) (u n)) (u n))
      --> ⊢ b * (ip (u n)) (u n) + … - ((wip ⋯) (u n)) (u n) ≤ 4 * π * (KL γ 0 v1 w + KL γ 2 v2 w)
      linarith [mul_le_mul_of_nonneg_left h2 pi_pos.le]
  --> this : b * (((wip ⋯) w) w + ((wip ⋯) w) w) + Z * (((wip ⋯) w) w + ((wip ⋯) w) w + (((wip ⋯) w) w + ((wip ⋯) w) w)) - (((wip ⋯) w) w + ((wip ⋯) w) w) ≤ 4 * π * (KL γ 0 v1 w + KL γ 2 v2 w)
  rw [one] at this; unfold En C1 C2 C3; /-> this : b * ((ip w) w + (ip w) w) + … - (((wip ⋯) w) w + ((wip ⋯) w) w) ≤ 4 * π * (KL γ 0 v1 w + KL γ 2 v2 w)  ⊢ b * (ip w) w ≤ 2 * π * (KL γ 0 v1 w + KL γ 2 v2 w) + (-Z * (((wip C1._proof_1) w) w + ((wip C2._proof_1) w) w) + ((wip C3._proof_1) w) w) -/ linarith

theorem of_even {Z γ b : ℝ} (g0 : 0 < γ) (h : ∀ u, (∀ k, Ev k u) → b * ip u u ≤ En Z γ u) (w : Sw PP)
    (hw : HasCompactSupport w) : b * ip w w ≤ En Z γ w :=
  symmetrize g0 0 w hw fun w hw e0 _ => symmetrize g0 1 w hw fun w hw e1 k1 => symmetrize g0 2 w hw fun w _ e2 k2 =>
    h w fun k => by fin_cases k; /-> ⊢ Ev ((fun i => i) ⟨0, ⋯⟩) w -/ exacts [k2 _ (k1 _ e0), k2 _ e1, e2]

end DM
end

/-! ## The assertions of numerics.py, by name -/
theorem Facts.f_pos (F : Facts) : (((0 : ℝ) < Numerics.«Z») ∧ (((0 : ℝ) < Numerics.«gam») ∧ (((0 : ℝ) < (Numerics.«alpha»)) ∧ (((0 : ℝ) < (Numerics.«beta»)) ∧ (((0 : ℝ) < (Numerics.«k0»)) ∧ (((0 : ℝ) ≤ (Numerics.«k1»)) ∧ (((0 : ℝ) < (Numerics.«t0»)) ∧ (((0 : ℝ) < (Numerics.«t1»)) ∧ (((0 : ℝ) < (Numerics.«eps0»)) ∧ (((0 : ℝ) < (Numerics.«m2»)) ∧ (((0 : ℝ) < (Numerics.«delta»)) ∧ ((0 : ℝ) < (Numerics.«cc»))))))))))))) :=
  F.1
theorem Facts.f_share (F : Facts) : (((((Numerics.«alpha») + (Numerics.«k0»)) + (Numerics.«k1»)) + ((Numerics.«eps0») * Numerics.«hardy»)) ≤ ((2 : ℝ) * Real.pi)) :=
  F.2.1
theorem Facts.f_gpos (F : Facts) : (∀ «g» : ℕ, «g» < (10 : ℕ) → (∀ «k» : ℕ, «k» < (Numerics.«gn» «g») → (((0 : ℝ) ≤ (Numerics.«gw» «g» «k»)) ∧ ((0 : ℝ) < (Numerics.«ge» «g» «k»))))) :=
  F.2.2.1
theorem Facts.f_ppos (F : Facts) : (((0 : ℝ) < (Numerics.«ps»)) ∧ (∀ «i» : ℕ, «i» < (Numerics.«nphi») → (((Numerics.«ps») < (Numerics.«pa» «i»)) ∧ ((Numerics.«ps») < (Numerics.«pb» «i»))))) :=
  F.2.2.2.1
theorem Facts.f_pnorm (F : Facts) : ((0 : ℝ) < Numerics.«pnorm») :=
  F.2.2.2.2.1
theorem Facts.f_moment (F : Facts) : ((∑ «i» ∈ Finset.range (Numerics.«nphi»), (∑ «j» ∈ Finset.range (Numerics.«nphi»), (((Numerics.«pc» «i») * (Numerics.«pc» «j»)) * (Numerics.«ov1» (((Numerics.«pa» «i») - (Numerics.«ps»)) + (Numerics.«pa» «j»)) (((Numerics.«pb» «i») - (Numerics.«ps»)) + (Numerics.«pb» «j»)))))) ≤ ((1 : ℝ) + ((Real.pi * (Numerics.«ps»)) * (Numerics.«m2»)))) :=
  F.2.2.2.2.2.1
theorem Facts.f_L (F : Facts) : (((Numerics.«Lr» (Numerics.«grid» (5 : ℕ) (0 : ℕ))) ≤ (0 : ℝ)) ∧ (((Numerics.«L0») ≤ (Numerics.«grid» (5 : ℕ) (Numerics.«xn» (5 : ℕ)))) ∧ (∀ «i» : ℕ, «i» < (Numerics.«xn» (5 : ℕ)) → ((Numerics.«Lr» (Numerics.«grid» (5 : ℕ) («i» + (1 : ℕ)))) ≤ (Numerics.«grid» (5 : ℕ) «i»))))) :=
  F.2.2.2.2.2.2.1
theorem Facts.f_Lpos (F : Facts) : ((0 : ℝ) ≤ ((Numerics.«Lr» (Real.sqrt (Numerics.«m2»))) + (Numerics.«delta»))) :=
  F.2.2.2.2.2.2.2.1

-- Left out here: 18 repetitive declarations (f_cross, f_zpos, f_well, …, f_upper).
theorem Facts.f_overlap (F : Facts) : ((0 : ℝ) < Numerics.«overlap») :=
  F.2.2.2.2.2.2.2.2.2.2.2.2.2.2.2.2.2.2.2.2.2.2.2.2.2.2.1

-- Left out here: 7 repetitive declarations (f_lag, f_step, f_Spos, …, f_lower).
noncomputable section
namespace DM
open Real Finset Numerics

set_option hygiene false in
macro "signs" : tactic => `(tactic| obtain ⟨Z0, ga0, al0, be0, k00, k10, t00, t10, ep0, m20, de0, cc0⟩ := F.f_pos)

theorem cover (x : ℕ → ℝ) (n : ℕ) (y : ℝ) : y ≤ x 0 ∨ x n ≤ y ∨ ∃ i < n, x i ≤ y ∧ y ≤ x (i + 1) := by
  induction n with
  | zero => rcases le_total y (x 0) with h | h <;> simp [h]
  | succ n ih =>
    rcases ih with h | h | ⟨i, hi, h⟩
    · exact .inl h
    · exact .inr ((le_total (x (n + 1)) y).imp id fun k => ⟨n, by omega, h, k⟩)
    · exact .inr (.inr ⟨i, by omega, h⟩)
theorem grid_pos (g i) : 0 < grid g i := exp_pos _

variable (F : Facts) {g z : ℕ} {r s : ℝ}
include F
theorem gsum_nonneg (hg : g < 10) (x) : 0 ≤ gsum g x :=
  sum_nonneg fun k hk => mul_nonneg (F.f_gpos g hg k (mem_range.1 hk)).1 (exp_pos _).le
theorem gsum_anti (hg : g < 10) (h : r ≤ s) : gsum g s ≤ gsum g r := sum_le_sum fun k hk => by
  --> ⊢ gw g k * rexp (-(ge g k * s)) ≤ gw g k * rexp (-(ge g k * r))
  obtain ⟨h1, h2⟩ := F.f_gpos g hg k (mem_range.1 hk)
  --> h1 : 0 ≤ gw g k;  h2 : 0 < ge g k
  gcongr
theorem gsum_anti2 (hg : g < 10) (h0 : 0 ≤ r) (h : r ≤ s) : gsum g (π * s ^ 2) ≤ gsum g (π * r ^ 2) :=
  gsum_anti F hg (by gcongr)
theorem Lr_mono (h0 : 0 ≤ r) (h : r ≤ s) : Lr r ≤ Lr s := sub_le_sub_left (gsum_anti2 F (by omega) h0 h) _
theorem Lr_le (h0 : 0 ≤ r) : Lr r ≤ r := by
  obtain ⟨h1, h2, h3⟩ := F.f_L
  --> h1 : Lr (grid 5 0) ≤ 0;  h2 : L0 ≤ grid 5 (xn 5);  h3 : ∀ i < xn 5, Lr (grid 5 (i + 1)) ≤ grid 5 i
  rcases cover (grid 5) (xn 5) r with h | h | ⟨i, hi, h, k⟩
  --> h : r ≤ grid 5 0
  · linarith [Lr_mono F h0 h]
  --> h : grid 5 (xn 5) ≤ r
  · unfold Lr; /-> ⊢ L0 - gsum 5 (π * r ^ 2) ≤ r -/ linarith [gsum_nonneg F (g := 5) (by omega) (π * r ^ 2)]
  --> i : ℕ;  hi : i < xn 5;  h : grid 5 i ≤ r;  k : r ≤ grid 5 (i + 1)
  · linarith [Lr_mono F h0 k, h3 i hi]
theorem U_pos (r) : 0 < U r := by signs; unfold U; /-> Z0 : 0 < Z;  ga0 : 0 < gam;  al0 : 0 < alpha;  be0 : 0 < beta;  k00 : 0 < k0;  k10 : 0 ≤ k1;  t00 : 0 < t0;  t10 : 0 < t1;  ep0 : 0 < eps0;  m20 : 0 < m2;  de0 : 0 < delta;  cc0 : 0 < cc  ⊢ 0 < 1 / (√(r ^ 2 + m2) + delta) -/ positivity
theorem U_anti (h0 : 0 ≤ r) (h : r ≤ s) : U s ≤ U r := by signs; unfold U; /-> Z0 : 0 < Z;  ga0 : 0 < gam;  al0 : 0 < alpha;  be0 : 0 < beta;  k00 : 0 < k0;  k10 : 0 ≤ k1;  t00 : 0 < t0;  t10 : 0 < t1;  ep0 : 0 < eps0;  m20 : 0 < m2;  de0 : 0 < delta;  cc0 : 0 < cc  ⊢ 1 / (√(s ^ 2 + m2) + delta) ≤ 1 / (√(r ^ 2 + m2) + delta) -/ gcongr
theorem well_le (hz : z < 4) (h0 : 0 < r) : Z / r ≤ well z r := by
  signs
  --> Z0 : 0 < Z;  ga0 : 0 < gam;  al0 : 0 < alpha;  be0 : 0 < beta;  k00 : 0 < k0;  k10 : 0 ≤ k1
  --> t00 : 0 < t0;  t10 : 0 < t1;  ep0 : 0 < eps0;  m20 : 0 < m2;  de0 : 0 < delta;  cc0 : 0 < cc
  obtain ⟨h1, h2, h3⟩ := F.f_well z hz
  --> h1 : Z * grid z 0 ≤ eps0;  h2 : Z / grid z (xn z) ≤ cst z
  --> h3 : ∀ i < xn z, Z / grid z i ≤ well z (grid z (i + 1))
  have a1 := gsum_nonneg F (g := z) (by omega) (π * r ^ 2)
  --> a1 : 0 ≤ gsum z (π * r ^ 2)
  have a2 := mul_nonneg (scr z).cast_nonneg (U_pos F r).le
  --> a2 : 0 ≤ ↑(scr z) * U r
  have a3 : 0 ≤ eps0 / r ^ 2 := by positivity
  have a4 := (F.f_zpos z hz).2.1
  --> a4 : 0 < cst z
  rcases cover (grid z) (xn z) r with h | h | ⟨i, hi, h, k⟩
  --> h : r ≤ grid z 0
  · have : Z / r ≤ eps0 / r ^ 2 := by field_simp; /-> ⊢ Z * r ≤ eps0 -/ nlinarith
    unfold well; /-> ⊢ Z / r ≤ gsum z (π * r ^ 2) + ↑(scr z) * U r + eps0 / r ^ 2 + cst z -/ linarith
  --> h : grid z (xn z) ≤ r
  · have := div_le_div_of_nonneg_left Z0.le (grid_pos _ _) h
    --> this : Z / r ≤ Z / grid z (xn z)
    unfold well; linarith
  --> i : ℕ;  hi : i < xn z;  h : grid z i ≤ r;  k : r ≤ grid z (i + 1)
  · refine (div_le_div_of_nonneg_left Z0.le (grid_pos _ _) h).trans ((h3 i hi).trans ?_)
    --> ⊢ well z (grid z (i + 1)) ≤ well z r
    have := gsum_anti2 F (g := z) (by omega) h0.le k
    --> this : gsum z (π * grid z (i + 1) ^ 2) ≤ gsum z (π * r ^ 2)
    have := U_anti F h0.le k
    --> this : U (grid z (i + 1)) ≤ U r
    unfold well; /-> ⊢ gsum z (π * grid z (i + 1) ^ 2) + ↑(scr z) * U (grid z (i + 1)) + eps0 / grid z (i + 1) ^ 2 + cst z ≤ gsum z (π * r ^ 2) + ↑(scr z) * U r + eps0 / r ^ 2 + cst z -/ gcongr
theorem kin_mono (h : r ≤ s) : kin r ≤ kin s := by signs; unfold kin; /-> Z0 : 0 < Z;  ga0 : 0 < gam;  al0 : 0 < alpha;  be0 : 0 < beta;  k00 : 0 < k0;  k10 : 0 ≤ k1;  t00 : 0 < t0;  t10 : 0 < t1;  ep0 : 0 < eps0;  m20 : 0 < m2;  de0 : 0 < delta;  cc0 : 0 < cc  ⊢ k0 * ((1 - rexp (-(t0 * r))) / t0) + k1 * ((1 - rexp (-(t1 * r))) / t1) ≤ k0 * ((1 - rexp (-(t0 * s))) / t0) + k1 * ((1 - rexp (-(t1 * s))) / t1) -/ gcongr
theorem kin_nonneg (h : 0 ≤ s) : 0 ≤ kin s := le_trans (by simp [kin]) (kin_mono F h)
theorem res_le (hz : z < 4) (h0 : 0 ≤ s) : 1 ≤ (kin s + kap z) * res z s := by
  obtain ⟨h1, h2, h3⟩ := F.f_res z hz
  --> h1 : 1 ≤ (kin 0 + kap z) * res z (grid (z + 6) 0)
  --> h2 : 1 ≤ (kin (grid (z + 6) (xn (z + 6))) + kap z) * epsA z
  --> h3 : ∀ i < xn (z + 6), 1 ≤ (kin (grid (z + 6) i) + kap z) * res z (grid (z + 6) (i + 1))
  obtain ⟨p1, -, -, -, p2⟩ := F.f_zpos z hz
  --> p1 : 0 < kap z;  p2 : 0 < epsA z
  have p3 : 0 ≤ kin s + kap z := add_nonneg (kin_nonneg F h0) p1.le
  have key {a b} (ha : a ≤ s) (hb : s ≤ b) : (kin a + kap z) * res z b ≤ (kin s + kap z) * res z s := by
    have := kin_mono F ha
    --> this : kin a ≤ kin s
    have := gsum_anti F (g := z + 6) (by omega) hb
    --> this : gsum (z + 6) b ≤ gsum (z + 6) s
    have := gsum_nonneg F (g := z + 6) (by omega) b
    --> this : 0 ≤ gsum (z + 6) b
    unfold res; /-> ⊢ (kin a + kap z) * (gsum (z + 6) b ^ 2 + epsA z) ≤ (kin s + kap z) * (gsum (z + 6) s ^ 2 + epsA z) -/ gcongr
  rcases cover (grid (z + 6)) (xn (z + 6)) s with h | h | ⟨i, hi, h, k⟩
  --> h : s ≤ grid (z + 6) 0
  · exact h1.trans (key h0 h)
  --> h : grid (z + 6) (xn (z + 6)) ≤ s
  · exact h2.trans (mul_le_mul (by linarith [kin_mono F h]) (le_add_of_nonneg_left (sq_nonneg _)) p2.le p3)
  --> i : ℕ;  hi : i < xn (z + 6);  h : grid (z + 6) i ≤ s;  k : s ≤ grid (z + 6) (i + 1)
  · exact (h3 i hi).trans (key h k)
theorem gap_aux (h0 : 0 ≤ s) : 0 ≤ 1 - 4 / (4 + t1 * s) := by
  signs; rw [sub_nonneg, div_le_one (by positivity)]; /-> Z0 : 0 < Z;  ga0 : 0 < gam;  al0 : 0 < alpha;  be0 : 0 < beta;  k00 : 0 < k0;  k10 : 0 ≤ k1;  t00 : 0 < t0;  t10 : 0 < t1;  ep0 : 0 < eps0;  m20 : 0 < m2;  de0 : 0 < delta;  cc0 : 0 < cc  ⊢ 4 ≤ 4 + t1 * s -/ nlinarith
theorem gap_ge (h0 : 0 ≤ s) : Numerics.beta + alpha * s ≤ gap s := by
  signs; /-> Z0 : 0 < Z;  ga0 : 0 < gam;  al0 : 0 < alpha;  be0 : 0 < beta;  k00 : 0 < k0;  k10 : 0 ≤ k1;  t00 : 0 < t0;  t10 : 0 < t1;  ep0 : 0 < eps0;  m20 : 0 < m2;  de0 : 0 < delta;  cc0 : 0 < cc -/ exact le_add_of_nonneg_right (mul_nonneg k10 (mul_nonneg h0 (gap_aux F h0)))
theorem gap_nonneg (h0 : 0 ≤ s) : 0 ≤ gap s := by signs; exact le_trans (by positivity) (gap_ge F h0)
theorem green_nonneg (s) : 0 ≤ green s :=
  sum_nonneg fun j hj => mul_nonneg (F.f_hpos.2.2 j (mem_range.1 hj)).1 (sq_nonneg _)
theorem green_le (h0 : 0 ≤ s) : 1 ≤ gap s * green s := by
  signs
  --> Z0 : 0 < Z;  ga0 : 0 < gam;  al0 : 0 < alpha;  be0 : 0 < beta;  k00 : 0 < k0;  k10 : 0 ≤ k1
  --> t00 : 0 < t0;  t10 : 0 < t1;  ep0 : 0 < eps0;  m20 : 0 < m2;  de0 : 0 < delta;  cc0 : 0 < cc
  obtain ⟨h1, h2, h3⟩ := F.f_green
  --> h1 : 1 ≤ gap 0 * green (grid 4 0);  h2 : 1 ≤ gap (grid 4 (xn 4)) * hv 0
  --> h3 : ∀ i < xn 4, 1 ≤ gap (grid 4 i) * green (grid 4 (i + 1))
  obtain ⟨p1, p2, p3⟩ := F.f_hpos
  --> p1 : 0 < nt;  p2 : hT 0 = 0;  p3 : ∀ j < nt, 0 ≤ hv j ∧ 0 ≤ hT j
  have mono {a} (a0 : 0 ≤ a) (ha : a ≤ s) : gap a ≤ gap s := by
    have := gap_aux F a0
    --> this : 0 ≤ 1 - 4 / (4 + t1 * a)
    unfold gap; /-> ⊢ beta + alpha * a + k1 * (a * (1 - 4 / (4 + t1 * a))) ≤ beta + alpha * s + k1 * (s * (1 - 4 / (4 + t1 * s))) -/ gcongr
  have key {a b} (a0 : 0 ≤ a) (ha : a ≤ s) (hb : s ≤ b) : gap a * green b ≤ gap s * green s := by
    refine mul_le_mul (mono a0 ha) (sum_le_sum fun j hj => ?_) (green_nonneg F _) (gap_nonneg F h0)
    --> j : ℕ;  hj : j ∈ range nt  ⊢ hv j * rexp (-(hT j * b)) ^ 2 ≤ hv j * rexp (-(hT j * s)) ^ 2
    obtain ⟨_, _⟩ := p3 j (mem_range.1 hj)
    --> left✝ : 0 ≤ hv j;  right✝ : 0 ≤ hT j
    gcongr
  rcases cover (grid 4) (xn 4) s with h | h | ⟨i, hi, h, k⟩
  --> h : s ≤ grid 4 0
  · exact h1.trans (key le_rfl h0 h)
  --> h : grid 4 (xn 4) ≤ s
  · refine h2.trans (mul_le_mul (mono (grid_pos _ _).le h) ?_ (p3 0 p1).1 (gap_nonneg F h0))
    --> ⊢ hv 0 ≤ green s
    exact le_trans (by simp [p2]) (single_le_sum (f := fun j => hv j * exp (-(hT j * s)) ^ 2)
      (fun j hj => mul_nonneg (p3 j (mem_range.1 hj)).1 (sq_nonneg _)) (mem_range.2 p1))
  --> i : ℕ;  hi : i < xn 4;  h : grid 4 i ≤ s;  k : s ≤ grid 4 (i + 1)
  · exact (h3 i hi).trans (key (grid_pos _ _).le h k)

omit F in
theorem exp_taylor {y : ℝ} (h : 0 ≤ y) : |exp (-y) - (1 - y + y ^ 2 / 2)| ≤ y ^ 3 := by
  rcases le_total y 1 with k | k
  --> k : y ≤ 1
  · have := abs_le.1 (exp_bound (x := -y) (by rwa [abs_neg, abs_of_nonneg h]) (n := 3) (by norm_num))
    --> this : -(|(-y)| ^ 3 * (↑(Nat.succ 3) / (↑(Nat.factorial 3) * ↑3))) ≤ rexp (-y) - ∑ m ∈ range 3, (-y) ^ m / ↑m.factorial ∧ rexp (-y) - ∑ m ∈ range 3, (-y) ^ m / ↑m.factorial ≤ |(-y)| ^ 3 * (↑(Nat.succ 3) / (↑(Nat.factorial 3) * ↑3))
    simp only [sum_range_succ, sum_range_zero, abs_neg, abs_of_nonneg h, Nat.factorial] at this
    --> this : -(y ^ 3 * (↑(Nat.succ 3) / (↑(Nat.succ 2 * (Nat.succ 1 * (Nat.succ 0 * 1))) * ↑3))) ≤ rexp (-y) - (0 + (-y) ^ 0 / ↑1 + (-y) ^ 1 / ↑(Nat.succ 0 * 1) + (-y) ^ 2 / ↑(Nat.succ 1 * (Nat.succ 0 * 1))) ∧ rexp (-y) - (0 + (-y) ^ 0 / ↑1 + (-y) ^ 1 / ↑(Nat.succ 0 * 1) + (-y) ^ 2 / ↑(Nat.succ 1 * (Nat.succ 0 * 1))) ≤ y ^ 3 * (↑(Nat.succ 3) / (↑(Nat.succ 2 * (Nat.succ 1 * (Nat.succ 0 * 1))) * ↑3))
    push_cast at this
    --> this : -(y ^ 3 * (4 / (6 * 3))) ≤ rexp (-y) - (0 + (-y) ^ 0 / 1 + (-y) ^ 1 / 1 + (-y) ^ 2 / 2) ∧ rexp (-y) - (0 + (-y) ^ 0 / 1 + (-y) ^ 1 / 1 + (-y) ^ 2 / 2) ≤ y ^ 3 * (4 / (6 * 3))
    rw [abs_le]; /-> ⊢ -y ^ 3 ≤ rexp (-y) - (1 - y + y ^ 2 / 2) ∧ rexp (-y) - (1 - y + y ^ 2 / 2) ≤ y ^ 3 -/ constructor <;> linarith [this.1, this.2, pow_nonneg h 3]
  --> k : 1 ≤ y
  · have := exp_le_one_iff.2 (neg_nonpos.2 h)
    --> this : rexp (-y) ≤ 1
    have a := mul_le_mul_of_nonneg_left k h
    --> a : y * 1 ≤ y * y
    have b := mul_le_mul_of_nonneg_left k (sq_nonneg y)
    --> b : y ^ 2 * 1 ≤ y ^ 2 * y
    rw [abs_le]; constructor <;> linarith [exp_pos (-y)]
theorem taylor_V (a : ℝ) {h : ℝ} (h0 : 0 ≤ h) :
    |gsum 4 (π * (a ^ 2 + h)) - (vmom 0 a - h * vmom 1 a + h ^ 2 / 2 * vmom 2 a)| ≤ h ^ 3 * vmom 3 a := by
  simp only [gsum, vmom, K, mul_sum, ← sum_sub_distrib, ← sum_add_distrib]
  --> ⊢ |∑ x ∈ range (gn 4), (gw 4 x * rexp (-(ge 4 x * (π * (a ^ 2 + h)))) - (gw 4 x * (ge 4 x * π) ^ 0 * rexp (-(ge 4 x * (π * a ^ 2))) - h * (gw 4 x * (ge 4 x * π) ^ 1 * rexp (-(ge 4 x * (π * a ^ 2)))) + h ^ 2 / 2 * (gw 4 x * (ge 4 x * π) ^ 2 * rexp (-(ge 4 x * (π * a ^ 2))))))| ≤ ∑ i ∈ range (gn 4), h ^ 3 * (gw 4 i * (ge 4 i * π) ^ 3 * rexp (-(ge 4 i * (π * a ^ 2))))
  refine (abs_sum_le_sum_abs _ _).trans (sum_le_sum fun k hk => ?_)
  --> k : ℕ;  hk : k ∈ range (gn 4)
  --> ⊢ |gw 4 k * rexp (-(ge 4 k * (π * (a ^ 2 + h)))) - (gw 4 k * (ge 4 k * π) ^ 0 * rexp (-(ge 4 k * (π * a ^ 2))) - h * (gw 4 k * (ge 4 k * π) ^ 1 * rexp (-(ge 4 k * (π * a ^ 2)))) + h ^ 2 / 2 * (gw 4 k * (ge 4 k * π) ^ 2 * rexp (-(ge 4 k * (π * a ^ 2)))))| ≤ h ^ 3 * (gw 4 k * (ge 4 k * π) ^ 3 * rexp (-(ge 4 k * (π * a ^ 2))))
  obtain ⟨h1, h2⟩ := F.f_gpos 4 (by omega) k (mem_range.1 hk)
  --> h1 : 0 ≤ gw 4 k;  h2 : 0 < ge 4 k
  have t := abs_le.1 (exp_taylor (y := ge 4 k * (π * h)) (by positivity))
  --> t : -(ge 4 k * (π * h)) ^ 3 ≤ rexp (-(ge 4 k * (π * h))) - (1 - ge 4 k * (π * h) + (ge 4 k * (π * h)) ^ 2 / 2) ∧ rexp (-(ge 4 k * (π * h))) - (1 - ge 4 k * (π * h) + (ge 4 k * (π * h)) ^ 2 / 2) ≤ (ge 4 k * (π * h)) ^ 3
  have p : 0 ≤ gw 4 k * exp (-(ge 4 k * (π * a ^ 2))) := by positivity
  rw [mul_add, mul_add, neg_add, exp_add, abs_le]
  constructor <;> linarith [mul_le_mul_of_nonneg_left t.1 p, mul_le_mul_of_nonneg_left t.2 p]
omit F in
theorem taylor_inv {a : ℝ} (a0 : 0 < a) (h : a ≤ r) :
    |1 / a - (r ^ 2 - a ^ 2) * (1 / (2 * a ^ 3)) + (r ^ 2 - a ^ 2) ^ 2 * (3 / (8 * a ^ 5)) - 1 / r| ≤ (r ^ 2 - a ^ 2) ^ 3 * (1 / a ^ 7) := by
  obtain ⟨s, s0, rfl⟩ : ∃ s, 0 ≤ s ∧ r = a + s := ⟨r - a, by linarith, by ring⟩
  --> ⊢ |1 / a - ((a + s) ^ 2 - a ^ 2) * (1 / (2 * a ^ 3)) + ((a + s) ^ 2 - a ^ 2) ^ 2 * (3 / (8 * a ^ 5)) - 1 / (a + s)| ≤ ((a + s) ^ 2 - a ^ 2) ^ 3 * (1 / a ^ 7)
  rw [show 1 / a - ((a + s) ^ 2 - a ^ 2) * (1 / (2 * a ^ 3)) + ((a + s) ^ 2 - a ^ 2) ^ 2 * (3 / (8 * a ^ 5)) - 1 / (a + s) =
    s ^ 3 * ((20 * a ^ 2 + 15 * a * s + 3 * s ^ 2) / (8 * a ^ 5 * (a + s))) by field_simp; ring, abs_of_nonneg (by positivity),
    show ((a + s) ^ 2 - a ^ 2) ^ 3 * (1 / a ^ 7) = s ^ 3 * ((2 * a + s) ^ 3 / a ^ 7) by ring]
  --> ⊢ s ^ 3 * ((20 * a ^ 2 + 15 * a * s + 3 * s ^ 2) / (8 * a ^ 5 * (a + s))) ≤ s ^ 3 * ((2 * a + s) ^ 3 / a ^ 7)
  refine mul_le_mul_of_nonneg_left ?_ (by positivity)
  --> ⊢ (20 * a ^ 2 + 15 * a * s + 3 * s ^ 2) / (8 * a ^ 5 * (a + s)) ≤ (2 * a + s) ^ 3 / a ^ 7
  rw [div_le_div_iff₀ (by positivity) (by positivity), ← sub_nonneg]
  --> ⊢ 0 ≤ (2 * a + s) ^ 3 * (8 * a ^ 5 * (a + s)) - (20 * a ^ 2 + 15 * a * s + 3 * s ^ 2) * a ^ 7
  ring_nf; /-> ⊢ 0 ≤ a ^ 5 * s ^ 4 * 8 + a ^ 6 * s ^ 3 * 56 + a ^ 7 * s ^ 2 * 141 + a ^ 8 * s * 145 + a ^ 9 * 44 -/ positivity
omit F in
theorem verr_eq (a h : ℝ) : verr a h = |1 / a - vmom 0 a| + h * |1 / (2 * a ^ 3) - vmom 1 a| +
    h ^ 2 * |3 / (8 * a ^ 5) - vmom 2 a / 2| + h ^ 3 * |1 / a ^ 7 + vmom 3 a| := rfl
theorem V_close (h0 : 0 < r) : |r⁻¹ - gsum 4 (π * r ^ 2)| ≤ eps1 * (r ^ 2)⁻¹ + eps2 := by
  obtain ⟨e1, e2, h1, h2, h3, h4⟩ := F.f_vends
  --> e1 : 0 < eps1;  e2 : 0 < eps2;  h1 : vgrid 0 ≤ eps1;  h2 : gsum 4 0 ≤ eps1 / vgrid 0 ^ 2
  --> h3 : 1 / vgrid vn ≤ eps2;  h4 : gsum 4 (π * vgrid vn ^ 2) ≤ eps2
  have vp (i) : 0 < vgrid i := exp_pos _
  have a1 := gsum_nonneg F (g := 4) (by omega) (π * r ^ 2)
  --> a1 : 0 ≤ gsum 4 (π * r ^ 2)
  have a2 : 0 ≤ 1 / r := by positivity
  have a3 : 0 ≤ eps1 / r ^ 2 := by positivity
  have a4 {b} (h : r ≤ b) : eps1 / b ^ 2 ≤ eps1 / r ^ 2 := by gcongr
  rw [← one_div r, ← div_eq_mul_inv, abs_le]
  --> ⊢ -(eps1 / r ^ 2 + eps2) ≤ 1 / r - gsum 4 (π * r ^ 2) ∧ 1 / r - gsum 4 (π * r ^ 2) ≤ eps1 / r ^ 2 + eps2
  rcases cover vgrid vn r with h | h | ⟨i, hi, h, k⟩
  --> h : r ≤ vgrid 0
  · have : 1 / r ≤ eps1 / r ^ 2 := by field_simp; /-> ⊢ r ≤ eps1 -/ linarith
    have := gsum_anti F (g := 4) (by omega) (show 0 ≤ π * r ^ 2 by positivity)
    --> this : gsum 4 (π * r ^ 2) ≤ gsum 4 0
    constructor <;> linarith [a4 h]
  --> h : vgrid vn ≤ r
  · have := one_div_le_one_div_of_le (vp _) h
    --> this : 1 / r ≤ 1 / vgrid vn
    have := gsum_anti2 F (g := 4) (by omega) (vp _).le h
    --> this : gsum 4 (π * r ^ 2) ≤ gsum 4 (π * vgrid vn ^ 2)
    constructor <;> linarith
  --> i : ℕ;  hi : i < vn;  h : vgrid i ≤ r;  k : r ≤ vgrid (i + 1)
  · have a0 := vp i
    --> a0 : 0 < vgrid i
    have b3 := F.f_vmid i hi
    --> b3 : verr (vgrid i) (vgrid (i + 1) ^ 2 - vgrid i ^ 2) ≤ eps1 / vgrid (i + 1) ^ 2 + eps2
    have b4 := a4 k
    --> b4 : eps1 / vgrid (i + 1) ^ 2 ≤ eps1 / r ^ 2
    generalize vgrid i = a, vgrid (i + 1) = b at *
    --> a b : ℝ;  h : a ≤ r;  k : r ≤ b;  a0 : 0 < a;  b3 : verr a (b ^ 2 - a ^ 2) ≤ eps1 / b ^ 2 + eps2
    --> b4 : eps1 / b ^ 2 ≤ eps1 / r ^ 2
    have d0 : 0 ≤ r ^ 2 - a ^ 2 := sub_nonneg.2 (by gcongr)
    have b5 : verr a (r ^ 2 - a ^ 2) ≤ verr a (b ^ 2 - a ^ 2) := by rw [verr_eq, verr_eq]; /-> ⊢ |1 / a - vmom 0 a| + (r ^ 2 - a ^ 2) * |1 / (2 * a ^ 3) - vmom 1 a| + (r ^ 2 - a ^ 2) ^ 2 * |3 / (8 * a ^ 5) - vmom 2 a / 2| + (r ^ 2 - a ^ 2) ^ 3 * |1 / a ^ 7 + vmom 3 a| ≤ |1 / a - vmom 0 a| + (b ^ 2 - a ^ 2) * |1 / (2 * a ^ 3) - vmom 1 a| + (b ^ 2 - a ^ 2) ^ 2 * |3 / (8 * a ^ 5) - vmom 2 a / 2| + (b ^ 2 - a ^ 2) ^ 3 * |1 / a ^ 7 + vmom 3 a| -/ gcongr
    have b1 := abs_le.1 (taylor_V F a d0)
    --> b1 : -((r ^ 2 - a ^ 2) ^ 3 * vmom 3 a) ≤ gsum 4 (π * (a ^ 2 + (r ^ 2 - a ^ 2))) - (vmom 0 a - (r ^ 2 - a ^ 2) * vmom 1 a + (r ^ 2 - a ^ 2) ^ 2 / 2 * vmom 2 a) ∧ gsum 4 (π * (a ^ 2 + (r ^ 2 - a ^ 2))) - (vmom 0 a - (r ^ 2 - a ^ 2) * vmom 1 a + (r ^ 2 - a ^ 2) ^ 2 / 2 * vmom 2 a) ≤ (r ^ 2 - a ^ 2) ^ 3 * vmom 3 a
    have b2 := abs_le.1 (taylor_inv a0 h)
    --> b2 : -((r ^ 2 - a ^ 2) ^ 3 * (1 / a ^ 7)) ≤ 1 / a - (r ^ 2 - a ^ 2) * (1 / (2 * a ^ 3)) + (r ^ 2 - a ^ 2) ^ 2 * (3 / (8 * a ^ 5)) - 1 / r ∧ 1 / a - (r ^ 2 - a ^ 2) * (1 / (2 * a ^ 3)) + (r ^ 2 - a ^ 2) ^ 2 * (3 / (8 * a ^ 5)) - 1 / r ≤ (r ^ 2 - a ^ 2) ^ 3 * (1 / a ^ 7)
    rw [add_sub_cancel] at b1
    --> b1 : -((r ^ 2 - a ^ 2) ^ 3 * vmom 3 a) ≤ gsum 4 (π * r ^ 2) - … ∧ gsum 4 (π * r ^ 2) - … ≤ (r ^ 2 - a ^ 2) ^ 3 * vmom 3 a
    generalize r ^ 2 - a ^ 2 = d at *
    --> d : ℝ;  d0 : 0 ≤ d;  b5 : verr a d ≤ verr a (b ^ 2 - a ^ 2)
    --> b1 : -(d ^ 3 * vmom 3 a) ≤ gsum 4 (π * r ^ 2) - (vmom 0 a - d * vmom 1 a + d ^ 2 / 2 * vmom 2 a) ∧ gsum 4 (π * r ^ 2) - (vmom 0 a - d * vmom 1 a + d ^ 2 / 2 * vmom 2 a) ≤ d ^ 3 * vmom 3 a
    --> b2 : -(d ^ 3 * (1 / a ^ 7)) ≤ 1 / a - d * (1 / (2 * a ^ 3)) + d ^ 2 * (3 / (8 * a ^ 5)) - 1 / r ∧ 1 / a - d * (1 / (2 * a ^ 3)) + d ^ 2 * (3 / (8 * a ^ 5)) - 1 / r ≤ d ^ 3 * (1 / a ^ 7)
    have m (n : ℕ) (x : ℝ) : d ^ n * -|x| ≤ d ^ n * x ∧ d ^ n * x ≤ d ^ n * |x| := by
      constructor <;> gcongr
      --> ⊢ -|x| ≤ x
      exacts [neg_abs_le x, le_abs_self x]
    have m0 := m 0 (1 / a - vmom 0 a)
    --> m0 : d ^ 0 * -|1 / a - vmom 0 a| ≤ d ^ 0 * (1 / a - vmom 0 a) ∧ d ^ 0 * (1 / a - vmom 0 a) ≤ d ^ 0 * |1 / a - vmom 0 a|
    have m1 := m 1 (1 / (2 * a ^ 3) - vmom 1 a)
    --> m1 : d ^ 1 * -|1 / (2 * a ^ 3) - vmom 1 a| ≤ d ^ 1 * (1 / (2 * a ^ 3) - vmom 1 a) ∧ d ^ 1 * (1 / (2 * a ^ 3) - vmom 1 a) ≤ d ^ 1 * |1 / (2 * a ^ 3) - vmom 1 a|
    have m2 := m 2 (3 / (8 * a ^ 5) - vmom 2 a / 2)
    --> m2 : d ^ 2 * -|3 / (8 * a ^ 5) - vmom 2 a / 2| ≤ d ^ 2 * (3 / (8 * a ^ 5) - vmom 2 a / 2) ∧ d ^ 2 * (3 / (8 * a ^ 5) - vmom 2 a / 2) ≤ d ^ 2 * |3 / (8 * a ^ 5) - vmom 2 a / 2|
    have m3 := m 3 (1 / a ^ 7 + vmom 3 a)
    --> m3 : d ^ 3 * -|1 / a ^ 7 + vmom 3 a| ≤ d ^ 3 * (1 / a ^ 7 + vmom 3 a) ∧ d ^ 3 * (1 / a ^ 7 + vmom 3 a) ≤ d ^ 3 * |1 / a ^ 7 + vmom 3 a|
    rw [verr_eq] at b5
    --> b5 : |1 / a - vmom 0 a| + d * |1 / (2 * a ^ 3) - vmom 1 a| + d ^ 2 * |3 / (8 * a ^ 5) - vmom 2 a / 2| + d ^ 3 * |1 / a ^ 7 + vmom 3 a| ≤ verr a (b ^ 2 - a ^ 2)
    constructor <;> linarith only [b1.1, b1.2, b2.1, b2.2, b3, b4, b5, m0.1, m0.2, m1.1, m1.2, m2.1, m2.2, m3.2]

end DM
end

/-! ## One electron: a Birman–Schwinger count, sharpened by Temple's inequality -/
noncomputable section
namespace DM
open Real Finset Numerics

variable {v v' : Fin 3} {a b a' b' c : ℝ}
def pr (v v' : Fin 3) (a b a' b' c : ℝ) : Par := fun d => ent (if d = v then b else a) (if d = v' then b' else a') c
theorem dt_ent : dt (ent a b c) = tri a b c := by simp [dt, ent, tri]; /-> ⊢ (a + c) * (b + c) - c * c = a * b + c * (a + b) -/ ring
theorem pr_pos (ha : 0 < a) (hb : 0 < b) (ha' : 0 < a') (hb' : 0 < b') (hc : 0 ≤ c) : Pos (pr v v' a b a' b' c) :=
  fun d _ => ⟨show 0 < ite _ _ _ + c by positivity, by rw [pr, dt_ent, tri]; /-> ⊢ 0 < ((if d = ↑v then b else a) * if d = ↑v' then b' else a') + c * ((if d = ↑v then b else a) + if d = ↑v' then b' else a') -/ positivity⟩
theorem g2_pr (ha : 0 < a) (hb : 0 < b) (ha' : 0 < a') (hb' : 0 < b') (hc : 0 ≤ c) (z : PP) :
    g2 (pr v v' a b a' b' c) z = g1 v a b z.1 * g1 v' a' b' z.2 * exp (-(c * (π * ‖z.1 - z.2‖ ^ 2))) := by
  rw [g2_apply (pr_pos ha hb ha' hb' hc), g1_apply ha hb, g1_apply ha' hb', ← exp_add, ← exp_add, norm_sq3]
  --> ⊢ rexp (-QF (pr v v' a b a' b' c) z) = rexp (-q1 v a b z.1 + -q1 v' a' b' z.2 + -(c * (π * ((z.1 - z.2).ofLp 0 ^ 2 + (z.1 - z.2).ofLp 1 ^ 2 + (z.1 - z.2).ofLp 2 ^ 2))))
  simp only [QF, qf, q1, pr, ent, Fin.val_inj, if_true, one_ne_zero, if_false, OfNat.ofNat_ne_zero, OfNat.ofNat_ne_one]
  --> ⊢ rexp (-(π * ∑ d, (((if d = v then b else a) + c) * z.1.ofLp d ^ 2 + ((if d = v' then b' else a') + c) * z.2.ofLp d ^ 2 + 2 * -c * (z.1.ofLp d * z.2.ofLp d)))) = rexp (-(π * ∑ x, (if x = v then b else a) * z.1.ofLp x ^ 2) + -(π * ∑ x, (if x = v' then b' else a') * z.2.ofLp x ^ 2) + …)
  simp only [Fin.sum_univ_three, PiLp.sub_apply]
  congr 1; ring
def ax (v : Fin 3) (P : Par) : Par := fun d => P (if d = v then 1 else 0)
theorem ax_ent (p q : ℕ → ℝ) : ax v (fun e => ent (p e) (q e) c) = pr v v (p 0) (p 1) (q 0) (q 1) c := by
  funext d; unfold ax pr; /-> d : ℕ  ⊢ (fun e => ent (p e) (q e) c) (if d = ↑v then 1 else 0) = ent (if d = ↑v then p 1 else p 0) (if d = ↑v then q 1 else q 0) c -/ split_ifs <;> rfl
def oth (v : Fin 3) : Fin 3 := if v = 0 then 2 else 0
def axis (v : Fin 3) (z : ℕ) : Fin 3 := if z = 3 then oth v else v
def hterm (z : ℕ) (w : ℝ) (P Q : Par) : ℝ :=
  let e := if z = 3 then 0 else 1
  let o := dt ((P + Q) 0) * if z = 3 then dt ((P + Q) 1) else dt ((P + Q) 0)
  w / √(o * dt ((P + Q) e)) + sgn z * (w / √(o * ((P e 0 + Q e 0) * (P e 1 + Q e 1) - (P e 2 - Q e 2) * (P e 2 - Q e 2))))
theorem hterm_eq (z w P Q) : hterm z w P Q = w * (ov (ax v P + ax v Q) + sgn z * ov (ax v P + flp (axis v z) (ax v Q))) := by
  have key {a b c d : ℝ} (h : a = c) (k : b = d) : w / √a + sgn z * (w / √b) = w * (1 / √c + sgn z * (1 / √d)) := by
    rw [h, k]; /-> ⊢ w / √c + sgn z * (w / √d) = w * (1 / √c + sgn z * (1 / √d)) -/ ring
  apply key <;> by_cases h : z = 3 <;> fin_cases v <;> simp [h, ax, flp, fl, axis, oth, dt, -mul_eq_mul_left_iff, -mul_eq_mul_right_iff] <;> ring
theorem sum_cat {V : Type} [AddCommMonoid V] (m k : ℕ) (f g h : ℕ → V) (h1 : ∀ n < m, h n = f n)
    (h2 : ∀ n, h (m + n) = g n) : ∑ n ∈ range (m + k), h n = ∑ n ∈ range m, f n + ∑ n ∈ range k, g n := by
  rw [sum_range_add, sum_congr rfl fun n hn => h1 n (mem_range.1 hn)]; /-> ⊢ (range m).sum f + ∑ x ∈ range k, h (m + x) = ∑ n ∈ range m, f n + ∑ n ∈ range k, g n -/ simp only [h2]

theorem bs_kernel (W α f : Sw Space) (K : Sw PP) (ev : ∀ p, H3 W (-p) = H3 W p)
    (hK : ∀ z : PP, K z = H3 W (z.1 - z.2) * (α z.1 * α z.2)) :
    ip (mulT W (H3 (mulT α f))) (H3 (mulT α f)) = ip (tens f f) K := by
  rw [← (iI _ _).2]
  --> ⊢ ∫ (x : Space), ((mulT ⇑W) (H3 ((mulT ⇑α) f))) x * (H3 ((mulT ⇑α) f)) x = (ip (tens f f)) K
  obtain ⟨C, hC⟩ : ∃ C, ∀ y, |α y| ≤ C := ⟨_, SchwartzMap.norm_le_seminorm ℝ α⟩
  have C0 := (abs_nonneg _).trans (hC 0)
  --> C0 : 0 ≤ C
  refine compose (k := fun z => W z.1 * (cas (2 * π * b3 z.2 z.1) * α z.2)) (l := fun z => cas (2 * π * b3 z.2 z.1) * α z.2)
    (by unfold cas b3; fun_prop) (by unfold cas b3; fun_prop) ((W.integrable.abs.mul_const (2 * C)).mul_const (2 * C))
    (fun x y z => ?_) f K (fun x => ?_) (fun x => (casI _ x).congr fun y => by simp; ring) fun z => ?_
  --> x y z : Space
  --> ⊢ |W (x, y).1 * (cas (2 * π * b3 (x, y).2 (x, y).1) * α (x, y).2) * (cas (2 * π * b3 (x, z).2 (x, z).1) * α (x, z).2)| ≤ |W x| * (2 * C) * (2 * C)
  · simp only [abs_mul]; /-> ⊢ |W x| * (|cas (2 * π * b3 y x)| * |α y|) * (|cas (2 * π * b3 z x)| * |α z|) ≤ |W x| * (2 * C) * (2 * C) -/ gcongr <;> first | exact cas_le _ | exact hC _
  --> x : Space
  --> ⊢ HasI (fun y => f y * (W (x, y).1 * (cas (2 * π * b3 (x, y).2 (x, y).1) * α (x, y).2))) (((mulT ⇑W) (H3 ((mulT ⇑α) f))) x)
  · rw [mulS_apply]; /-> ⊢ HasI … (W x * (H3 ((mulT ⇑α) f)) x) -/ exact ((casI _ x).mul _).congr fun y => by simp; /-> y : Space  ⊢ W x * (cas (2 * π * b3 y x) * (α y * f y)) = f y * (W x * (cas (2 * π * b3 y x) * α y)) -/ ring
  --> z : PP
  --> ⊢ ∫ (x : Space), W (x, z.1).1 * (cas (2 * π * b3 (x, z.1).2 (x, z.1).1) * α (x, z.1).2) * (cas (2 * π * b3 (x, z.2).2 (x, z.2).1) * α (x, z.2).2) = K z
  · refine (((((casI W (z.1 - z.2)).add (casI W (-(z.1 - z.2)))).add ((casI W (z.1 + z.2)).sub
      (casI W (-(z.1 + z.2))))).mul (α z.1 * α z.2 / 2)).congr fun x => ?_).2.trans (by rw [ev, ev, hK]; /-> ⊢ α z.1 * α z.2 / 2 * ((H3 W) (z.1 - z.2) + (H3 W) (z.1 - z.2) + ((H3 W) (z.1 + z.2) - (H3 W) (z.1 + z.2))) = (H3 W) (z.1 - z.2) * (α z.1 * α z.2) -/ ring)
    --> x : Space
    --> ⊢ α z.1 * α z.2 / 2 * (cas (2 * π * b3 x (z.1 - z.2)) * W x + cas (2 * π * b3 x (-(z.1 - z.2))) * W x + (cas (2 * π * b3 x (z.1 + z.2)) * W x - cas (2 * π * b3 x (-(z.1 + z.2))) * W x)) = …
    simp only [b3_eq, inner_neg_right, inner_add_right, inner_sub_right, mul_neg, mul_add, mul_sub, cas, cos_neg, sin_neg,
      cos_add, sin_add, cos_sub, sin_sub, real_inner_comm x z.1, real_inner_comm x z.2]
    ring
theorem sq_kernel (u K : Sw PP) (f : Sw Space) (hK : ∀ z : PP, ip (sl u z.1) (sl u z.2) = K z) :
    ip (Op u f) (Op u f) = ip (tens f f) K := by
  rw [← (iI _ _).2]
  --> ⊢ ∫ (x : Space), (Op u f) x * (Op u f) x = (ip (tens f f)) K
  obtain ⟨C, hC⟩ : ∃ C, ∀ y, |u y| ≤ C := ⟨_, SchwartzMap.norm_le_seminorm ℝ u⟩
  obtain ⟨B, h, k⟩ := dominated (sw u) 0
  --> B : Space → ℝ;  h : Integrable B volume;  k : ∀ (x y : Space), ‖x‖ ^ 0 * ‖(sw u) (x, y)‖ ≤ B y
  simp only [pow_zero, one_mul, norm_eq_abs, sw_apply] at k
  --> k : ∀ (x y : Space), |u (y, x)| ≤ B y
  exact compose u.continuous u.continuous (h.const_mul C)
    (fun x y z => abs_mul (u _) (u _) ▸ mul_le_mul (hC _) (k _ _) (abs_nonneg _) ((abs_nonneg _).trans (hC 0)))
    f K (OpI u f) (OpI u f) fun z => (iI (sl u z.1) (sl u z.2)).2.trans (hK z)
def cmp (P Q : Par) : Par := fun d => Numerics.comp (P d 0) (P d 1) (P d 2) (Q d 0) (Q d 1) (Q d 2)
theorem cmpI {P Q : Par} (hP : Pos P) (hQ : Pos Q) (h : Pos (cmp P Q)) (z : PP) :
    HasI (fun x => g2 P (x, z.1) * g2 Q (x, z.2)) ((∏ d : Fin 3, 1 / √(P d 0 + Q d 0)) * g2 (cmp P Q) z) := by
  have p (d : Fin 3) : 0 < P d 0 + Q d 0 := add_pos (hP d d.2).1 (hQ d d.2).1
  have := int3 fun d x => exp (-(π * ((P d 0 + Q d 0) * x ^ 2 + 2 * (P d 2 * z.1 d + Q d 2 * z.2 d) * x +
    (P d 1 * z.1 d ^ 2 + Q d 1 * z.2 d ^ 2))))
  --> this : ∫ (x : Space), ∏ d, rexp (-(π * ((P (↑d) 0 + Q (↑d) 0) * x.ofLp d ^ 2 + 2 * (P (↑d) 2 * z.1.ofLp d + Q (↑d) 2 * z.2.ofLp d) * x.ofLp d + (P (↑d) 1 * z.1.ofLp d ^ 2 + Q (↑d) 1 * z.2.ofLp d ^ 2)))) = ∏ d, ∫ (x : ℝ), rexp (-(π * ((P (↑d) 0 + Q (↑d) 0) * x ^ 2 + 2 * (P (↑d) 2 * z.1.ofLp d + Q (↑d) 2 * z.2.ofLp d) * x + (P (↑d) 1 * z.1.ofLp d ^ 2 + Q (↑d) 1 * z.2.ofLp d ^ 2))))
  simp only [gauss1r (p _), prod_mul_distrib, ← exp_sum] at this
  --> this : ∫ (x : Space), rexp (∑ x_1, -(π * ((P (↑x_1) 0 + Q (↑x_1) 0) * x.ofLp x_1 ^ 2 + 2 * (P (↑x_1) 2 * z.1.ofLp x_1 + Q (↑x_1) 2 * z.2.ofLp x_1) * x.ofLp x_1 + (P (↑x_1) 1 * z.1.ofLp x_1 ^ 2 + Q (↑x_1) 1 * z.2.ofLp x_1 ^ 2)))) = (∏ x, 1 / √(P (↑x) 0 + Q (↑x) 0)) * rexp (∑ x, -(π * (P (↑x) 1 * z.1.ofLp x ^ 2 + Q (↑x) 1 * z.2.ofLp x ^ 2 - (P (↑x) 2 * z.1.ofLp x + Q (↑x) 2 * z.2.ofLp x) ^ 2 / (P (↑x) 0 + Q (↑x) 0))))
  refine ⟨(iI (sl (g2 P) z.1) (sl (g2 Q) z.2)).1, Eq.trans ?_ (this.trans ?_)⟩
  --> ⊢ ∫ (x : Space), (g2 P) (x, z.1) * (g2 Q) (x, z.2) = ∫ (x : Space), rexp (∑ x_1, -(π * ((P (↑x_1) 0 + Q (↑x_1) 0) * x.ofLp x_1 ^ 2 + 2 * (P (↑x_1) 2 * z.1.ofLp x_1 + Q (↑x_1) 2 * z.2.ofLp x_1) * x.ofLp x_1 + (P (↑x_1) 1 * z.1.ofLp x_1 ^ 2 + Q (↑x_1) 1 * z.2.ofLp x_1 ^ 2))))
  · congr 1; ext x
    --> x : Space  ⊢ (g2 P) (x, z.1) * (g2 Q) (x, z.2) = …
    simp only [g2_apply hP, g2_apply hQ, ← exp_add, QF, qf, Fin.sum_univ_three]; congr 1; ring
  --> ⊢ (∏ x, 1 / √(P (↑x) 0 + Q (↑x) 0)) * rexp (∑ x, -(π * (P (↑x) 1 * z.1.ofLp x ^ 2 + Q (↑x) 1 * z.2.ofLp x ^ 2 - (P (↑x) 2 * z.1.ofLp x + Q (↑x) 2 * z.2.ofLp x) ^ 2 / (P (↑x) 0 + Q (↑x) 0)))) = (∏ d, 1 / √(P (↑d) 0 + Q (↑d) 0)) * (g2 (cmp P Q)) z
  · rw [g2_apply h, QF, mul_sum, ← sum_neg_distrib]
    --> ⊢ … = (∏ d, 1 / √(P (↑d) 0 + Q (↑d) 0)) * rexp (∑ x, -(π * qf (cmp P Q ↑x) (z.1.ofLp x) (z.2.ofLp x)))
    congr 3; ext d; congr 2
    --> d : Fin 3
    --> ⊢ P (↑d) 1 * z.1.ofLp d ^ 2 + Q (↑d) 1 * z.2.ofLp d ^ 2 - (P (↑d) 2 * z.1.ofLp d + Q (↑d) 2 * z.2.ofLp d) ^ 2 / (P (↑d) 0 + Q (↑d) 0) = qf (cmp P Q ↑d) (z.1.ofLp d) (z.2.ofLp d)
    simp [qf, cmp, Numerics.comp]; /-> ⊢ … = (P (↑d) 1 - P (↑d) 2 * P (↑d) 2 / (P (↑d) 0 + Q (↑d) 0)) * z.1.ofLp d ^ 2 + (Q (↑d) 1 - Q (↑d) 2 * Q (↑d) 2 / (P (↑d) 0 + Q (↑d) 0)) * z.2.ofLp d ^ 2 + -(2 * (P (↑d) 2 * Q (↑d) 2 / (P (↑d) 0 + Q (↑d) 0)) * (z.1.ofLp d * z.2.ofLp d)) -/ ring

def S1 (v : Fin 3) : Space → ℝ := q1 v 1 gam
def Wf (v : Fin 3) (z : ℕ) : Sw Space := ∑ k ∈ range (gn z), gw z k • g1 v (ge z k) (ge z k)
def Af (v : Fin 3) (z : ℕ) : Sw Space := ∑ k ∈ range (gn (z + 6)), gw (z + 6) k • g1 v (ge (z + 6) k * 1) (ge (z + 6) k * gam)
def Ef (v : Fin 3) (z : ℕ) : Sw Space := ∑ i ∈ range (en z), ew z i • g1 v (ep z i 0) (ep z i 1)
def Src (v : Fin 3) (z s : ℕ) : Sw PP := ∑ n ∈ range (srcN z s), srcW z s n • g2 (ax v (srcP z s n))
def FK (v : Fin 3) (z s : ℕ) : Sw PP := ∑ n ∈ range (fn z s), fw z s n • g2 (ax v (FP z s n))
def phi (v : Fin 3) : Sw Space := ∑ i ∈ range nphi, pc i • g1 v (pa i) (pb i)

variable (F : Facts) {z s : ℕ}
include F
theorem S1_nonneg (x) : 0 ≤ S1 v x := by signs; exact le_trans (by positivity) (q1_ge x)
theorem Wf_apply (hz : z < 4) (x) : Wf v z x = gsum z (π * ‖x‖ ^ 2) := by
  rw [Wf, lc_apply]; refine sum_congr rfl fun k hk => ?_
  --> k : ℕ;  hk : k ∈ range (gn z)
  --> ⊢ gw z k * (g1 v (ge z k) (ge z k)) x = gw z k * rexp (-(ge z k * (π * ‖x‖ ^ 2)))
  have := (F.f_gpos z (by omega) k (mem_range.1 hk)).2
  --> this : 0 < ge z k
  rw [g1_apply this this, q1_iso]
theorem Af_apply (hz : z < 4) (x) : Af v z x = gsum (z + 6) (S1 v x) := by
  signs
  --> Z0 : 0 < Z;  ga0 : 0 < gam;  al0 : 0 < alpha;  be0 : 0 < beta;  k00 : 0 < k0;  k10 : 0 ≤ k1
  --> t00 : 0 < t0;  t10 : 0 < t1;  ep0 : 0 < eps0;  m20 : 0 < m2;  de0 : 0 < delta;  cc0 : 0 < cc
  rw [Af, lc_apply]; refine sum_congr rfl fun k hk => ?_
  --> k : ℕ;  hk : k ∈ range (gn (z + 6))
  --> ⊢ gw (z + 6) k * (g1 v (ge (z + 6) k * 1) (ge (z + 6) k * gam)) x = gw (z + 6) k * rexp (-(ge (z + 6) k * S1 v x))
  have := (F.f_gpos (z + 6) (by omega) k (mem_range.1 hk)).2
  --> this : 0 < ge (z + 6) k
  rw [g1_apply (by positivity) (by positivity), q1_mul, S1]
theorem dif_pos (hz : z < 4) (h : s ≤ ns z) {n} (hn : n < srcN z s + fn z s) : Pos (ax v (difP z s n)) :=
  fun d _ => F.f_kpos z hz s (by omega) n hn _ (by split_ifs <;> omega)
omit F in
theorem difP_lt {n} (hn : n < srcN z s) : difP z s n = srcP z s n := by funext e k; /-> e k : ℕ  ⊢ difP z s n e k = srcP z s n e k -/ simp [difP, hn]
omit F in
theorem difP_ge (n) : difP z s (srcN z s + n) = FP z s n := by funext e k; /-> e k : ℕ  ⊢ difP z s (srcN z s + n) e k = FP z s n e k -/ simp [difP]
theorem nrm_dif (hz : z < 4) (h : s ≤ ns z) : 
    nrm ((1 / 2 : ℝ) • (Src v z s - FK v z s + sgn z • R1 (axis v z) (Src v z s - FK v z s))) = hs z s := by
  have e : ∑ n ∈ range (srcN z s + fn z s), difW z s n • g2 (ax v (difP z s n)) = Src v z s - FK v z s := by
    rw [sub_eq_add_neg, FK, ← sum_neg_distrib]
    --> ⊢ … = Src v z s + ∑ x ∈ range (fn z s), -(fw z s x • g2 (ax v (FP z s x)))
    exact sum_cat _ _ _ _ _ (fun n hn => by simp [difP_lt hn, difW, hn]) fun n => by simp [difP_ge, difW]
  let q : Sw PP →ₗ[ℝ] Sw PP →ₗ[ℝ] ℝ := ip + sgn z • ip.compl₂ (R1 (axis v z))
  have hq (f g) : q f g = ip f g + sgn z * ip f (R1 (axis v z) g) := rfl
  have n (u : Sw PP) : nrm ((1 / 2 : ℝ) • (u + sgn z • R1 (axis v z) u)) = √(q u u / 2) := by
    have r : ip (R1 (axis v z) u) (R1 (axis v z) u) = ip u u := (iI _ _).same ((iI u u).rf1 _) fun _ => rfl
    simp only [nrm, hq, map_smul, map_add, LinearMap.smul_apply, LinearMap.add_apply, smul_eq_mul, r, ip_comm (R1 _ u) u]
    --> ⊢ √(1 / 2 * (1 / 2 * ((ip u) u + sgn z * (ip u) ((R1 (axis v z)) u)) + sgn z * (1 / 2 * ((ip u) ((R1 (axis v z)) u) + sgn z * (ip u) u)))) = √(((ip u) u + sgn z * (ip u) ((R1 (axis v z)) u)) / 2)
    congr 1; unfold sgn; /-> ⊢ 1 / 2 * (1 / 2 * ((ip u) u + (if z < 2 then 1 else -1) * (ip u) ((R1 (axis v z)) u)) + (if z < 2 then 1 else -1) * (1 / 2 * ((ip u) ((R1 (axis v z)) u) + (if z < 2 then 1 else -1) * (ip u) u))) = ((ip u) u + (if z < 2 then 1 else -1) * (ip u) ((R1 (axis v z)) u)) / 2 -/ split_ifs <;> ring
  rw [n, ← e, bil_sum q _ _ _ _ _ _ _ fun _ _ _ _ => rfl]
  --> ⊢ √((∑ i ∈ range (srcN z s + fn z s), ∑ j ∈ range (srcN z s + fn z s), difW z s i * difW z s j * (q (g2 (ax v (difP z s i)))) (g2 (ax v (difP z s j)))) / 2) = hs z s
  refine congrArg (fun x => √(x / 2)) (sum_half _ _ _ (fun i j => hterm z (difW z s j) (difP z s i) (difP z s j))
    (fun _ _ => by rw [hq, hq, ip_R1, ip_comm]) fun i hi j hj => ?_)
  --> i : ℕ;  hi : i < srcN z s + fn z s;  j : ℕ;  hj : j < srcN z s + fn z s
  --> ⊢ hterm z (difW z s j) (difP z s i) (difP z s j) = difW z s j * …
  have p := dif_pos (v := v) F hz h hi
  --> p : Pos (ax v (difP z s i))
  have p' := dif_pos (v := v) F hz h hj
  --> p' : Pos (ax v (difP z s j))
  rw [hq, R1_g2 p', ip_g2 p p', ip_g2 p p'.flp, hterm_eq (v := v)]
theorem Src_succ (hz : z < 4) (h : s < ns z) (f : Sw Space) :
    ip (Op (FK v z s) f) (Op (FK v z s) f) = ip (tens f f) (Src v z (s + 1)) := by
  refine sq_kernel _ _ _ fun y => ?_
  --> y : PP  ⊢ (ip (sl (FK v z s) y.1)) (sl (FK v z s) y.2) = (Src v z (s + 1)) y
  rw [Src, lc_apply]
  --> ⊢ … = ∑ i ∈ range (srcN z (s + 1)), srcW z (s + 1) i * (g2 (ax v (srcP z (s + 1) i))) y
  let G (x i j) := fw z s i * g2 (ax v (FP z s i)) (x, y.1) * (fw z s j * g2 (ax v (FP z s j)) (x, y.2))
  refine (iI _ _).same (HasI.sum (range (fn z s * fn z s)) (F := fun n x => G x (n / fn z s) (n % fn z s)) fun n hn => ?_)
    fun x => by rw [sum_flat _ _ (G x), sl_apply, sl_apply, FK, lc_apply, lc_apply, sum_mul_sum]
  --> n : ℕ;  hn : n ∈ range (fn z s * fn z s)
  --> ⊢ HasI (fun x => G x (n / fn z s) (n % fn z s)) (srcW z (s + 1) n * (g2 (ax v (srcP z (s + 1) n))) y)
  have hn := mem_range.1 hn
  --> hn : n < fn z s * fn z s
  have p {i} (hi : i < fn z s) : Pos (ax v (FP z s i)) := difP_ge i ▸ dif_pos F hz h.le (by omega)
  have p0 {i} (hi : i < fn z s) : 0 < FP z s i 0 0 := difP_ge i ▸ (F.f_kpos z hz s (by omega) _ (by omega) 0 (by omega)).1
  have hi := Nat.div_lt_of_lt_mul hn
  --> hi : n / fn z s < fn z s
  have hj := Nat.mod_lt n (Nat.zero_lt_of_lt hi)
  --> hj : n % fn z s < fn z s
  have hn' : n < srcN z (s + 1) := hn
  have q : Pos (ax v (srcP z (s + 1) n)) := difP_lt hn' ▸ dif_pos (s := s + 1) F hz h (by omega)
  convert (cmpI (p hi) (p hj) q y).mul (fw z s (n / fn z s) * fw z s (n % fn z s)) using 1
  --> ⊢ … = fun x => fw z s (n / fn z s) * fw z s (n % fn z s) * ((g2 (ax v (FP z s (n / fn z s)))) (x, y.1) * (g2 (ax v (FP z s (n % fn z s)))) (x, y.2))
  · funext x; simp only [G]; /-> x : Space  ⊢ fw z s (n / fn z s) * … * (fw z s (n % fn z s) * …) = fw z s (n / fn z s) * fw z s (n % fn z s) * ((g2 (ax v (FP z s (n / fn z s)))) (x, y.1) * (g2 (ax v (FP z s (n % fn z s)))) (x, y.2)) -/ ring
  --> ⊢ srcW z (s + 1) n * (g2 (ax v (srcP z (s + 1) n))) y = fw z s (n / fn z s) * fw z s (n % fn z s) * ((∏ d, 1 / √(ax v (FP z s (n / fn z s)) (↑d) 0 + ax v (FP z s (n % fn z s)) (↑d) 0)) * (g2 (cmp (ax v (FP z s (n / fn z s))) (ax v (FP z s (n % fn z s))))) y)
  · rw [← mul_assoc]
    --> ⊢ … = (… * ∏ d, …) * …
    refine congrArg (_ * · * _) ((prod_o1 (v := v) (add_pos (p0 hi) (p0 hj))).symm.trans (prod_congr rfl fun d _ => ?_))
    --> d : Fin 3;  x✝ : d ∈ univ
    --> ⊢ 1 / √(if d = v then FP z (s + 1 - 1) (n / fn z (s + 1 - 1)) 1 0 + FP z (s + 1 - 1) (n % fn z (s + 1 - 1)) 1 0 else FP z s (n / fn z s) 0 0 + FP z s (n % fn z s) 0 0) = …
    simp only [ax, Fin.val_inj]; /-> ⊢ … = 1 / √(FP z s (n / fn z s) (if d = v then 1 else 0) 0 + FP z s (n % fn z s) (if d = v then 1 else 0) 0) -/ split_ifs <;> rfl
theorem H_Wf (hz : z < 4) (p) : H3 (Wf v z) p =
    ∑ k ∈ range (gn z), gw z k * ov1 (ge z k) (ge z k) * exp (-(1 / ge z k * (π * ‖p‖ ^ 2))) := by
  simp only [Wf, map_sum, map_smul]
  --> ⊢ (∑ x ∈ range (gn z), gw z x • H3 (g1 v (ge z x) (ge z x))) p = …
  rw [lc_apply]; refine sum_congr rfl fun k hk => ?_
  --> k : ℕ;  hk : k ∈ range (gn z)  ⊢ gw z k * (H3 (g1 v (ge z k) (ge z k))) p = …
  have := (F.f_gpos z (by omega) k (mem_range.1 hk)).2
  --> this : 0 < ge z k
  rw [H_g1 this this, ← q1_iso (v := v), ← g1_apply (by positivity) (by positivity), mul_assoc]; /-> ⊢ gw z k * (o1 (ge z k) (ge z k) • g1 v (1 / ge z k) (1 / ge z k)) p = gw z k * (ov1 (ge z k) (ge z k) * (g1 v (1 / ge z k) (1 / ge z k)) p) -/ rfl
theorem Src_zero (hz : z < 4) (y : PP) :
    Src v z 0 y = H3 (Wf v z) (y.1 - y.2) * (Af v z y.1 * Af v z y.2) + -(Ef v z y.1 * Ef v z y.2) := by
  signs
  --> Z0 : 0 < Z;  ga0 : 0 < gam;  al0 : 0 < alpha;  be0 : 0 < beta;  k00 : 0 < k0;  k10 : 0 ≤ k1
  --> t00 : 0 < t0;  t10 : 0 < t1;  ep0 : 0 < eps0;  m20 : 0 < m2;  de0 : 0 < delta;  cc0 : 0 < cc
  let G (h i j) := bsW z h i j * g2 (ax v (bsP z h i j)) y
  let E (i j) := -(ew z i * ew z j) * g2 (ax v fun e => ent (ep z i e) (ep z j e) 0) y
  rw [Src, lc_apply]
  --> ⊢ ∑ i ∈ range (srcN z 0), srcW z 0 i * (g2 (ax v (srcP z 0 i))) y = …
  refine (sum_cat (nbs z) (en z * en z) (fun n => G (n / na2 z) (n % na2 z / gn (z + 6)) (n % na2 z % gn (z + 6)))
    (fun n => E (n / en z) (n % en z)) _ (fun n hn => by unfold srcP srcW; /-> n : ℕ;  hn : n < nbs z  ⊢ (long) -/ simp only [if_true, hn, G])
    fun n => by unfold srcP srcW; simp [E]).trans ?_
  --> ⊢ ∑ n ∈ range (nbs z), G (n / na2 z) (n % na2 z / gn (z + 6)) (n % na2 z % gn (z + 6)) + ∑ n ∈ range (en z * en z), E (n / en z) (n % en z) = …
  congr 1
  --> ⊢ ∑ n ∈ range (nbs z), G (n / na2 z) (n % na2 z / gn (z + 6)) (n % na2 z % gn (z + 6)) = (H3 (Wf v z)) (y.1 - y.2) * ((Af v z) y.1 * (Af v z) y.2)
  · rw [nbs, sum_flat _ _ fun h n => G h (n / gn (z + 6)) (n % gn (z + 6)), H_Wf F hz, sum_mul]
    --> ⊢ ∑ i ∈ range (gn z), ∑ j ∈ range (na2 z), G i (j / gn (z + 6)) (j % gn (z + 6)) = ∑ i ∈ range (gn z), gw z i * ov1 (ge z i) (ge z i) * rexp (-(1 / ge z i * (π * ‖y.1 - y.2‖ ^ 2))) * ((Af v z) y.1 * (Af v z) y.2)
    refine sum_congr rfl fun h hh => ?_
    --> h : ℕ;  hh : h ∈ range (gn z)
    --> ⊢ ∑ j ∈ range (na2 z), G h (j / gn (z + 6)) (j % gn (z + 6)) = gw z h * ov1 (ge z h) (ge z h) * rexp (-(1 / ge z h * (π * ‖y.1 - y.2‖ ^ 2))) * ((Af v z) y.1 * (Af v z) y.2)
    rw [na2, sum_flat _ _ (G h), Af, lc_apply, lc_apply, sum_mul_sum]
    --> ⊢ ∑ i ∈ range (gn (z + 6)), ∑ j ∈ range (gn (z + 6)), G h i j = … * ∑ i ∈ range (gn (z + 6)), ∑ j ∈ range (gn (z + 6)), gw (z + 6) i * (g1 v (ge (z + 6) i * 1) (ge (z + 6) i * gam)) y.1 * (gw (z + 6) j * (g1 v (ge (z + 6) j * 1) (ge (z + 6) j * gam)) y.2)
    simp only [mul_sum]
    --> ⊢ … = ∑ x ∈ range (gn (z + 6)), ∑ i ∈ range (gn (z + 6)), … * (gw (z + 6) x * (g1 v (ge (z + 6) x * 1) (ge (z + 6) x * gam)) y.1 * (gw (z + 6) i * … y.2))
    refine sum_congr rfl fun i hi => sum_congr rfl fun j hj => ?_
    --> i : ℕ;  hi : i ∈ range (gn (z + 6));  j : ℕ;  hj : j ∈ range (gn (z + 6))
    --> ⊢ G h i j = … * (gw (z + 6) i * … y.1 * (gw (z + 6) j * (g1 v (ge (z + 6) j * 1) (ge (z + 6) j * gam)) y.2))
    have := (F.f_gpos z (by omega) h (mem_range.1 hh)).2
    --> this : 0 < ge z h
    have := (F.f_gpos (z + 6) (by omega) i (mem_range.1 hi)).2
    --> this : 0 < ge (z + 6) i
    have := (F.f_gpos (z + 6) (by omega) j (mem_range.1 hj)).2
    --> this : 0 < ge (z + 6) j
    have e : ax v (bsP z h i j) = pr v v (ge (z + 6) i * 1) (ge (z + 6) i * gam) (ge (z + 6) j * 1) (ge (z + 6) j * gam)
      (1 / ge z h) := ax_ent (fun e => _ * if e = 0 then 1 else gam) (fun e => _ * if e = 0 then 1 else gam)
    simp only [G, e, bsW]
    --> ⊢ gw z h * ov1 (ge z h) (ge z h) * (gw (z + 6) i * gw (z + 6) j) * (g2 (pr v v (ge (z + 6) i * 1) (ge (z + 6) i * gam) (ge (z + 6) j * 1) (ge (z + 6) j * gam) (1 / ge z h))) y = …
    rw [g2_pr] <;> first | positivity | ring
  --> ⊢ ∑ n ∈ range (en z * en z), E (n / en z) (n % en z) = -((Ef v z) y.1 * (Ef v z) y.2)
  · rw [sum_flat _ _ E, Ef, lc_apply, lc_apply, sum_mul_sum]
    --> ⊢ ∑ i ∈ range (en z), ∑ j ∈ range (en z), E i j = -∑ i ∈ range (en z), ∑ j ∈ range (en z), ew z i * (g1 v (ep z i 0) (ep z i 1)) y.1 * (ew z j * (g1 v (ep z j 0) (ep z j 1)) y.2)
    simp only [← sum_neg_distrib]
    --> ⊢ … = ∑ x ∈ range (en z), ∑ x_1 ∈ range (en z), -(ew z x * (g1 v (ep z x 0) (ep z x 1)) y.1 * (ew z x_1 * (g1 v (ep z x_1 0) (ep z x_1 1)) y.2))
    refine sum_congr rfl fun i hi => sum_congr rfl fun j hj => ?_
    --> i : ℕ;  hi : i ∈ range (en z);  j : ℕ;  hj : j ∈ range (en z)
    --> ⊢ E i j = -(ew z i * (g1 v (ep z i 0) (ep z i 1)) y.1 * (ew z j * (g1 v (ep z j 0) (ep z j 1)) y.2))
    have p := F.f_epos z hz i (mem_range.1 hi)
    --> p : 0 < ep z i 0 ∧ 0 < ep z i 1
    have q := F.f_epos z hz j (mem_range.1 hj)
    --> q : 0 < ep z j 0 ∧ 0 < ep z j 1
    simp only [E, ax_ent, g2_pr p.1 p.2 q.1 q.2 le_rfl, zero_mul, neg_zero, exp_zero]; /-> ⊢ -(ew z i * ew z j) * ((g1 v (ep z i 0) (ep z i 1)) y.1 * (g1 v (ep z j 0) (ep z j 1)) y.2 * 1) = … -/ ring
theorem Src_le (hz : z < 4) (h : s ≤ ns z) (f : Sw Space) (sec : Sec (axis v z) (sgn z) f)
    (k : ip (tens f f) (FK v z s) ≤ lam z s * ip f f) :
    ip (tens f f) (Src v z s) ≤ (if s = 0 then 1 - epsA z * gsum z 0 else lam z (s - 1) ^ 2) * ip f f := by
  have e (u : Sw PP) : ip (tens f f) u = ip (tens f f) ((1 / 2 : ℝ) • (u + sgn z • R1 (axis v z) u)) := by
    have : ip (tens f f) (R1 (axis v z) u) = sgn z * ip (tens f f) u :=
      ((iI _ _).rf1 (axis v z)).same ((iI _ _).mul _) fun y => by simp [sec y.1, mul_assoc]
    simp only [map_smul, map_add, this, smul_eq_mul]; unfold sgn; /-> ⊢ (ip (tens f f)) u = 1 / 2 * ((ip (tens f f)) u + (if z < 2 then 1 else -1) * ((if z < 2 then 1 else -1) * (ip (tens f f)) u)) -/ split_ifs <;> ring
  have h1 := (e (Src v z s - FK v z s)).le.trans (ip_le _ _)
  --> h1 : (ip (tens f f)) (Src v z s - FK v z s) ≤ nrm (tens f f) * nrm ((1 / 2) • (Src v z s - FK v z s + sgn z • (R1 (axis v z)) (Src v z s - FK v z s)))
  rw [nrm_dif F hz h, nrm, ip_tens, sqrt_mul_self (ip_nonneg f), map_sub] at h1
  --> h1 : (ip (tens f f)) (Src v z s) - (ip (tens f f)) (FK v z s) ≤ (ip f) f * hs z s
  linarith [mul_le_mul_of_nonneg_right ((F.f_chain z hz).2 s (by omega)).2 (ip_nonneg f)]
theorem FK_le (hz : z < 4) (f : Sw Space) (sec : Sec (axis v z) (sgn z) f) (k : ℕ) :
    ∀ s, s + k = ns z → ip (tens f f) (FK v z s) ≤ lam z s * ip f f := by
  induction k with
  | zero =>
    --> ⊢ ∀ (s : ℕ), s + 0 = ns z → (ip (tens f f)) (FK v z s) ≤ lam z s * (ip f) f
    rintro s (rfl : s = _)
    --> ⊢ (ip (tens f f)) (FK v z (ns z)) ≤ lam z (ns z) * (ip f) f
    simpa [FK, (F.f_chain z hz).1] using mul_nonneg ((F.f_chain z hz).2 (ns z) (by omega)).1 (ip_nonneg f)
  | succ k ih =>
    --> ih : ∀ (s : ℕ), s + k = ns z → (ip (tens f f)) (FK v z s) ≤ lam z s * (ip f) f
    --> ⊢ ∀ (s : ℕ), s + (k + 1) = ns z → (ip (tens f f)) (FK v z s) ≤ lam z s * (ip f) f
    intro s e
    --> s : ℕ;  e : s + (k + 1) = ns z
    have h1 : _ ≤ lam z s ^ 2 * _ := Src_le F hz (by omega) f sec (ih (s + 1) (by omega))
    --> h1 : (ip (tens f f)) (Src v z (s + 1)) ≤ lam z s ^ 2 * (ip f) f
    rw [← Src_succ F hz (by omega), ← nrm_sq, ← nrm_sq, ← mul_pow] at h1
    --> h1 : nrm (Op (FK v z s) f) ^ 2 ≤ (lam z s * nrm f) ^ 2
    have h2 := le_of_sq_le_sq h1 (mul_nonneg ((F.f_chain z hz).2 s (by omega)).1 (nrm_nonneg f))
    --> h2 : nrm (Op (FK v z s) f) ≤ lam z s * nrm f
    rw [ip_Op, ← nrm_sq]
    --> ⊢ (ip f) (Op (FK v z s) f) ≤ lam z s * nrm f ^ 2
    linarith [ip_le f (Op (FK v z s) f), mul_le_mul_of_nonneg_left h2 (nrm_nonneg f)]

theorem wt_kin (v) : Wt fun p => kin (S1 v p) := by
  signs
  --> Z0 : 0 < Z;  ga0 : 0 < gam;  al0 : 0 < alpha;  be0 : 0 < beta;  k00 : 0 < k0;  k10 : 0 ≤ k1
  --> t00 : 0 < t0;  t10 : 0 < t1;  ep0 : 0 < eps0;  m20 : 0 < m2;  de0 : 0 < delta;  cc0 : 0 < cc
  have : Continuous (S1 v) := q1_temp.1.continuous
  refine (wt_temp (.const (k0 * ((1 - 0) / t0) + k1 * ((1 - 0) / t1)))).mono (Continuous.measurable (by unfold kin; fun_prop)) fun p => ?_
  --> p : Space  ⊢ |kin (S1 v p)| ≤ k0 * ((1 - 0) / t0) + k1 * ((1 - 0) / t1)
  rw [abs_of_nonneg (kin_nonneg F (S1_nonneg F p)), kin]
  --> ⊢ k0 * ((1 - rexp (-(t0 * S1 v p))) / t0) + k1 * ((1 - rexp (-(t1 * S1 v p))) / t1) ≤ …
  gcongr <;> positivity
theorem wt_U : Wt fun x : Space => U ‖x‖ :=
  (wt_temp (.const (U 0))).mono (by unfold U; fun_prop) fun x => by
    --> ⊢ |U ‖x‖| ≤ U 0
    rw [abs_of_pos (U_pos F _)]; /-> ⊢ U ‖x‖ ≤ U 0 -/ exact U_anti F le_rfl (norm_nonneg x)
def T1 (v : Fin 3) : Sw Space →ₗ[ℝ] Sw Space →ₗ[ℝ] ℝ := (wip (wt_kin F v)).compl₁₂ H3 H3
theorem T1I (v) (f g : Sw Space) : HasI (fun p => kin (S1 v p) * (H3 f p * H3 g p)) (T1 F v f g) := wI (wt_kin F v) _ _
omit F in
theorem parI (f g : Sw Space) : HasI (fun p => H3 f p * H3 g p) (ip f g) := h3.par f g ▸ iI _ _
def Q1 (v : Fin 3) (z : ℕ) : Sw Space →ₗ[ℝ] Sw Space →ₗ[ℝ] ℝ := T1 F v + kap z • ip - ip ∘ₗ mulT (Wf v z)
theorem Q1_apply (f g) : Q1 F v z f g = T1 F v f g + kap z * ip f g - ip (mulT (Wf v z) f) g := rfl

theorem count (hz : z < 4) (f : Sw Space) (sec : Sec (axis v z) (sgn z) f)
    (h : ip (Ef v z) (mulT (Af v z) (H3 (mulT (Wf v z) f))) = 0) :
    0 ≤ Q1 F v z f f := by
  obtain ⟨p1, -, -, -, p2⟩ := F.f_zpos z hz
  --> p1 : 0 < kap z;  p2 : 0 < epsA z
  rw [Q1_apply]
  --> ⊢ 0 ≤ ((T1 F v) f) f + kap z * (ip f) f - (ip ((mulT ⇑(Wf v z)) f)) f
  have W0 (x) : 0 ≤ Wf v z x := Wf_apply F hz x ▸ gsum_nonneg F (by omega) _
  have W1 (x) : Wf v z x ≤ gsum z 0 := Wf_apply F hz x ▸ gsum_anti F (by omega) (by positivity)
  obtain ⟨g, hg⟩ : ∃ g, g = mulT (Af v z) (H3 (mulT (Wf v z) f)) := ⟨_, rfl⟩
  obtain ⟨k, hk⟩ : ∃ k, k = H3 (mulT (Af v z) g) := ⟨_, rfl⟩
  obtain ⟨l, hl⟩ : ∃ l, l = 1 - epsA z * gsum z 0 := ⟨_, rfl⟩
  have l0 : 0 ≤ l := by
    have := (F.f_chain z hz).2 0 (by omega)
    --> this : 0 ≤ lam z 0 ∧ hs z 0 + lam z 0 ≤ if 0 = 0 then 1 - epsA z * gsum z 0 else lam z (0 - 1) ^ 2
    exact hl ▸ (add_nonneg (sqrt_nonneg _) this.1).trans this.2
  have h1 : ip (mulT (Wf v z) k) k ≤ l * ip g g := by
    rw [hk, bs_kernel _ _ _ (Src v z 0 + tens (Ef v z) (Ef v z)) (fun p => by simp only [H_Wf F hz, norm_neg])
      fun y => by simp [Src_zero F hz], map_add, ip_tens, ip_comm g (Ef v z), hg, h, mul_zero, add_zero, hl]
    --> ⊢ (ip (tens ((mulT ⇑(Af v z)) (H3 ((mulT ⇑(Wf v z)) f))) ((mulT ⇑(Af v z)) (H3 ((mulT ⇑(Wf v z)) f))))) (Src v z 0) ≤ (1 - epsA z * gsum z 0) * (ip ((mulT ⇑(Af v z)) (H3 ((mulT ⇑(Wf v z)) f)))) ((mulT ⇑(Af v z)) (H3 ((mulT ⇑(Wf v z)) f)))
    have sec := (sec.mul (a := Wf v z) fun x => by simp [Wf_apply F hz]).hart.mul (a := Af v z) fun x => by simp [Af_apply F hz, S1]
    --> sec : Sec (axis v z) (sgn z) ((mulT ⇑(Af v z)) (H3 ((mulT ⇑(Wf v z)) f)))
    exact Src_le F hz (by omega) _ sec (FK_le F hz _ sec (ns z) 0 (by omega))
  have h2 : ip g g = ip (mulT (Wf v z) f) k := by
    conv_lhs => arg 1; rw [hg]
    --> ⊢ (ip ((mulT ⇑(Af v z)) (H3 ((mulT ⇑(Wf v z)) f)))) g = (ip ((mulT ⇑(Wf v z)) f)) k
    rw [ip_mulS, h3.adj, hk]
  have w0 (u : Sw Space) : 0 ≤ ip (mulT (Wf v z) u) u := (iI _ _).nonneg fun x => by
    --> u : Sw Space;  x : Space  ⊢ 0 ≤ ((mulT ⇑(Wf v z)) u) x * u x
    rw [mulS_apply, mul_assoc]; /-> ⊢ 0 ≤ (Wf v z) x * (u x * u x) -/ exact mul_nonneg (W0 x) (mul_self_nonneg _)
  have h4 : ip g g ≤ l * ip (mulT (Wf v z) f) f := by
    have := discrim_le_zero (a := ip (mulT (Wf v z) f) f) (b := 2 * ip g g) (c := l * ip g g) fun t => by
      --> t : ℝ  ⊢ 0 ≤ (ip ((mulT ⇑(Wf v z)) f)) f * (t * t) + 2 * (ip g) g * t + l * (ip g) g
      have := w0 (t • f + k)
      --> this : 0 ≤ (ip ((mulT ⇑(Wf v z)) (t • f + k))) (t • f + k)
      simp only [map_add, map_smul, LinearMap.add_apply, LinearMap.smul_apply, smul_eq_mul] at this
      --> this : 0 ≤ t * (t * (ip ((mulT ⇑(Wf v z)) f)) f + (ip ((mulT ⇑(Wf v z)) k)) f) + (t * (ip ((mulT ⇑(Wf v z)) f)) k + (ip ((mulT ⇑(Wf v z)) k)) k)
      rw [ip_mulS _ k f, ip_comm k, ← h2] at this
      --> this : 0 ≤ t * (t * (ip ((mulT ⇑(Wf v z)) f)) f + (ip g) g) + (t * (ip g) g + (ip ((mulT ⇑(Wf v z)) k)) k)
      linarith
    --> this : discrim ((ip ((mulT ⇑(Wf v z)) f)) f) (2 * (ip g) g) (l * (ip g) g) ≤ 0
    unfold discrim at this
    --> this : (2 * (ip g) g) ^ 2 - 4 * (ip ((mulT ⇑(Wf v z)) f)) f * (l * (ip g) g) ≤ 0
    nlinarith [ip_nonneg g, mul_nonneg l0 (w0 f)]
  have h5 := (iI (mulT (Wf v z) f) (mulT (Wf v z) f)).le ((iI (mulT (Wf v z) f) f).mul (gsum z 0)) fun x => by
    --> x : Space
    --> ⊢ ((mulT ⇑(Wf v z)) f) x * ((mulT ⇑(Wf v z)) f) x ≤ gsum z 0 * (((mulT ⇑(Wf v z)) f) x * f x)
    rw [mulS_apply]; /-> ⊢ (Wf v z) x * f x * ((Wf v z) x * f x) ≤ gsum z 0 * ((Wf v z) x * f x * f x) -/ linarith [mul_le_mul_of_nonneg_right (W1 x) (mul_nonneg (W0 x) (sq_nonneg (f x)))]
  --> h5 : (ip ((mulT ⇑(Wf v z)) f)) ((mulT ⇑(Wf v z)) f) ≤ gsum z 0 * (ip ((mulT ⇑(Wf v z)) f)) f
  have h6 := ((parI (mulT (Wf v z) f) f).mul 2).le (((T1I F v f f).add ((parI f f).mul (kap z))).add
    ((iI g g).add ((parI (mulT (Wf v z) f) (mulT (Wf v z) f)).mul (epsA z)))) fun p => by
    --> p : Space
    --> ⊢ 2 * ((H3 ((mulT ⇑(Wf v z)) f)) p * (H3 f) p) ≤ kin (S1 v p) * ((H3 f) p * (H3 f) p) + kap z * ((H3 f) p * (H3 f) p) + (g p * g p + epsA z * ((H3 ((mulT ⇑(Wf v z)) f)) p * (H3 ((mulT ⇑(Wf v z)) f)) p))
    have r := res_le F hz (S1_nonneg (v := v) F p)
    --> r : 1 ≤ (kin (S1 v p) + kap z) * res z (S1 v p)
    have a0 := add_pos_of_nonneg_of_pos (kin_nonneg F (S1_nonneg (v := v) F p)) p1
    --> a0 : 0 < kin (S1 v p) + kap z
    rw [hg, mulS_apply, Af_apply F hz]
    --> ⊢ … ≤ … + (gsum (z + 6) (S1 v p) * (H3 ((mulT ⇑(Wf v z)) f)) p * (gsum (z + 6) (S1 v p) * (H3 ((mulT ⇑(Wf v z)) f)) p) + …)
    refine le_of_mul_le_mul_left ?_ a0
    --> ⊢ (kin (S1 v p) + kap z) * (2 * …) ≤ (kin (S1 v p) + kap z) * (… + …)
    unfold res at r
    --> r : 1 ≤ (kin (S1 v p) + kap z) * (gsum (z + 6) (S1 v p) ^ 2 + epsA z)
    linarith [mul_le_mul_of_nonneg_right r (sq_nonneg (H3 (mulT (Wf v z) f) p)),
      sq_nonneg ((kin (S1 v p) + kap z) * H3 f p - H3 (mulT (Wf v z) f) p)]
  --> h6 : 2 * (ip ((mulT ⇑(Wf v z)) f)) f ≤ ((T1 F v) f) f + kap z * (ip f) f + ((ip g) g + epsA z * (ip ((mulT ⇑(Wf v z)) f)) ((mulT ⇑(Wf v z)) f))
  rw [hl] at h4
  --> h4 : (ip g) g ≤ (1 - epsA z * gsum z 0) * (ip ((mulT ⇑(Wf v z)) f)) f
  linarith [mul_le_mul_of_nonneg_left h5 p2.le]

theorem p_pos {i} (hi : i < nphi) : 0 < pa i ∧ 0 < pb i :=
  ⟨F.f_ppos.1.trans (F.f_ppos.2 i hi).1, F.f_ppos.1.trans (F.f_ppos.2 i hi).2⟩
omit F in
theorem ip_list {m n : ℕ} {w w' a b a' b' : ℕ → ℝ} (h : ∀ {i}, i < m → 0 < a i ∧ 0 < b i) (k : ∀ {i}, i < n → 0 < a' i ∧ 0 < b' i) :
    ip (∑ i ∈ range m, w i • g1 v (a i) (b i)) (∑ i ∈ range n, w' i • g1 v (a' i) (b' i)) =
      ∑ i ∈ range m, ∑ j ∈ range n, w i * w' j * ov1 (a i + a' j) (b i + b' j) :=
  bil_sum ip _ _ _ _ _ _ _ fun _ hi _ hj => ip_g1 (h hi).1 (h hi).2 (k hj).1 (k hj).2
theorem phi_norm (v) : ip (phi v) (phi v) = 1 := by
  rw [phi, ip_list (p_pos F) (p_pos F)]
  --> ⊢ ∑ i ∈ range nphi, ∑ j ∈ range nphi, pc i * pc j * ov1 (pa i + pa j) (pb i + pb j) = 1
  simp only [pc, div_mul_div_comm, mul_self_sqrt F.f_pnorm.le]
  --> ⊢ ∑ x ∈ range nphi, ∑ x_1 ∈ range nphi, pc0 x * pc0 x_1 / pnorm * ov1 (pa x + pa x_1) (pb x + pb x_1) = 1
  simp only [div_mul_eq_mul_div, ← sum_div]
  --> ⊢ (∑ i ∈ range nphi, ∑ i_1 ∈ range nphi, pc0 i * pc0 i_1 * ov1 (pa i + pa i_1) (pb i + pb i_1)) / pnorm = 1
  exact div_self F.f_pnorm.ne'
theorem ht_nonneg (k) : 0 ≤ ht k := by signs; unfold ht; /-> Z0 : 0 < Z;  ga0 : 0 < gam;  al0 : 0 < alpha;  be0 : 0 < beta;  k00 : 0 < k0;  k10 : 0 ≤ k1;  t00 : 0 < t0;  t10 : 0 < t1;  ep0 : 0 < eps0;  m20 : 0 < m2;  de0 : 0 < delta;  cc0 : 0 < cc  ⊢ 0 ≤ if k = 0 then 0 else if k = 1 then t0 else t1 -/ positivity
theorem Q1_g1 (hz : z < 2) {i} (hi : i < un z) (f : Sw Space) : uw z i * Q1 F v z (g1 v (ua z i) (ub z i)) f =
    ∑ k ∈ range (3 + gn z), tw0 z i k * ip (g1 v (te z (ua z i) 1 k) (te z (ub z i) gam k)) f := by
  signs
  --> Z0 : 0 < Z;  ga0 : 0 < gam;  al0 : 0 < alpha;  be0 : 0 < beta;  k00 : 0 < k0;  k10 : 0 ≤ k1
  --> t00 : 0 < t0;  t10 : 0 < t1;  ep0 : 0 < eps0;  m20 : 0 < m2;  de0 : 0 < delta;  cc0 : 0 < cc
  obtain ⟨ha, hb⟩ := F.f_upos z hz i hi
  --> ha : 0 < ua z i;  hb : 0 < ub z i
  rw [sum_range_add, Q1_apply, sub_eq_add_neg, mul_add, mul_neg, ← neg_mul]
  --> ⊢ uw z i * (((T1 F v) (g1 v (ua z i) (ub z i))) f + kap z * (ip (g1 v (ua z i) (ub z i))) f) + -uw z i * (ip ((mulT ⇑(Wf v z)) (g1 v (ua z i) (ub z i)))) f = ∑ x ∈ range 3, tw0 z i x * (ip (g1 v (te z (ua z i) 1 x) (te z (ub z i) gam x))) f + ∑ x ∈ range (gn z), tw0 z i (3 + x) * (ip (g1 v (te z (ua z i) 1 (3 + x)) (te z (ub z i) gam (3 + x)))) f
  congr 1
  --> ⊢ uw z i * (((T1 F v) (g1 v (ua z i) (ub z i))) f + kap z * (ip (g1 v (ua z i) (ub z i))) f) = ∑ x ∈ range 3, tw0 z i x * (ip (g1 v (te z (ua z i) 1 x) (te z (ub z i) gam x))) f
  · refine (((T1I F v _ f).add ((parI _ f).mul _)).mul _).same (HasI.sum _ (F := fun k p =>
      uw z i * hw z k * exp (-(ht k * S1 v p)) * (H3 (g1 v (ua z i) (ub z i)) p * H3 f p)) fun k hk => ?_)
      fun p => by simp [sum_range_succ, hw, ht, kin]; /-> p : Space  ⊢ (long) -/ ring
    --> k : ℕ;  hk : k ∈ range 3
    --> ⊢ HasI (fun p => uw z i * hw z k * rexp (-(ht k * S1 v p)) * ((H3 (g1 v (ua z i) (ub z i))) p * (H3 f) p)) (tw0 z i k * (ip (g1 v (te z (ua z i) 1 k) (te z (ub z i) gam k))) f)
    have := ht_nonneg F k
    --> this : 0 ≤ ht k
    have h1 := (iI (g1 v (1 / ua z i + ht k * 1) (1 / ub z i + ht k * gam)) (H3 f)).mul (uw z i * hw z k * o1 (ua z i) (ub z i))
    --> h1 : HasI (fun x => uw z i * hw z k * o1 (ua z i) (ub z i) * ((g1 v (1 / ua z i + ht k * 1) (1 / ub z i + ht k * gam)) x * (H3 f) x)) (uw z i * hw z k * o1 (ua z i) (ub z i) * (ip (g1 v (1 / ua z i + ht k * 1) (1 / ub z i + ht k * gam))) (H3 f))
    rw [← h3.adj, H_g1 (by positivity) (by positivity)] at h1
    --> h1 : HasI … (… * (ip (o1 (1 / ua z i + ht k * 1) (1 / ub z i + ht k * gam) • g1 v (1 / (1 / ua z i + ht k * 1)) (1 / (1 / ub z i + ht k * gam)))) f)
    convert h1 using 1
    --> ⊢ … = fun x => uw z i * hw z k * o1 (ua z i) (ub z i) * ((g1 v (1 / ua z i + ht k * 1) (1 / ub z i + ht k * gam)) x * (H3 f) x)
    · funext p
      --> p : Space  ⊢ … = … * (… p * (H3 f) p)
      rw [H_g1 ha hb, smul_apply, g1_apply, g1_apply, q1_add, q1_mul, neg_add, exp_add, S1, smul_eq_mul] <;>
        first | positivity | ring
    --> ⊢ tw0 z i k * … = uw z i * hw z k * o1 (ua z i) (ub z i) * (ip (o1 (1 / ua z i + ht k * 1) (1 / ub z i + ht k * gam) • g1 v (1 / (1 / ua z i + ht k * 1)) (1 / (1 / ub z i + ht k * gam)))) f
    · simp only [tw0, te, mem_range.1 hk, if_true, map_smul, LinearMap.smul_apply, smul_eq_mul, mul_one, ov1, o1]; /-> ⊢ uw z i * (hw z k * (1 / (ua z i * √(ub z i))) * (1 / ((1 / ua z i + ht k) * √(1 / ub z i + ht k * gam)))) * (ip (g1 v (1 / (1 / ua z i + ht k)) (1 / (1 / ub z i + ht k * gam)))) f = uw z i * hw z k * (1 / (ua z i * √(ub z i))) * (1 / ((1 / ua z i + ht k) * √(1 / ub z i + ht k * gam)) * (ip (g1 v (1 / (1 / ua z i + ht k)) (1 / (1 / ub z i + ht k * gam)))) f) -/ ring
  --> ⊢ -uw z i * (ip ((mulT ⇑(Wf v z)) (g1 v (ua z i) (ub z i)))) f = ∑ x ∈ range (gn z), tw0 z i (3 + x) * (ip (g1 v (te z (ua z i) 1 (3 + x)) (te z (ub z i) gam (3 + x)))) f
  · refine ((iI _ _).mul _).same (HasI.sum _ fun k _ => (iI _ _).mul _) fun x => ?_
    --> x : Space
    --> ⊢ -uw z i * (… x * f x) = ∑ i_1 ∈ range (gn z), tw0 z i (3 + i_1) * ((g1 v (te z (ua z i) 1 (3 + i_1)) (te z (ub z i) gam (3 + i_1))) x * f x)
    rw [mulS_apply, Wf, lc_apply]
    --> ⊢ -uw z i * ((∑ i ∈ range (gn z), gw z i * (g1 v (ge z i) (ge z i)) x) * (g1 v (ua z i) (ub z i)) x * f x) = …
    simp only [sum_mul, mul_sum]
    --> ⊢ ∑ i_1 ∈ range (gn z), -uw z i * (gw z i_1 * (g1 v (ge z i_1) (ge z i_1)) x * (g1 v (ua z i) (ub z i)) x * f x) = …
    refine sum_congr rfl fun k hk => ?_
    --> k : ℕ;  hk : k ∈ range (gn z)
    --> ⊢ -uw z i * (gw z k * (g1 v (ge z k) (ge z k)) x * (g1 v (ua z i) (ub z i)) x * f x) = tw0 z i (3 + k) * ((g1 v (te z (ua z i) 1 (3 + k)) (te z (ub z i) gam (3 + k))) x * f x)
    have := (F.f_gpos z (by omega) k (mem_range.1 hk)).2
    --> this : 0 < ge z k
    simp [tw0, te, g1_mul ha hb this this]; /-> ⊢ uw z i * … = uw z i * gw z k * ((g1 v (ua z i) (ub z i)) x * (g1 v (ge z k) (ge z k)) x * f x) -/ ring

theorem temple1 (hz : z < 2) (v) (f : Sw Space) (sec : Sec v 1 f) :
    0 ≤ Q1 F v z f f + mu z * ip (phi v) f ^ 2 + nu z * (ip f f - ip (phi v) f ^ 2) := by
  signs
  --> Z0 : 0 < Z;  ga0 : 0 < gam;  al0 : 0 < alpha;  be0 : 0 < beta;  k00 : 0 < k0;  k10 : 0 ≤ k1
  --> t00 : 0 < t0;  t10 : 0 < t1;  ep0 : 0 < eps0;  m20 : 0 < m2;  de0 : 0 < delta;  cc0 : 0 < cc
  obtain ⟨-, -, mu0, nu0, -⟩ := F.f_zpos z (by omega)
  --> mu0 : 0 < mu z;  nu0 : 0 < nu z
  obtain ⟨t1, t2⟩ := F.f_temple z hz
  --> t1 : tu z < 0;  t2 : tp z ^ 2 / mu z + (tt z - tp z ^ 2) / nu z ≤ -tu z
  obtain ⟨u, r, su, h1, h2, h3, h4⟩ : ∃ u r, Sec v 1 u ∧
      (∀ f, Q1 F v z u f = ip r f) ∧ ip r r = tt z ∧ ip r (phi v) = tp z ∧ ip r u = tu z := by
    have p {n} (hn : n < tn z) : 0 < ta z n ∧ 0 < tb z n := by
      obtain ⟨ha, hb⟩ := F.f_upos z hz (n / (3 + gn z)) (Nat.div_lt_of_lt_mul (by rwa [mul_comm]))
      --> ha : 0 < ua z (n / (3 + gn z));  hb : 0 < ub z (n / (3 + gn z))
      have := ht_nonneg F (n % (3 + gn z))
      --> this : 0 ≤ ht (n % (3 + gn z))
      have := Nat.mod_lt n (show 0 < 3 + gn z by omega)
      --> this : n % (3 + gn z) < 3 + gn z
      unfold ta tb te
      --> ⊢ (0 < if n % (3 + gn z) < 3 then 1 / (1 / ua z (n / (3 + gn z)) + ht (n % (3 + gn z)) * 1) else ua z (n / (3 + gn z)) + ge z (n % (3 + gn z) - 3)) ∧ 0 < if n % (3 + gn z) < 3 then 1 / (1 / ub z (n / (3 + gn z)) + ht (n % (3 + gn z)) * gam) else ub z (n / (3 + gn z)) + ge z (n % (3 + gn z) - 3)
      split_ifs with h
      --> h : n % (3 + gn z) < 3
      --> ⊢ 0 < 1 / (1 / ua z (n / (3 + gn z)) + ht (n % (3 + gn z)) * 1) ∧ 0 < 1 / (1 / ub z (n / (3 + gn z)) + ht (n % (3 + gn z)) * gam)
      · constructor <;> positivity
      --> h : ¬n % (3 + gn z) < 3
      --> ⊢ 0 < ua z (n / (3 + gn z)) + ge z (n % (3 + gn z) - 3) ∧ 0 < ub z (n / (3 + gn z)) + ge z (n % (3 + gn z) - 3)
      · have := (F.f_gpos z (by omega) (n % (3 + gn z) - 3) (by omega)).2
        --> this : 0 < ge z (n % (3 + gn z) - 3)
        constructor <;> positivity
    refine ⟨∑ i ∈ range (un z), uw z i • g1 v (ua z i) (ub z i), ∑ n ∈ range (tn z), tw z n • g1 v (ta z n) (tb z n),
      sec_list (F.f_upos z hz _), fun f => ?_, ip_list p p, ip_list p (p_pos F), ip_list p (F.f_upos z hz _)⟩
    --> sec : Sec v 1 f✝
    --> ⊢ ((Q1 F v z) (∑ i ∈ range (un z), uw z i • g1 v (ua z i) (ub z i))) f = (ip (∑ n ∈ range (tn z), tw z n • g1 v (ta z n) (tb z n))) f
    simp only [LinearMap.map_sum₂, LinearMap.map_smul₂, smul_eq_mul]
    --> ⊢ ∑ x ∈ range (un z), uw z x * ((Q1 F v z) (g1 v (ua z x) (ub z x))) f = ∑ x ∈ range (tn z), tw z x * (ip (g1 v (ta z x) (tb z x))) f
    exact (sum_congr rfl fun i hi => Q1_g1 F hz (mem_range.1 hi) f).trans (sum_flat _ _ _).symm
  let l := ip (Ef v z) ∘ₗ mulT (Af v z) ∘ₗ H3 ∘ₗ mulT (Wf v z)
  have hl (f) (sec : Sec v 1 f) (h : l f = 0) : 0 ≤ Q1 F v z f f :=
    count F (by omega) f (by rwa [axis, sgn, if_neg (by omega), if_pos hz]) h
  have l0 : l u ≠ 0 := fun h => by have := hl u su h; rw [h1, h4] at this; /-> h : l u = 0;  this : 0 ≤ tu z  ⊢ False -/ linarith
  have sy : Q1 F v z f u = Q1 F v z u f := by
    rw [Q1_apply, Q1_apply, ip_mulS _ f, ip_comm f, ip_comm f]; congr 2; /-> ⊢ ((T1 F v) f) u = ((T1 F v) u) f -/ exact wip_comm _ _ _
  have h5 := hl (f - (l f / l u) • u) (fun x => by simp [sec x, su x]) (by simp [l0])
  --> h5 : 0 ≤ ((Q1 F v z) (f - (l f / l u) • u)) (f - (l f / l u) • u)
  generalize l f / l u = t at h5
  --> t : ℝ;  h5 : 0 ≤ ((Q1 F v z) (f - t • u)) (f - t • u)
  simp only [map_sub, map_smul, LinearMap.sub_apply, LinearMap.smul_apply, smul_eq_mul, sy, h1, h4] at h5
  --> h5 : 0 ≤ ((Q1 F v z) f) f - t * (ip r) f - t * ((ip r) f - t * tu z)
  have h6 := mul_nonneg nu0.le (ip_nonneg (f - ip (phi v) f • phi v + (t / nu z) • (r - tp z • phi v)))
  --> h6 : 0 ≤ nu z * (ip (f - (ip (phi v)) f • phi v + (t / nu z) • (r - tp z • phi v))) (f - (ip (phi v)) f • phi v + (t / nu z) • (r - tp z • phi v))
  simp only [map_sub, map_add, map_smul, LinearMap.sub_apply, LinearMap.add_apply, LinearMap.smul_apply, smul_eq_mul,
    ip_comm f (phi v), ip_comm (phi v) r, ip_comm f r, h2, h3, phi_norm F] at h6
  --> h6 : 0 ≤ nu z * ((ip f) f - (ip (phi v)) f * (ip (phi v)) f + t / nu z * ((ip r) f - tp z * (ip (phi v)) f) - (ip (phi v)) f * ((ip (phi v)) f - (ip (phi v)) f * 1 + t / nu z * (tp z - tp z * 1)) + t / nu z * ((ip r) f - (ip (phi v)) f * tp z + t / nu z * (tt z - tp z * tp z) - tp z * ((ip (phi v)) f - (ip (phi v)) f * 1 + t / nu z * (tp z - tp z * 1))))
  have h7 := mul_nonneg mu0.le (sq_nonneg (ip (phi v) f + t * tp z / mu z))
  --> h7 : 0 ≤ mu z * ((ip (phi v)) f + t * tp z / mu z) ^ 2
  have h8 := mul_nonneg (sq_nonneg t) (sub_nonneg.2 t2)
  --> h8 : 0 ≤ t ^ 2 * (-tu z - (tp z ^ 2 / mu z + (tt z - tp z ^ 2) / nu z))
  refine (add_nonneg (add_nonneg h5 h6) (add_nonneg h7 h8)).trans (le_of_eq ?_)
  field_simp; ring

omit F in
theorem l0 (k) : ContinuousLinearMap.id ℝ Space (e3 k) = EuclideanSpace.single k 1 := rfl
/-- The share of the Hamiltonian that is spent on one electron. -/
def H1 (v : Fin 3) : Sw Space →ₗ[ℝ] Sw Space →ₗ[ℝ] ℝ := T1 F v + (eps0 • wip (wt2 _ e3 l0) - Z • wip (wt1 _ e3 l0))
theorem H1_apply (f g) : H1 F v f g = T1 F v f g + (eps0 * wip (wt2 _ e3 l0) f g - Z * wip (wt1 _ e3 l0) f g) := rfl
theorem Q1_le (hz : z < 4) (v) (f : Sw Space) :
    Q1 F v z f f ≤ H1 F v f f + scr z * wip (wt_U F) f f + (kap z + cst z) * ip f f := by
  have := ((wI (wt1 _ e3 l0) f f).mul Z).le_ae ((((iI (mulT (Wf v z) f) f).add ((wI (wt_U F) f f).mul (scr z))).add
    ((wI (wt2 _ e3 l0) f f).mul eps0)).add ((iI f f).mul (cst z))) ((ae_pos _ e3 l0).mono fun x hx => by
      --> x : Space;  hx : 0 < ‖(ContinuousLinearMap.id ℝ Space) x‖
      --> ⊢ Z * (‖(ContinuousLinearMap.id ℝ Space) x‖⁻¹ * (f x * f x)) ≤ ((mulT ⇑(Wf v z)) f) x * f x + ↑(scr z) * (U ‖x‖ * (f x * f x)) + eps0 * ((‖(ContinuousLinearMap.id ℝ Space) x‖ ^ 2)⁻¹ * (f x * f x)) + cst z * (f x * f x)
      have := mul_le_mul_of_nonneg_right (well_le F hz hx) (mul_self_nonneg (f x))
      --> this : Z / ‖(ContinuousLinearMap.id ℝ Space) x‖ * (f x * f x) ≤ well z ‖(ContinuousLinearMap.id ℝ Space) x‖ * (f x * f x)
      simp only [mulS_apply, Wf_apply F hz, well, ContinuousLinearMap.id_apply, div_eq_mul_inv] at this ⊢
      --> this : Z * ‖x‖⁻¹ * (f x * f x) ≤ (gsum z (π * ‖x‖ ^ 2) + ↑(scr z) * U ‖x‖ + eps0 * (‖x‖ ^ 2)⁻¹ + cst z) * (f x * f x)
      --> ⊢ Z * (‖x‖⁻¹ * (f x * f x)) ≤ gsum z (π * ‖x‖ ^ 2) * f x * f x + ↑(scr z) * (U ‖x‖ * (f x * f x)) + eps0 * ((‖x‖ ^ 2)⁻¹ * (f x * f x)) + cst z * (f x * f x)
      linarith)
  --> this : Z * ((wip ⋯) f) f ≤ (ip ((mulT ⇑(Wf v z)) f)) f + ↑(scr z) * ((wip ⋯) f) f + eps0 * ((wip ⋯) f) f + cst z * (ip f) f
  rw [Q1_apply, H1_apply]; /-> ⊢ ((T1 F v) f) f + kap z * (ip f) f - (ip ((mulT ⇑(Wf v z)) f)) f ≤ ((T1 F v) f) f + (eps0 * ((wip ⋯) f) f - Z * ((wip ⋯) f) f) + ↑(scr z) * ((wip ⋯) f) f + (kap z + cst z) * (ip f) f -/ linarith
theorem phi_sec (v k) : Sec k 1 (phi v) := sec_list (p_pos F)
theorem screened (v) (f : Sw Space) (sec : Sec v 1 f) (h : ip (phi v) f = 0) :
    0 ≤ H1 F v f f + wip (wt_U F) f f + (kap 1 + cst 1 + nu 1) * ip f f := by
  have a := temple1 F (z := 1) (by omega) v f sec
  --> a : 0 ≤ ((Q1 F v 1) f) f + mu 1 * (ip (phi v)) f ^ 2 + nu 1 * ((ip f) f - (ip (phi v)) f ^ 2)
  have b := Q1_le F (z := 1) (by omega) v f
  --> b : ((Q1 F v 1) f) f ≤ ((H1 F v) f) f + ↑(scr 1) * ((wip ⋯) f) f + (kap 1 + cst 1) * (ip f) f
  rw [h] at a; rw [show scr 1 = 1 from rfl, Nat.cast_one] at b; /-> a : 0 ≤ ((Q1 F v 1) f) f + mu 1 * 0 ^ 2 + nu 1 * ((ip f) f - 0 ^ 2);  b : ((Q1 F v 1) f) f ≤ ((H1 F v) f) f + 1 * ((wip ⋯) f) f + (kap 1 + cst 1) * (ip f) f -/ linarith
def Bare (v : Fin 3) (f : Sw Space) : ℝ := H1 F v f f + (kap 0 + cst 0 + nu 0) * ip f f + (mu 0 - nu 0) * ip (phi v) f ^ 2 +
  trade * (ip f (Rf (oth v) f) - ip f (Rf v f))
theorem bare (v) (f : Sw Space) : 0 ≤ Bare F v f := by
  have split (k f) (h : ∀ s : ℝ, s = 1 ∨ s = -1 → 0 ≤ Bare F v (f + s • Rf k f)) : 0 ≤ Bare F v f := by
    have a0 (p) : H3 (Rf k f) p = H3 f (rf k p) := (casI _ _).same ((casI _ _).rf k) fun x => by simp only [b3, rf_mul, Rf_apply]
    have a1 : H1 F v (Rf k f) (Rf k f) = H1 F v f f := by
      rw [H1_apply, H1_apply]; congr 1
      --> ⊢ ((T1 F v) ((Rf k) f)) ((Rf k) f) = ((T1 F v) f) f
      · exact (T1I F v _ _).same ((T1I F v _ _).rf k) fun p => by simp only [a0, S1, q1_rf]
      --> ⊢ eps0 * ((wip ⋯) ((Rf k) f)) ((Rf k) f) - Z * ((wip ⋯) ((Rf k) f)) ((Rf k) f) = eps0 * ((wip ⋯) f) f - Z * ((wip ⋯) f) f
      · congr 2 <;> exact (wI _ _ _).same ((wI _ _ _).rf k) fun x => by simp
    have a2 : ip (Rf k f) (Rf k f) = ip f f := (iI _ _).same ((iI _ _).rf k) fun _ => rfl
    have a3 : ip (phi v) (Rf k f) = ip (phi v) f := (iI _ _).same ((iI _ _).rf k) fun x => by simp [phi_sec F v k x]
    have a4 (j) : ip (Rf k f) (Rf j (Rf k f)) = ip f (Rf j f) :=
      (iI _ _).same ((iI _ _).rf k) fun x => by simp only [Rf_apply]; /-> j : Fin 3;  x : Space  ⊢ f ((rf k) x) * f ((rf k) ((rf j) x)) = f ((rf k) x) * f ((rf j) ((rf k) x)) -/ rw [rf_comm]
    have := add_nonneg (h 1 (.inl rfl)) (h (-1) (.inr rfl))
    --> this : 0 ≤ Bare F v (f + 1 • (Rf k) f) + Bare F v (f + -1 • (Rf k) f)
    simp only [Bare, map_add, map_smul, LinearMap.add_apply, LinearMap.smul_apply, smul_eq_mul, a1, a2, a3, a4] at this ⊢
    --> ⊢ 0 ≤ ((H1 F v) f) f + (kap 0 + cst 0 + nu 0) * (ip f) f + (mu 0 - nu 0) * (ip (phi v)) f ^ 2 + trade * ((ip f) ((Rf (oth v)) f) - (ip f) ((Rf v) f))
    linarith
  have sec (k f) {s : ℝ} (h : s = 1 ∨ s = -1) : Sec k s (f + s • Rf k f) := fun x => by
    --> k : Fin 3;  s : ℝ;  h : s = 1 ∨ s = -1;  x : Space
    --> ⊢ (f + s • (Rf k) f) ((rf k) x) = s * (f + s • (Rf k) f) x
    rcases h with rfl | rfl <;> simp [add_comm]
  refine split v f fun s hs => split (oth v) _ fun t ht => ?_
  --> s : ℝ;  hs : s = 1 ∨ s = -1;  t : ℝ;  ht : t = 1 ∨ t = -1
  --> ⊢ 0 ≤ Bare F v (f + s • (Rf v) f + t • (Rf (oth v)) (f + s • (Rf v) f))
  have s0 := sec v f hs
  --> s0 : Sec v s (f + s • (Rf v) f)
  generalize f + s • Rf v f = g at s0 ⊢
  --> g : Sw Space;  s0 : Sec v s g  ⊢ 0 ≤ Bare F v (g + t • (Rf (oth v)) g)
  have s1 : Sec v s (g + t • Rf (oth v) g) := fun x => by
    --> x : Space  ⊢ (g + t • (Rf (oth v)) g) ((rf v) x) = s * (g + t • (Rf (oth v)) g) x
    change g _ + t * g (rf _ (rf _ _)) = s * (g _ + t * g (rf _ _)); rw [rf_comm, s0, s0]; /-> ⊢ s * g x + t * (s * g ((rf (oth v)) x)) = s * (g x + t * g ((rf (oth v)) x)) -/ ring
  have s2 := sec (oth v) g ht
  --> s2 : Sec (oth v) t (g + t • (Rf (oth v)) g)
  generalize g + t • Rf (oth v) g = u at s1 s2 ⊢
  --> u : Sw Space;  s1 : Sec v s u;  s2 : Sec (oth v) t u  ⊢ 0 ≤ Bare F v u
  obtain ⟨e2, e3, k2, k3⟩ := F.f_trade
  --> e2 : en 2 = 0;  e3 : en 3 = 0;  k2 : kap 2 + cst 2 ≤ kap 0 + cst 0 + nu 0 + 2 * trade
  --> k3 : kap 3 + cst 3 ≤ kap 0 + cst 0 + nu 0 - 2 * trade
  have odd {k} (h : Sec k (-1) u) : ip (phi v) u = 0 := by
    have := ((iI (phi v) u).rf k).same ((iI (phi v) u).mul (-1)) fun x => by rw [h, phi_sec F]; /-> x : Space  ⊢ 1 * (phi v) x * (-1 * u x) = -1 * ((phi v) x * u x) -/ ring
    --> this : (ip (phi v)) u = -1 * (ip (phi v)) u
    linarith
  have q (z) (hz : z < 4) (h : scr z = 0) : Q1 F v z u u ≤ H1 F v u u + (kap z + cst z) * ip u u := by
    simpa only [h, Nat.cast_zero, zero_mul, add_zero] using Q1_le F hz v u
  have b2 (h : Sec v (-1) u) := (count (v := v) (z := 2) F (by omega) u h (by simp [Ef, e2])).trans (q 2 (by omega) rfl)
  --> b2 : Sec v (-1) u → 0 ≤ ((H1 F v) u) u + (kap 2 + cst 2) * (ip u) u
  have b3 (h : Sec (oth v) (-1) u) := (count (v := v) (z := 3) F (by omega) u h (by simp [Ef, e3])).trans (q 3 (by omega) rfl)
  --> b3 : Sec (oth v) (-1) u → 0 ≤ ((H1 F v) u) u + (kap 3 + cst 3) * (ip u) u
  have k2 := mul_le_mul_of_nonneg_right k2 (ip_nonneg u)
  --> k2 : (kap 2 + cst 2) * (ip u) u ≤ (kap 0 + cst 0 + nu 0 + 2 * trade) * (ip u) u
  have k3 := mul_le_mul_of_nonneg_right k3 (ip_nonneg u)
  --> k3 : (kap 3 + cst 3) * (ip u) u ≤ (kap 0 + cst 0 + nu 0 - 2 * trade) * (ip u) u
  rw [Bare, s1.eq, s2.eq, map_smul, map_smul, smul_eq_mul, smul_eq_mul]
  --> ⊢ 0 ≤ ((H1 F v) u) u + (kap 0 + cst 0 + nu 0) * (ip u) u + (mu 0 - nu 0) * (ip (phi v)) u ^ 2 + trade * (t * (ip u) u - s * (ip u) u)
  rcases hs with rfl | rfl <;> rcases ht with rfl | rfl
  --> s0 : Sec v 1 g;  s1 : Sec v 1 u;  s2 : Sec (oth v) 1 u
  --> ⊢ 0 ≤ … + trade * (1 * (ip u) u - 1 * (ip u) u)
  · linarith [temple1 F (z := 0) (by omega) v u s1, q 0 (by omega) rfl]
  --> s0 : Sec v 1 g;  s1 : Sec v 1 u;  s2 : Sec (oth v) (-1) u
  --> ⊢ 0 ≤ … + trade * (-1 * (ip u) u - 1 * (ip u) u)
  · rw [odd s2]; /-> ⊢ 0 ≤ … + (mu 0 - nu 0) * 0 ^ 2 + … -/ linarith [b3 s2]
  --> s0 : Sec v (-1) g;  s1 : Sec v (-1) u;  s2 : Sec (oth v) 1 u
  --> ⊢ 0 ≤ … + trade * (1 * (ip u) u - -1 * (ip u) u)
  · rw [odd s1]; linarith [b2 s1]
  --> s0 : Sec v (-1) g;  s1 : Sec v (-1) u;  s2 : Sec (oth v) (-1) u
  --> ⊢ 0 ≤ … + trade * (-1 * (ip u) u - -1 * (ip u) u)
  · rw [odd s1]; linarith [b2 s1, b3 s2]

end DM
end

/-! ## The repulsion screens the donor, in the manner of Hill -/
noncomputable section
namespace DM
open Real Finset Numerics

def Rr (x : Space) : ℝ := √(‖x‖ ^ 2 + m2)
def Phi : Sw PP := tens (phi 0) (phi 2)
theorem HasI.neg {G : Space → ℝ} {c} (h : HasI G c) : HasI (fun x => G (-x)) c :=
  ⟨h.1.comp_neg, (integral_neg_eq_self G volume).trans h.2⟩
theorem temp_sq : Temp fun x : Space => ‖x‖ ^ 2 := Function.hasTemperateGrowth_norm_sq Space
theorem wt_norm {X : Type} [NormedAddCommGroup X] [NormedSpace ℝ X] [FiniteDimensional ℝ X] [MeasureSpace X]
    [BorelSpace X] [(volume : Measure X).IsAddHaarMeasure] {L : X → Space} (h : L.HasTemperateGrowth) :
    Wt fun x => ‖L x‖ :=
  ((wt_temp (temp_sq.comp h)).add wt_one).mono h.1.continuous.norm.measurable fun x => by
    --> ⊢ |‖L x‖| ≤ ((fun x => ‖x‖ ^ 2) ∘ L) x + 1
    simp only [abs_norm, Function.comp]; /-> ⊢ ‖L x‖ ≤ ‖L x‖ ^ 2 + 1 -/ nlinarith [sq_nonneg (‖L x‖ - 1), norm_nonneg (L x)]
theorem wt_D : Wt fun z : PP => ‖z.1 - z.2‖ := wt_norm L3.hasTemperateGrowth

variable (F : Facts)
include F
theorem Rr_pos (x) : 0 < Rr x := by signs; unfold Rr; /-> Z0 : 0 < Z;  ga0 : 0 < gam;  al0 : 0 < alpha;  be0 : 0 < beta;  k00 : 0 < k0;  k10 : 0 ≤ k1;  t00 : 0 < t0;  t10 : 0 < t1;  ep0 : 0 < eps0;  m20 : 0 < m2;  de0 : 0 < delta;  cc0 : 0 < cc  ⊢ 0 < √(‖x‖ ^ 2 + m2) -/ positivity
theorem Rr_sq (x) : Rr x ^ 2 = ‖x‖ ^ 2 + m2 := by signs; exact sq_sqrt (by positivity)
theorem temp_R : Temp Rr := by
  signs
  --> Z0 : 0 < Z;  ga0 : 0 < gam;  al0 : 0 < alpha;  be0 : 0 < beta;  k00 : 0 < k0;  k10 : 0 ≤ k1
  --> t00 : 0 < t0;  t10 : 0 < t1;  ep0 : 0 < eps0;  m20 : 0 < m2;  de0 : 0 < delta;  cc0 : 0 < cc
  have := (Function.HasTemperateGrowth.const √m2).mul ((Function.hasTemperateGrowth_one_add_norm_sq_rpow Space (1 / 2)).comp
    ((√m2)⁻¹ • ContinuousLinearMap.id ℝ Space).hasTemperateGrowth)
  --> this : Function.HasTemperateGrowth ((fun x => √m2) * (fun x => (1 + ‖x‖ ^ 2) ^ (1 / 2)) ∘ ⇑((√m2)⁻¹ • ContinuousLinearMap.id ℝ Space))
  convert this using 1
  --> ⊢ Rr = (fun x => √m2) * (fun x => (1 + ‖x‖ ^ 2) ^ (1 / 2)) ∘ ⇑((√m2)⁻¹ • ContinuousLinearMap.id ℝ Space)
  funext x
  --> x : Space
  --> ⊢ Rr x = ((fun x => √m2) * (fun x => (1 + ‖x‖ ^ 2) ^ (1 / 2)) ∘ ⇑((√m2)⁻¹ • ContinuousLinearMap.id ℝ Space)) x
  simp only [Pi.mul_apply, Function.comp, ← sqrt_eq_rpow, ← sqrt_mul m20.le, Rr]
  --> ⊢ √(‖x‖ ^ 2 + m2) = √(m2 * (1 + ‖((√m2)⁻¹ • ContinuousLinearMap.id ℝ Space) x‖ ^ 2))
  congr 1
  --> ⊢ ‖x‖ ^ 2 + m2 = m2 * (1 + ‖((√m2)⁻¹ • ContinuousLinearMap.id ℝ Space) x‖ ^ 2)
  simp [norm_smul, mul_pow, sq_sqrt m20.le]; field_simp; /-> ⊢ ‖x‖ ^ 2 + m2 = m2 + ‖x‖ ^ 2 -/ ring
theorem temp_U : Temp fun x : Space => U ‖x‖ := by
  signs
  --> Z0 : 0 < Z;  ga0 : 0 < gam;  al0 : 0 < alpha;  be0 : 0 < beta;  k00 : 0 < k0;  k10 : 0 ≤ k1
  --> t00 : 0 < t0;  t10 : 0 < t1;  ep0 : 0 < eps0;  m20 : 0 < m2;  de0 : 0 < delta;  cc0 : 0 < cc
  simp only [U, one_div]
  --> ⊢ Temp fun x => (√(‖x‖ ^ 2 + m2) + delta)⁻¹
  exact temp_inv ((temp_R F).add (.const delta)) de0 fun x => le_add_of_nonneg_left (sqrt_nonneg _)
theorem phi_even (v x) : phi v (-x) = phi v x := by
  simp only [phi, lc_apply]
  --> ⊢ ∑ i ∈ range nphi, pc i * (g1 v (pa i) (pb i)) (-x) = ∑ i ∈ range nphi, pc i * (g1 v (pa i) (pb i)) x
  refine sum_congr rfl fun i hi => ?_
  --> i : ℕ;  hi : i ∈ range nphi  ⊢ pc i * (g1 v (pa i) (pb i)) (-x) = pc i * (g1 v (pa i) (pb i)) x
  have p := p_pos F (mem_range.1 hi)
  --> p : 0 < pa i ∧ 0 < pb i
  simp [g1_apply p.1 p.2, q1]
theorem moment (v) : wip (wt_temp temp_sq) (phi v) (phi v) ≤ m2 := by
  obtain ⟨p0, p1⟩ := F.f_ppos
  --> p0 : 0 < ps;  p1 : ∀ i < nphi, ps < pa i ∧ ps < pb i
  have p {i} (hi : i < nphi) : 0 < pa i - ps ∧ 0 < pb i - ps := ⟨sub_pos.2 (p1 i hi).1, sub_pos.2 (p1 i hi).2⟩
  have h := F.f_moment
  --> h : ∑ i ∈ range nphi, ∑ j ∈ range nphi, pc i * pc j * ov1 (pa i - ps + pa j) (pb i - ps + pb j) ≤ 1 + π * ps * m2
  rw [← ip_list (v := v) p (p_pos F), ← phi] at h
  --> h : (ip (∑ i ∈ range nphi, pc i • g1 v (pa i - ps) (pb i - ps))) (phi v) ≤ 1 + π * ps * m2
  refine le_of_mul_le_mul_left (le_of_add_le_add_left (le_trans ?_ h)) (by positivity)
  --> ⊢ 1 + π * ps * ((wip ⋯) (phi v)) (phi v) ≤ (ip (∑ i ∈ range nphi, pc i • g1 v (pa i - ps) (pb i - ps))) (phi v)
  rw [← phi_norm F v]
  --> ⊢ (ip (phi v)) (phi v) + π * ps * ((wip ⋯) (phi v)) (phi v) ≤ …
  refine ((iI _ _).add ((wI _ _ _).mul _)).le (iI _ _) fun x => ?_
  --> x : Space  ⊢ (phi v) x * (phi v) x + π * ps * (‖x‖ ^ 2 * ((phi v) x * (phi v) x)) ≤ … x * (phi v) x
  have e : (∑ i ∈ range nphi, pc i • g1 v (pa i - ps) (pb i - ps)) x = exp (ps * (π * ‖x‖ ^ 2)) * phi v x := by
    simp only [phi, lc_apply, mul_sum]
    --> ⊢ ∑ i ∈ range nphi, pc i * (g1 v (pa i - ps) (pb i - ps)) x = ∑ i ∈ range nphi, rexp (ps * (π * ‖x‖ ^ 2)) * (pc i * (g1 v (pa i) (pb i)) x)
    refine sum_congr rfl fun i hi => ?_
    --> i : ℕ;  hi : i ∈ range nphi
    --> ⊢ pc i * (g1 v (pa i - ps) (pb i - ps)) x = rexp (ps * (π * ‖x‖ ^ 2)) * (pc i * (g1 v (pa i) (pb i)) x)
    have hi := mem_range.1 hi
    --> hi : i < nphi
    rw [g1_apply (p hi).1 (p hi).2, g1_apply (p_pos F hi).1 (p_pos F hi).2, sub_eq_add_neg, sub_eq_add_neg, q1_add,
      q1_iso, neg_add, exp_add, neg_mul, neg_neg]; /-> ⊢ pc i * (rexp (-q1 v (pa i) (pb i) x) * rexp (ps * (π * ‖x‖ ^ 2))) = rexp (ps * (π * ‖x‖ ^ 2)) * (pc i * rexp (-q1 v (pa i) (pb i) x)) -/ ring
  rw [e]
  --> ⊢ … ≤ rexp (ps * (π * ‖x‖ ^ 2)) * (phi v) x * (phi v) x
  linarith [mul_le_mul_of_nonneg_right (add_one_le_exp (ps * (π * ‖x‖ ^ 2))) (sq_nonneg (phi v x))]
theorem dist_le (v) (η : Sw Space) : wip wt_D (tens (phi v) η) (tens (phi v) η) ≤ wip (wt_temp (temp_R F)) η η := by
  have w (y : Space) : Wt fun x => ‖x - y‖ := wt_norm (by fun_prop)
  refine ((wI wt_D _ _).snd fun y => ((wI (w y) (phi v) (phi v)).mul (η y * η y)).congr fun x => by simp; ring).le
    (wI _ _ _) fun y => ?_
  --> y : Space  ⊢ η y * η y * ((wip ⋯) (phi v)) (phi v) ≤ Rr y * (η y * η y)
  rw [mul_comm]
  --> ⊢ ((wip ⋯) (phi v)) (phi v) * (η y * η y) ≤ Rr y * (η y * η y)
  refine mul_le_mul_of_nonneg_right (le_of_mul_le_mul_left ?_ (Rr_pos F y)) (mul_self_nonneg _)
  --> ⊢ Rr y * ((wip ⋯) (phi v)) (phi v) ≤ Rr y * Rr y
  have := (((wI (w y) (phi v) (phi v)).add (wI (w y) (phi v) (phi v)).neg).mul (Rr y)).le
    ((wI (wt_temp temp_sq) (phi v) (phi v)).add ((iI (phi v) (phi v)).mul (Rr y ^ 2 + ‖y‖ ^ 2))) fun x => by
      --> x : Space
      --> ⊢ Rr y * (‖x - y‖ * ((phi v) x * (phi v) x) + ‖-x - y‖ * ((phi v) (-x) * (phi v) (-x))) ≤ ‖x‖ ^ 2 * ((phi v) x * (phi v) x) + (Rr y ^ 2 + ‖y‖ ^ 2) * ((phi v) x * (phi v) x)
      have h : Rr y * (‖x - y‖ + ‖-x - y‖) ≤ ‖x‖ ^ 2 + Rr y ^ 2 + ‖y‖ ^ 2 := by
        have := norm_sub_sq_real (-x) y
        --> this : ‖-x - y‖ ^ 2 = ‖-x‖ ^ 2 - 2 * inner ℝ (-x) y + ‖y‖ ^ 2
        rw [norm_neg, inner_neg_left] at this
        --> this : ‖-x - y‖ ^ 2 = ‖x‖ ^ 2 - 2 * -inner ℝ x y + ‖y‖ ^ 2
        linarith [norm_sub_sq_real x y, sq_nonneg (Rr y - ‖x - y‖), sq_nonneg (Rr y - ‖-x - y‖)]
      rw [phi_even F]; /-> ⊢ Rr y * (‖x - y‖ * ((phi v) x * (phi v) x) + ‖-x - y‖ * ((phi v) x * (phi v) x)) ≤ … -/ linarith [mul_le_mul_of_nonneg_right h (sq_nonneg (phi v x))]
  --> this : Rr y * (((wip ⋯) (phi v)) (phi v) + ((wip ⋯) (phi v)) (phi v)) ≤ ((wip ⋯) (phi v)) (phi v) + (Rr y ^ 2 + ‖y‖ ^ 2) * (ip (phi v)) (phi v)
  rw [phi_norm F] at this
  --> this : … ≤ ((wip ⋯) (phi v)) (phi v) + (Rr y ^ 2 + ‖y‖ ^ 2) * 1
  linarith [moment F v, Rr_sq F y]

theorem le_nonneg (k) : 0 ≤ Numerics.le k := by
  unfold Numerics.le; split_ifs with h
  --> h : k < gn 5  ⊢ 0 ≤ ge 5 k
  exacts [(F.f_gpos 5 (by omega) k h).2.le, le_rfl]
theorem r_pos {n} (hn : n < nrho) : 0 < ra n ∧ 0 < rb n := by
  have h0 : 0 < np2 := Nat.pos_of_mul_pos_left (Nat.zero_lt_of_lt hn)
  have hi := Nat.div_lt_of_lt_mul (Nat.mod_lt n h0)
  --> hi : n % (nphi * nphi) / nphi < nphi
  obtain ⟨_, _⟩ := p_pos F hi
  --> left✝ : 0 < pa (n % (nphi * nphi) / nphi);  right✝ : 0 < pb (n % (nphi * nphi) / nphi)
  obtain ⟨_, _⟩ := p_pos F (Nat.mod_lt (n % np2) (Nat.zero_lt_of_lt hi))
  --> left✝ : 0 < pa (n % np2 % nphi);  right✝ : 0 < pb (n % np2 % nphi)
  have := le_nonneg F (n / np2)
  --> this : 0 ≤ le (n / np2)
  unfold ra rb; /-> ⊢ 0 < le (n / np2) + (pa (n % np2 / nphi) + pa (n % np2 % nphi)) ∧ 0 < le (n / np2) + (pb (n % np2 / nphi) + pb (n % np2 % nphi)) -/ constructor <;> positivity
theorem rho_apply (v x) : ∑ n ∈ range nrho, Numerics.rw n * g1 v (ra n) (rb n) x = (Lr (Rr x) + delta) * (phi v x * phi v x) := by
  let G (k i j) := lv k * (pc i * pc j) * g1 v (Numerics.le k + (pa i + pa j)) (Numerics.le k + (pb i + pb j)) x
  have e : Lr (Rr x) + delta = ∑ k ∈ range (gn 5 + 1), lv k * exp (-(Numerics.le k * (π * ‖x‖ ^ 2))) := by
    have : ∑ k ∈ range (gn 5), lv k * exp (-(Numerics.le k * (π * ‖x‖ ^ 2))) = -gsum 5 (π * Rr x ^ 2) := by
      rw [gsum, ← sum_neg_distrib]
      --> ⊢ … = ∑ x_1 ∈ range (gn 5), -(gw 5 x_1 * rexp (-(ge 5 x_1 * (π * Rr x ^ 2))))
      refine sum_congr rfl fun k hk => ?_
      --> k : ℕ;  hk : k ∈ range (gn 5)
      --> ⊢ lv k * rexp (-(le k * (π * ‖x‖ ^ 2))) = -(gw 5 k * rexp (-(ge 5 k * (π * Rr x ^ 2))))
      simp only [lv, Numerics.le, mem_range.1 hk, if_true, Rr_sq F, mul_add, neg_add, exp_add]; /-> ⊢ -gw 5 k * rexp (-(ge 5 k * (π * m2))) * rexp (-(ge 5 k * (π * ‖x‖ ^ 2))) = -(gw 5 k * (rexp (-(ge 5 k * (π * ‖x‖ ^ 2))) * rexp (-(ge 5 k * (π * m2))))) -/ ring
    rw [sum_range_succ, this]; simp [lv, Numerics.le, Lr]; /-> ⊢ L0 - gsum 5 (π * Rr x ^ 2) + delta = -gsum 5 (π * Rr x ^ 2) + (L0 + delta) -/ ring
  refine (sum_flat (gn 5 + 1) np2 fun k n => G k (n / nphi) (n % nphi)).trans ?_
  --> ⊢ ∑ i ∈ range (gn 5 + 1), ∑ j ∈ range np2, G i (j / nphi) (j % nphi) = …
  rw [e, sum_mul]
  --> ⊢ … = ∑ i ∈ range (gn 5 + 1), lv i * rexp (-(le i * (π * ‖x‖ ^ 2))) * ((phi v) x * (phi v) x)
  refine sum_congr rfl fun k _ => (sum_flat nphi nphi (G k)).trans ?_
  --> k : ℕ;  x✝ : k ∈ range (gn 5 + 1)
  --> ⊢ ∑ i ∈ range nphi, ∑ j ∈ range nphi, G k i j = lv k * rexp (-(le k * (π * ‖x‖ ^ 2))) * ((phi v) x * (phi v) x)
  rw [phi, lc_apply, sum_mul_sum]
  --> ⊢ … = … * ∑ i ∈ range nphi, ∑ j ∈ range nphi, pc i * (g1 v (pa i) (pb i)) x * (pc j * (g1 v (pa j) (pb j)) x)
  simp only [mul_sum]
  --> ⊢ … = ∑ x_1 ∈ range nphi, ∑ i ∈ range nphi, … * (pc x_1 * (g1 v (pa x_1) (pb x_1)) x * (pc i * (g1 v (pa i) (pb i)) x))
  refine sum_congr rfl fun i hi => sum_congr rfl fun j hj => ?_
  --> i : ℕ;  hi : i ∈ range nphi;  j : ℕ;  hj : j ∈ range nphi
  --> ⊢ G k i j = … * (pc i * (g1 v (pa i) (pb i)) x * (pc j * (g1 v (pa j) (pb j)) x))
  obtain ⟨a, b⟩ := p_pos F (mem_range.1 hi)
  --> a : 0 < pa i;  b : 0 < pb i
  obtain ⟨c, d⟩ := p_pos F (mem_range.1 hj)
  --> c : 0 < pa j;  d : 0 < pb j
  have := le_nonneg F k
  --> this : 0 ≤ le k
  simp only [G]
  --> ⊢ lv k * (pc i * pc j) * (g1 v (le k + (pa i + pa j)) (le k + (pb i + pb j))) x = …
  rw [g1_apply a b, g1_apply c d, g1_apply (by positivity) (by positivity)]
  --> ⊢ lv k * (pc i * pc j) * rexp (-q1 v (le k + (pa i + pa j)) (le k + (pb i + pb j)) x) = … * (pc i * rexp (-q1 v (pa i) (pb i) x) * (pc j * rexp (-q1 v (pa j) (pb j) x)))
  simp only [q1_add, q1_iso, neg_add, exp_add]; /-> ⊢ lv k * (pc i * pc j) * (rexp (-(le k * (π * ‖x‖ ^ 2))) * (rexp (-q1 v (pa i) (pb i) x) * rexp (-q1 v (pa j) (pb j) x))) = … -/ ring
theorem crossI : HasI (fun z : PP => Lr ‖z.1 - z.2‖ * ((Lr (Rr z.1) + delta) * (phi 0 z.1 * phi 0 z.1) *
    ((Lr (Rr z.2) + delta) * (phi 2 z.2 * phi 2 z.2)))) cross := by
  have e (r) : Lr r = ∑ k ∈ range (gn 5 + 1), lw k * exp (-(Numerics.le k * (π * r ^ 2))) := by
    rw [sum_range_succ, Lr, sub_eq_neg_add, gsum, ← sum_neg_distrib]
    --> ⊢ ∑ x ∈ range (gn 5), -(gw 5 x * rexp (-(ge 5 x * (π * r ^ 2)))) + L0 = ∑ x ∈ range (gn 5), lw x * rexp (-(le x * (π * r ^ 2))) + lw (gn 5) * rexp (-(le (gn 5) * (π * r ^ 2)))
    congr 1
    --> ⊢ ∑ x ∈ range (gn 5), -(gw 5 x * rexp (-(ge 5 x * (π * r ^ 2)))) = ∑ x ∈ range (gn 5), lw x * rexp (-(le x * (π * r ^ 2)))
    · exact sum_congr rfl fun k hk => by simp [lw, Numerics.le, mem_range.1 hk]
    --> ⊢ L0 = lw (gn 5) * rexp (-(le (gn 5) * (π * r ^ 2)))
    · simp [lw, Numerics.le]
  simp only [← rho_apply F, sum_mul_sum]
  --> ⊢ HasI (fun z => Lr ‖z.1 - z.2‖ * ∑ i ∈ range nrho, ∑ j ∈ range nrho, rw i * (g1 0 (ra i) (rb i)) z.1 * (rw j * (g1 2 (ra j) (rb j)) z.2)) cross
  simp only [mul_sum]
  --> ⊢ HasI (fun z => ∑ x ∈ range nrho, ∑ i ∈ range nrho, Lr ‖z.1 - z.2‖ * (rw x * (g1 0 (ra x) (rb x)) z.1 * (rw i * (g1 2 (ra i) (rb i)) z.2))) cross
  refine HasI.sum _ fun i hi => HasI.sum _ fun j hj => ?_
  --> i : ℕ;  hi : i ∈ range nrho;  j : ℕ;  hj : j ∈ range nrho
  --> ⊢ HasI (fun z => Lr ‖z.1 - z.2‖ * (rw i * (g1 0 (ra i) (rb i)) z.1 * (rw j * (g1 2 (ra j) (rb j)) z.2))) (rw i * rw j * ∑ k ∈ range (gn 5 + 1), lw k / √(tri (rb i) (ra j) (le k) * tri (ra i) (ra j) (le k) * tri (ra i) (rb j) (le k)))
  obtain ⟨a, b⟩ := r_pos F (mem_range.1 hi)
  --> a : 0 < ra i;  b : 0 < rb i
  obtain ⟨c, d⟩ := r_pos F (mem_range.1 hj)
  --> c : 0 < ra j;  d : 0 < rb j
  refine ((HasI.sum _ (F := fun k z => lw k * g2 (pr 0 2 (ra i) (rb i) (ra j) (rb j) (Numerics.le k)) z)
    fun k _ => ?_).mul _).congr fun z => ?_
  --> k : ℕ;  x✝ : k ∈ range (gn 5 + 1)
  --> ⊢ HasI (fun z => lw k * (g2 (pr 0 2 (ra i) (rb i) (ra j) (rb j) (le k))) z) (lw k / …)
  · convert (g2I (pr_pos (v := 0) (v' := 2) a b c d (le_nonneg F k))).mul (lw k) using 1
    --> ⊢ lw k / … = lw k * ov (pr 0 2 (ra i) (rb i) (ra j) (rb j) (le k))
    simp only [ov, pr, dt_ent]; /-> ⊢ … = lw k * (1 / √(tri (if 0 = ↑0 then rb i else ra i) (if 0 = ↑2 then rb j else ra j) (le k) * tri (if 1 = ↑0 then rb i else ra i) (if 1 = ↑2 then rb j else ra j) (le k) * tri (if 2 = ↑0 then rb i else ra i) (if 2 = ↑2 then rb j else ra j) (le k))) -/ exact div_eq_mul_one_div _ _
  --> z : PP
  --> ⊢ rw i * rw j * ∑ i_1 ∈ range (gn 5 + 1), lw i_1 * (g2 (pr 0 2 (ra i) (rb i) (ra j) (rb j) (le i_1))) z = …
  · simp only [e, sum_mul, mul_sum, g2_pr a b c d (le_nonneg F _)]
    --> ⊢ ∑ i_1 ∈ range (gn 5 + 1), rw i * rw j * (lw i_1 * ((g1 0 (ra i) (rb i)) z.1 * (g1 2 (ra j) (rb j)) z.2 * rexp (-(le i_1 * (π * ‖z.1 - z.2‖ ^ 2))))) = ∑ i_1 ∈ range (gn 5 + 1), lw i_1 * rexp (-(le i_1 * (π * ‖z.1 - z.2‖ ^ 2))) * …
    exact sum_congr rfl fun k _ => by ring

theorem hs_bound : ∃ G d, HasI G d ∧ d ≤ delta ^ 2 ∧
    ∀ z : PP, ((‖z.1 - z.2‖ - cc * ((Rr z.1 + delta) * (Rr z.2 + delta))) * Phi z) ^ 2 ≤ G z := by
  signs
  --> Z0 : 0 < Z;  ga0 : 0 < gam;  al0 : 0 < alpha;  be0 : 0 < beta;  k00 : 0 < k0;  k10 : 0 ≤ k1
  --> t00 : 0 < t0;  t10 : 0 < t1;  ep0 : 0 < eps0;  m20 : 0 < m2;  de0 : 0 < delta;  cc0 : 0 < cc
  have n1 (v) : HasI (fun x => phi v x * phi v x) 1 := phi_norm F v ▸ iI _ _
  have n2 (v) := wI (wt_temp temp_sq) (phi v) (phi v)
  --> n2 : ∀ (v : Fin 3), HasI (fun x => ‖x‖ ^ 2 * ((phi v) x * (phi v) x)) (((wip ⋯) (phi v)) (phi v))
  have odd (v) (d : Fin 3) : HasI (fun x : Space => x d * (phi v x * phi v x)) 0 := by
    have h : HasI (fun x : Space => x d * (phi v x * phi v x)) _ := wI (wt_temp (EuclideanSpace.proj d).hasTemperateGrowth) _ _
    --> h : HasI (fun x => x.ofLp d * ((phi v) x * (phi v) x)) (((wip ⋯) (phi v)) (phi v))
    have := (h.mul (-1)).same h.neg fun x => by simp [phi_even F]
    --> this : -1 * ((wip ⋯) (phi v)) (phi v) = ((wip ⋯) (phi v)) (phi v)
    exact ⟨h.1, h.2.trans (by linarith)⟩
  have n3 (v) : ∃ c, HasI (fun x => (Rr x + delta) ^ 2 * (phi v x * phi v x)) c ∧ 0 ≤ c ∧ c ≤ (√(2 * m2) + delta) ^ 2 := by
    have h1 := (iI (mulT Rr (phi v)) (mulT Rr (phi v))).same ((n2 v).add ((n1 v).mul m2)) fun x => by
      --> x : Space
      --> ⊢ ((mulT Rr) (phi v)) x * ((mulT Rr) (phi v)) x = ‖x‖ ^ 2 * ((phi v) x * (phi v) x) + m2 * ((phi v) x * (phi v) x)
      rw [mulT_apply (temp_R F)]; /-> ⊢ Rr x * (phi v) x * (Rr x * (phi v) x) = ‖x‖ ^ 2 * ((phi v) x * (phi v) x) + m2 * ((phi v) x * (phi v) x) -/ linear_combination phi v x ^ 2 * Rr_sq F x
    --> h1 : (ip ((mulT Rr) (phi v))) ((mulT Rr) (phi v)) = ((wip ⋯) (phi v)) (phi v) + m2 * 1
    refine ⟨_, (iI (mulT Rr (phi v) + delta • phi v) (mulT Rr (phi v) + delta • phi v)).congr fun x => by
      --> x : Space  ⊢ ((mulT Rr) (phi v) + delta • phi v) x * ((mulT Rr) (phi v) + delta • phi v) x = …
      simp [mulT_apply (temp_R F)]; ring, ip_nonneg _, ?_⟩
    --> ⊢ (ip ((mulT Rr) (phi v) + delta • phi v)) ((mulT Rr) (phi v) + delta • phi v) ≤ (√(2 * m2) + delta) ^ 2
    rw [← nrm_sq]
    --> ⊢ nrm ((mulT Rr) (phi v) + delta • phi v) ^ 2 ≤ (√(2 * m2) + delta) ^ 2
    refine pow_le_pow_left₀ (nrm_nonneg _) ((nrm_add _ _).trans (add_le_add (sqrt_le_sqrt ?_) ?_)) 2
    --> ⊢ (ip ((mulT Rr) (phi v))) ((mulT Rr) (phi v)) ≤ 2 * m2
    · linarith [moment F v]
    --> ⊢ nrm (delta • phi v) ≤ delta
    · simp [nrm, phi_norm F, sqrt_mul_self de0.le]
  obtain ⟨c0, a0, b0, d0⟩ := n3 0
  --> c0 : ℝ;  a0 : HasI (fun x => (Rr x + delta) ^ 2 * ((phi 0) x * (phi 0) x)) c0;  b0 : 0 ≤ c0
  --> d0 : c0 ≤ (√(2 * m2) + delta) ^ 2
  obtain ⟨c2, a2, b2, d2⟩ := n3 2
  --> c2 : ℝ;  a2 : HasI (fun x => (Rr x + delta) ^ 2 * ((phi 2) x * (phi 2) x)) c2;  b2 : 0 ≤ c2
  --> d2 : c2 ≤ (√(2 * m2) + delta) ^ 2
  refine ⟨_, _, (((((n2 0).tens (n1 2)).add ((n1 0).tens (n2 2))).sub
    ((HasI.sum univ fun d _ => (odd 0 d).tens (odd 2 d)).mul 2)).sub ((crossI F).mul (2 * cc))).add
    ((a0.tens a2).mul (cc ^ 2)), ?_, fun z => ?_⟩
  --> ⊢ ((wip ⋯) (phi 0)) (phi 0) * 1 + 1 * ((wip ⋯) (phi 2)) (phi 2) - 2 * ∑ i, 0 * 0 - 2 * cc * cross + cc ^ 2 * (c0 * c2) ≤ delta ^ 2
  · simp only [mul_zero, sum_const_zero]
    --> ⊢ … - 0 - 2 * cc * cross + cc ^ 2 * (c0 * c2) ≤ delta ^ 2
    linarith [F.f_cross, moment F 0, moment F 2,
      mul_le_mul_of_nonneg_left (mul_le_mul d0 d2 b2 (sq_nonneg _)) (sq_nonneg cc)]
  --> z : PP  ⊢ (long)
  · have p (x) : 0 ≤ Lr (Rr x) + delta := by
      linarith [F.f_Lpos, Lr_mono F (sqrt_nonneg m2) (show √m2 ≤ Rr x from sqrt_le_sqrt (by simp))]
    have q (x) : Lr (Rr x) + delta ≤ Rr x + delta := by linarith [Lr_le F (Rr_pos F x).le]
    have h := mul_le_mul_of_nonneg_right (mul_le_mul (Lr_le F (norm_nonneg (z.1 - z.2)))
      (mul_le_mul (q z.1) (q z.2) (p _) ((p _).trans (q _))) (mul_nonneg (p _) (p _)) (norm_nonneg _))
      (mul_nonneg cc0.le (sq_nonneg (phi 0 z.1 * phi 2 z.2)))
    --> h : Lr ‖z.1 - z.2‖ * ((Lr (Rr z.1) + delta) * (Lr (Rr z.2) + delta)) * (cc * ((phi 0) z.1 * (phi 2) z.2) ^ 2) ≤ ‖z.1 - z.2‖ * ((Rr z.1 + delta) * (Rr z.2 + delta)) * (cc * ((phi 0) z.1 * (phi 2) z.2) ^ 2)
    --> ⊢ (long)
    have e := congrArg (· * (phi 0 z.1 * phi 2 z.2) ^ 2) (norm_sub_sq_real z.1 z.2)
    --> e : ‖z.1 - z.2‖ ^ 2 * ((phi 0) z.1 * (phi 2) z.2) ^ 2 = (‖z.1‖ ^ 2 - 2 * inner ℝ z.1 z.2 + ‖z.2‖ ^ 2) * ((phi 0) z.1 * (phi 2) z.2) ^ 2
    --> ⊢ (long)
    simp only [← b3_eq, b3] at e
    --> e : … = (‖z.1‖ ^ 2 - 2 * (z.1.ofLp 0 * z.2.ofLp 0 + z.1.ofLp 1 * z.2.ofLp 1 + z.1.ofLp 2 * z.2.ofLp 2) + ‖z.2‖ ^ 2) * ((phi 0) z.1 * (phi 2) z.2) ^ 2
    --> ⊢ (long)
    simp only [Phi, tens_apply, Fin.sum_univ_three]
    linarith

theorem repulsion (u : Sw PP) (h : ip Phi u = 0) :
    wip (wt_U F) (Op u (phi 2)) (Op u (phi 2)) + wip (wt_U F) (Op (sw u) (phi 0)) (Op (sw u) (phi 0)) ≤ C3 u u := by
  signs
  --> Z0 : 0 < Z;  ga0 : 0 < gam;  al0 : 0 < alpha;  be0 : 0 < beta;  k00 : 0 < k0;  k10 : 0 ≤ k1
  --> t00 : 0 < t0;  t10 : 0 < t1;  ep0 : 0 < eps0;  m20 : 0 < m2;  de0 : 0 < delta;  cc0 : 0 < cc
  have div (f : Sw Space) : ∃ η : Sw Space, (∀ x, f x = (Rr x + delta) * η x) ∧ ip η f = wip (wt_U F) f f ∧
      ip η f = wip (wt_temp (temp_R F)) η η + delta * ip η η := by
    have e (x) : f x = (Rr x + delta) * mulT (fun x => U ‖x‖) f x := by
      rw [mulT_apply (temp_U F), U, Rr]; /-> ⊢ f x = (√(‖x‖ ^ 2 + m2) + delta) * (1 / (√(‖x‖ ^ 2 + m2) + delta) * f x) -/ field_simp
    exact ⟨_, e, (iI _ _).same (wI _ _ _) fun x => by rw [mulT_apply (temp_U F)]; /-> x : Space  ⊢ U ‖x‖ * f x * f x = U ‖x‖ * (f x * f x) -/ ring,
      (iI _ _).same ((wI _ _ _).add ((iI _ _).mul _)) fun x => by rw [e x]; /-> x : Space  ⊢ ((mulT fun x => U ‖x‖) f) x * ((Rr x + delta) * ((mulT fun x => U ‖x‖) f) x) = Rr x * (((mulT fun x => U ‖x‖) f) x * ((mulT fun x => U ‖x‖) f) x) + delta * (((mulT fun x => U ‖x‖) f) x * ((mulT fun x => U ‖x‖) f) x) -/ ring⟩
  obtain ⟨a, a1, a2, a3⟩ := div (Op u (phi 2))
  --> a : Sw Space;  a1 : ∀ (x : Space), (Op u (phi 2)) x = (Rr x + delta) * a x
  --> a2 : (ip a) (Op u (phi 2)) = ((wip ⋯) (Op u (phi 2))) (Op u (phi 2))
  --> a3 : (ip a) (Op u (phi 2)) = ((wip ⋯) a) a + delta * (ip a) a
  obtain ⟨b, b1, b2, b3⟩ := div (Op (sw u) (phi 0))
  --> b : Sw Space;  b1 : ∀ (x : Space), (Op (sw u) (phi 0)) x = (Rr x + delta) * b x
  --> b2 : (ip b) (Op (sw u) (phi 0)) = ((wip ⋯) (Op (sw u) (phi 0))) (Op (sw u) (phi 0))
  --> b3 : (ip b) (Op (sw u) (phi 0)) = ((wip ⋯) b) b + delta * (ip b) b
  obtain ⟨G, d, g1, g2, g3⟩ := hs_bound F
  --> G : PP → ℝ;  d : ℝ;  g1 : HasI G d;  g2 : d ≤ delta ^ 2
  --> g3 : ∀ (z : PP), ((‖z.1 - z.2‖ - cc * ((Rr z.1 + delta) * (Rr z.2 + delta))) * Phi z) ^ 2 ≤ G z
  have h1 := ((wI wt_D (tens a (phi 2)) (tens (phi 0) b)).sub
    (((iI (phi 0) (Op u (phi 2))).tens (iI (phi 2) (Op (sw u) (phi 0)))).mul cc)).cs g1 (iI (tens a b) (tens a b))
    (fun z => (sq_nonneg _).trans (g3 z)) (fun _ => mul_self_nonneg _) fun z =>
      le_trans (le_of_eq (by simp only [a1, b1, Phi, tens_apply]; ring)) (mul_le_mul_of_nonneg_right (g3 z) (mul_self_nonneg _))
  --> h1 : |((wip wt_D) (tens a (phi 2))) (tens (phi 0) b) - cc * ((ip (phi 0)) (Op u (phi 2)) * (ip (phi 2)) (Op (sw u) (phi 0)))| ≤ √d * √((ip (tens a b)) (tens a b))
  rw [← ip_Op, ← Phi, h, zero_mul, mul_zero, sub_zero, ip_tens] at h1
  --> h1 : |((wip wt_D) (tens a (phi 2))) (tens (phi 0) b)| ≤ √d * √((ip a) a * (ip b) b)
  have h2 : √d * √(ip a a * ip b b) ≤ delta * ((ip a a + ip b b) / 2) :=
    mul_le_mul ((sqrt_le_left de0.le).2 g2) ((sqrt_le_left (by linarith [ip_nonneg a, ip_nonneg b])).2
      (by linarith [sq_nonneg (ip a a - ip b b)])) (sqrt_nonneg _) de0.le
  have h3 (χ : Sw PP) : 2 * ip χ u - wip wt_D χ χ ≤ C3 u u :=
    (((iI χ u).mul 2).sub (wI wt_D χ χ)).le_ae (wI (wt1 L3 v1 l3) u u) ((ae_pos L3 v1 l3).mono fun z hz => by
      --> χ : Sw PP;  z : PP;  hz : 0 < ‖L3 z‖
      --> ⊢ 2 * (χ z * u z) - ‖z.1 - z.2‖ * (χ z * χ z) ≤ ‖L3 z‖⁻¹ * (u z * u z)
      rw [L3_apply] at hz ⊢
      --> hz : 0 < ‖z.1 - z.2‖  ⊢ 2 * (χ z * u z) - ‖z.1 - z.2‖ * (χ z * χ z) ≤ ‖z.1 - z.2‖⁻¹ * (u z * u z)
      rw [le_inv_mul_iff₀ hz]; /-> ⊢ ‖z.1 - z.2‖ * (2 * (χ z * u z) - ‖z.1 - z.2‖ * (χ z * χ z)) ≤ u z * u z -/ linarith [sq_nonneg (‖z.1 - z.2‖ * χ z - u z)])
  have h4 := h3 (tens a (phi 2) + tens (phi 0) b)
  --> h4 : 2 * (ip (tens a (phi 2) + tens (phi 0) b)) u - ((wip wt_D) (tens a (phi 2) + tens (phi 0) b)) (tens a (phi 2) + tens (phi 0) b) ≤ (C3 u) u
  have h5 := (wI wt_D (tens a (phi 2)) (tens a (phi 2))).swap.same (wI wt_D (tens (phi 2) a) (tens (phi 2) a)) fun z => by
    --> z : PP
    --> ⊢ ‖(z.2, z.1).1 - (z.2, z.1).2‖ * ((tens a (phi 2)) (z.2, z.1) * (tens a (phi 2)) (z.2, z.1)) = ‖z.1 - z.2‖ * ((tens (phi 2) a) z * (tens (phi 2) a) z)
    simp only [tens_apply, norm_sub_rev z.2]; /-> ⊢ ‖z.1 - z.2‖ * (a z.2 * (phi 2) z.1 * (a z.2 * (phi 2) z.1)) = ‖z.1 - z.2‖ * ((phi 2) z.1 * a z.2 * ((phi 2) z.1 * a z.2)) -/ ring
  --> h5 : ((wip wt_D) (tens a (phi 2))) (tens a (phi 2)) = ((wip wt_D) (tens (phi 2) a)) (tens (phi 2) a)
  simp only [map_add, LinearMap.add_apply] at h4
  --> h4 : 2 * ((ip (tens a (phi 2))) u + (ip (tens (phi 0) b)) u) - (((wip wt_D) (tens a (phi 2))) (tens a (phi 2)) + ((wip wt_D) (tens (phi 0) b)) (tens a (phi 2)) + (((wip wt_D) (tens a (phi 2))) (tens (phi 0) b) + ((wip wt_D) (tens (phi 0) b)) (tens (phi 0) b))) ≤ (C3 u) u
  linarith [ip_Op u a (phi 2), ip_Op' u (phi 0) b, dist_le F 0 b, dist_le F 2 a, (abs_le.1 h1).2,
    wip_comm wt_D (tens a (phi 2)) (tens (phi 0) b)]

end DM
end

/-! ## The gap above the ground state -/
noncomputable section
namespace DM
open Real Finset Numerics

def S2 : PP → ℝ := QF mm
def Kin (u : Sw PP) : ℝ := KL gam 0 v1 u + KL gam 2 v2 u
theorem KinI (u : Sw PP) : HasI (fun p => S2 p * (H6 u p * H6 u p)) (Kin u) :=
  ((HasI.sum _ fun k _ => (h6.der u (v1 k)).mul _).add (HasI.sum _ fun k _ => (h6.der u (v2 k)).mul _)).congr fun p => by
    --> ⊢ ∑ i, ms gam 0 i / (4 * π) * ((2 * π * b6 p (v1 i)) ^ 2 * ((H6 u) p * (H6 u) p)) + ∑ i, ms gam 2 i / (4 * π) * ((2 * π * b6 p (v2 i)) ^ 2 * ((H6 u) p * (H6 u) p)) = S2 p * ((H6 u) p * (H6 u) p)
    simp [Fin.sum_univ_three, S2, QF, qf, mm, ms, b6, b3, v1, v2, e3]; field_simp; /-> ⊢ 2 ^ 2 * (H6 u) p ^ 2 * (gam * p.1.ofLp 0 ^ 2 + p.1.ofLp 1 ^ 2 + p.1.ofLp 2 ^ 2 + (p.2.ofLp 0 ^ 2 + p.2.ofLp 1 ^ 2 + gam * p.2.ofLp 2 ^ 2)) = 4 * (H6 u) p ^ 2 * (gam * p.1.ofLp 0 ^ 2 + p.2.ofLp 0 ^ 2 + (p.1.ofLp 1 ^ 2 + p.2.ofLp 1 ^ 2) + (p.1.ofLp 2 ^ 2 + gam * p.2.ofLp 2 ^ 2)) -/ ring
theorem KLI (v) (f : Sw Space) : HasI (fun p => S1 v p * (H3 f p * H3 f p)) (KL gam v e3 f) :=
  (HasI.sum _ fun k _ => (h3.der f (e3 k)).mul _).congr fun p => by
    --> ⊢ ∑ i, ms gam v i / (4 * π) * ((2 * π * b3 p (e3 i)) ^ 2 * ((H3 f) p * (H3 f) p)) = S1 v p * ((H3 f) p * (H3 f) p)
    simp only [S1, q1, ← ms.eq_1]
    --> ⊢ … = (π * ∑ x, ms gam v x * p.ofLp x ^ 2) * ((H3 f) p * (H3 f) p)
    simp [Fin.sum_univ_three, b3, e3]; field_simp; /-> ⊢ 2 ^ 2 * (H3 f) p ^ 2 * (ms gam v 0 * p.ofLp 0 ^ 2 + ms gam v 1 * p.ofLp 1 ^ 2 + ms gam v 2 * p.ofLp 2 ^ 2) = 4 * (H3 f) p ^ 2 * (ms gam v 0 * p.ofLp 0 ^ 2 + ms gam v 1 * p.ofLp 1 ^ 2 + ms gam v 2 * p.ofLp 2 ^ 2) -/ ring
theorem parI6 (f g : Sw PP) : HasI (fun p => H6 f p * H6 g p) (ip f g) := h6.par f g ▸ iI _ _
theorem wslI {W : Space → ℝ} (h : Wt W) (k : Wt fun z : PP => W z.1) (u : Sw PP) :
    HasI (fun y => wip h (sl u y) (sl u y)) (wip k u u) := (wI k u u).snd fun y => wI h (sl u y) (sl u y)
theorem wOpI {W : Space → ℝ} (h : Wt W) (k : Wt fun z : PP => W z.1) (u : Sw PP) (f g : Sw Space) :
    HasI (fun y => g y * wip h f (sl u y)) (wip h f (Op u g)) := by
  have h1 := wI k (tens f g) u
  --> h1 : HasI (fun x => W x.1 * ((tens f g) x * u x)) (((wip k) (tens f g)) u)
  rw [(h1.fst fun x => (((OpI u g x).mul (f x)).mul (W x)).congr fun y => by simp only [tens_apply]; ring).same
    (wI h f (Op u g)) fun _ => rfl] at h1
  --> h1 : HasI (fun x => W x.1 * ((tens f g) x * u x)) (((wip h) f) (Op u g))
  exact h1.snd fun y => ((wI h _ _).mul _).congr fun x => by simp only [tens_apply, sl_apply]; /-> y x : Space  ⊢ g y * (W x * (f x * u (x, y))) = W x * (f x * g y * u (x, y)) -/ ring

variable (F : Facts)
include F
theorem mm_psd : PSD mm := fun d _ x y => by
  --> ⊢ 0 ≤ qf (mm d) x y
  signs
  --> Z0 : 0 < Z;  ga0 : 0 < gam;  al0 : 0 < alpha;  be0 : 0 < beta;  k00 : 0 < k0;  k10 : 0 ≤ k1
  --> t00 : 0 < t0;  t10 : 0 < t1;  ep0 : 0 < eps0;  m20 : 0 < m2;  de0 : 0 < delta;  cc0 : 0 < cc
  have : mm d 2 = 0 := rfl
  rw [qf, this, mul_zero, zero_mul, add_zero]; unfold mm; /-> ⊢ 0 ≤ (if 0 = 2 then 0 else if d = 2 * 0 then gam else 1) * x ^ 2 + (if 1 = 2 then 0 else if d = 2 * 1 then gam else 1) * y ^ 2 -/ positivity
theorem S2_nonneg (p) : 0 ≤ S2 p := (mm_psd F).nonneg p
theorem T1_le (v) (f g : Sw Space) :
    T1 F v f f ≤ k0 * KL gam v e3 f + k1 * (KL gam v e3 g + 2 / t1 * ip (f - g) (f - g)) := by
  signs
  --> Z0 : 0 < Z;  ga0 : 0 < gam;  al0 : 0 < alpha;  be0 : 0 < beta;  k00 : 0 < k0;  k10 : 0 ≤ k1
  --> t00 : 0 < t0;  t10 : 0 < t1;  ep0 : 0 < eps0;  m20 : 0 < m2;  de0 : 0 < delta;  cc0 : 0 < cc
  refine (T1I F v f f).le (((KLI v f).mul _).add (((KLI v g).add ((parI _ _).mul _)).mul _)) fun p => ?_
  --> p : Space
  --> ⊢ kin (S1 v p) * ((H3 f) p * (H3 f) p) ≤ k0 * (S1 v p * ((H3 f) p * (H3 f) p)) + k1 * (S1 v p * ((H3 g) p * (H3 g) p) + 2 / t1 * ((H3 (f - g)) p * (H3 (f - g)) p))
  have s0 := S1_nonneg (v := v) F p
  --> s0 : 0 ≤ S1 v p
  rw [map_sub, show (H3 f - H3 g) p = H3 f p - H3 g p from rfl, kin, add_mul, mul_assoc, mul_assoc k1]
  --> ⊢ k0 * ((1 - rexp (-(t0 * S1 v p))) / t0 * ((H3 f) p * (H3 f) p)) + k1 * ((1 - rexp (-(t1 * S1 v p))) / t1 * ((H3 f) p * (H3 f) p)) ≤ … + k1 * (S1 v p * ((H3 g) p * (H3 g) p) + 2 / t1 * (((H3 f) p - (H3 g) p) * ((H3 f) p - (H3 g) p)))
  generalize S1 v p = s, H3 f p = a, H3 g p = b at *
  --> s a b : ℝ;  s0 : 0 ≤ s
  --> ⊢ k0 * ((1 - rexp (-(t0 * s))) / t0 * (a * a)) + k1 * ((1 - rexp (-(t1 * s))) / t1 * (a * a)) ≤ k0 * (s * (a * a)) + k1 * (s * (b * b) + 2 / t1 * ((a - b) * (a - b)))
  refine add_le_add (mul_le_mul_of_nonneg_left (mul_le_mul_of_nonneg_right ?_ (mul_self_nonneg a)) k00.le)
    (mul_le_mul_of_nonneg_left ?_ k10)
  --> ⊢ (1 - rexp (-(t0 * s))) / t0 ≤ s
  · rw [div_le_iff₀ t00]; /-> ⊢ 1 - rexp (-(t0 * s)) ≤ s * t0 -/ linarith [add_one_le_exp (-(t0 * s))]
  --> ⊢ (1 - rexp (-(t1 * s))) / t1 * (a * a) ≤ s * (b * b) + 2 / t1 * ((a - b) * (a - b))
  · have x0 : 0 ≤ t1 * s := by positivity
    have : 2 - t1 * s ≤ (2 + t1 * s) * exp (-(t1 * s)) := by
      rcases lt_or_ge (t1 * s) 2 with h | h
      --> h : t1 * s < 2
      · rw [exp_neg, le_mul_inv_iff₀ (exp_pos _), ← le_div_iff₀' (by linarith)]
        --> ⊢ rexp (t1 * s) ≤ (2 + t1 * s) / (2 - t1 * s)
        exact exp_le_two_add_div_two_sub x0 h
      --> h : 2 ≤ t1 * s
      · exact le_trans (sub_nonpos.2 h) (by positivity)
    generalize exp (-(t1 * s)) = e at *
    --> e : ℝ;  this : 2 - t1 * s ≤ (2 + t1 * s) * e
    --> ⊢ (1 - e) / t1 * (a * a) ≤ s * (b * b) + 2 / t1 * ((a - b) * (a - b))
    field_simp
    --> ⊢ (1 - e) * a ^ 2 ≤ t1 * s * b ^ 2 + 2 * (a - b) ^ 2
    refine le_of_mul_le_mul_left ?_ (show 0 < 2 + t1 * s by positivity)
    --> ⊢ (2 + t1 * s) * ((1 - e) * a ^ 2) ≤ (2 + t1 * s) * (t1 * s * b ^ 2 + 2 * (a - b) ^ 2)
    linarith [mul_le_mul_of_nonneg_left this (sq_nonneg a), sq_nonneg ((2 + t1 * s) * b - 2 * a)]
theorem H1_OpI (v) (u : Sw PP) (f g : Sw Space) : HasI (fun y => g y * H1 F v f (sl u y)) (H1 F v f (Op u g)) := by
  signs
  --> Z0 : 0 < Z;  ga0 : 0 < gam;  al0 : 0 < alpha;  be0 : 0 < beta;  k00 : 0 < k0;  k10 : 0 ≤ k1
  --> t00 : 0 < t0;  t10 : 0 < t1;  ep0 : 0 < eps0;  m20 : 0 < m2;  de0 : 0 < delta;  cc0 : 0 < cc
  have t : Temp fun p => kin (S1 v p) := by
    have (t : ℝ) (ht : 0 < t) : Temp fun p => (1 - exp (-(t * S1 v p))) / t := by
      simp only [S1, ← q1_mul, ← g1_apply (mul_pos ht one_pos) (mul_pos ht ga0), div_eq_mul_inv]
      --> ⊢ Temp fun p => (1 - (g1 v (t * 1) (t * gam)) p) * t⁻¹
      exact ((Function.HasTemperateGrowth.const 1).sub (SchwartzMap.hasTemperateGrowth _)).mul (.const _)
    exact ((Function.HasTemperateGrowth.const _).mul (this t0 t00)).add ((Function.HasTemperateGrowth.const _).mul (this t1 t10))
  obtain ⟨a, e⟩ : ∃ a, ∀ w, T1 F v f w = wip wt_one a w := ⟨H3 (mulT (fun p => kin (S1 v p)) (H3 f)), fun w => by
    --> w : Sw Space  ⊢ ((T1 F v) f) w = ((wip ⋯) (H3 ((mulT fun p => kin (S1 v p)) (H3 f)))) w
    rw [(wI wt_one _ _).same (iI _ _) fun _ => one_mul _, h3.adj]
    --> ⊢ ((T1 F v) f) w = (ip ((mulT fun p => kin (S1 v p)) (H3 f))) (H3 w)
    exact (T1I F v f w).same (iI _ _) fun p => by rw [mulT_apply t, mul_assoc]⟩
  simp only [H1_apply, e]
  --> ⊢ HasI (fun y => g y * (((wip ⋯) a) (sl u y) + (eps0 * ((wip ⋯) f) (sl u y) - Z * ((wip ⋯) f) (sl u y)))) (((wip ⋯) a) (Op u g) + (eps0 * ((wip ⋯) f) (Op u g) - Z * ((wip ⋯) f) (Op u g)))
  exact ((wOpI wt_one wt_one u a g).add (((wOpI (wt2 _ e3 l0) (wt2 L1 v1 l1) u f g).mul eps0).sub
    ((wOpI (wt1 _ e3 l0) (wt1 L1 v1 l1) u f g).mul Z))).congr fun y => by ring

theorem half (v v') (u g : Sw PP) (ev : ∀ k, Ev k u) (h : ip (phi v) (Op u (phi v')) = 0) :
    0 ≤ (k0 + eps0 * hardy) * KL gam v v1 u + k1 * (KL gam v v1 g + 2 / t1 * ip (u - g) (u - g)) - Z * C1 u u +
      (kap 0 + cst 0 + nu 0) * (ip u u - ip (Op u (phi v')) (Op u (phi v'))) +
      (mu 0 - nu 0) * ip (Op (sw u) (phi v)) (Op (sw u) (phi v)) + wip (wt_U F) (Op u (phi v')) (Op u (phi v')) +
      (kap 1 + cst 1 + nu 1) * ip (Op u (phi v')) (Op u (phi v')) +
      trade * (ip u (R1 (oth v) u) - ip u (R1 v u)) := by
  signs
  --> Z0 : 0 < Z;  ga0 : 0 < gam;  al0 : 0 < alpha;  be0 : 0 < beta;  k00 : 0 < k0;  k10 : 0 ≤ k1
  --> t00 : 0 < t0;  t10 : 0 < t1;  ep0 : 0 < eps0;  m20 : 0 < m2;  de0 : 0 < delta;  cc0 : 0 < cc
  have sec (k) := (phi_sec F v' k).op (ev k)
  --> sec : ∀ (k : Fin 3), Sec k 1 (Op u (phi v'))
  have kl (u : Sw PP) : HasI (fun y => KL gam v e3 (sl u y)) (KL gam v v1 u) := by
    simp only [KL, dd_sl]; /-> ⊢ HasI (fun y => ∑ x, ms gam v x / (4 * π) * (ip (sl (dd (e3 x, 0) u) y)) (sl (dd (e3 x, 0) u) y)) (∑ k, ms gam v k / (4 * π) * (ip (dd (v1 k) u)) (dd (v1 k) u)) -/ exact HasI.sum _ fun k _ => (slI _ _).mul _
  have i1 := H1_OpI F v u (Op u (phi v')) (phi v')
  --> i1 : HasI (fun y => (phi v') y * ((H1 F v) (Op u (phi v'))) (sl u y)) (((H1 F v) (Op u (phi v'))) (Op u (phi v')))
  have i2 := wOpI wt_one wt_one u (Op u (phi v')) (phi v')
  --> i2 : HasI (fun y => (phi v') y * ((wip ⋯) (Op u (phi v'))) (sl u y)) (((wip ⋯) (Op u (phi v'))) (Op u (phi v')))
  simp only [fun a b : Sw Space => (wI wt_one a b).same (iI a b) fun _ => one_mul _] at i2
  --> i2 : HasI (fun y => (phi v') y * (ip (Op u (phi v'))) (sl u y)) ((ip (Op u (phi v'))) (Op u (phi v')))
  generalize Op u (phi v') = G at *
  --> G : Sw Space;  h : (ip (phi v)) G = 0;  sec : ∀ (k : Fin 3), Sec k 1 G
  --> i1 : HasI (fun y => (phi v') y * ((H1 F v) G) (sl u y)) (((H1 F v) G) G)
  --> i2 : HasI (fun y => (phi v') y * (ip G) (sl u y)) ((ip G) G)
  --> ⊢ 0 ≤ … + (kap 0 + cst 0 + nu 0) * ((ip u) u - (ip G) G) + … + ((wip ⋯) G) G + (kap 1 + cst 1 + nu 1) * (ip G) G + …
  have i3 := iI (phi v') (phi v')
  --> i3 : HasI (fun x => (phi v') x * (phi v') x) ((ip (phi v')) (phi v'))
  have i4 := (((kl u).mul k0).add (((kl g).add ((slI (u - g) (u - g)).mul (2 / t1))).mul k1)).add
    (((wslI (wt2 _ e3 l0) (wt2 L1 v1 l1) u).mul eps0).sub ((wslI (wt1 _ e3 l0) (wt1 L1 v1 l1) u).mul Z))
  --> i4 : HasI (fun x => k0 * KL gam v e3 (sl u x) + k1 * (KL gam v e3 (sl g x) + 2 / t1 * (ip (sl (u - g) x)) (sl (u - g) x)) + (eps0 * ((wip ⋯) (sl u x)) (sl u x) - Z * ((wip ⋯) (sl u x)) (sl u x))) (k0 * KL gam v v1 u + k1 * (KL gam v v1 g + 2 / t1 * (ip (u - g)) (u - g)) + (eps0 * ((wip ⋯) u) u - Z * ((wip ⋯) u) u))
  have i5 := (((((i4.sub (i1.mul 2)).add (i3.mul (H1 F v G G))).add
    ((((slI u u).sub (i2.mul 2)).add (i3.mul (ip G G))).mul (kap 0 + cst 0 + nu 0))).add
    ((iI (Op (sw u) (phi v)) (Op (sw u) (phi v))).mul (mu 0 - nu 0))).add
    (((slI u (R1 (oth v) u)).sub (slI u (R1 v u))).mul trade)).nonneg fun y => by
      --> y : Space  ⊢ (long)
      have a1 := bare F v (sl u y - phi v' y • G)
      --> a1 : 0 ≤ Bare F v (sl u y - (phi v') y • G)  ⊢ (long)
      have a5 (k) : ip G (Rf k (sl u y)) = ip G (sl u y) := (iI _ _).same ((iI _ _).rf k) fun x => by simp [sec k x]
      have a6 (k) : sl (R1 k u) y = Rf k (sl u y) := by ext; /-> ⊢ (sl ((R1 k) u) y) x✝ = ((Rf k) (sl u y)) x✝ -/ rfl
      have a2 : ip (phi v) (sl u y) = Op (sw u) (phi v) y := (iI _ _).same (OpI _ _ _) fun _ => rfl
      have a3 : H1 F v (sl u y) G = H1 F v G (sl u y) := by
        rw [H1_apply, H1_apply, wip_comm _ G, wip_comm _ G]; congr 1; /-> ⊢ ((T1 F v) (sl u y)) G = ((T1 F v) G) (sl u y) -/ exact wip_comm _ _ _
      have a4 : sl (u - g) y = sl u y - sl g y := by ext; /-> ⊢ (sl (u - g) y) x✝ = (sl u y - sl g y) x✝ -/ rfl
      simp only [Bare, map_sub, map_smul, LinearMap.sub_apply, LinearMap.smul_apply, smul_eq_mul, h, a2, a3,
        ip_comm (sl u y) G, a5, (sec _).eq] at a1
      rw [a4, a6, a6]
      linarith [T1_le F v (sl u y) (sl g y), H1_apply (v := v) F (sl u y) (sl u y)]
  --> i5 : 0 ≤ k0 * KL gam v v1 u + k1 * (KL gam v v1 g + 2 / t1 * (ip (u - g)) (u - g)) + (eps0 * ((wip ⋯) u) u - Z * ((wip ⋯) u) u) - 2 * ((H1 F v) G) G + ((H1 F v) G) G * (ip (phi v')) (phi v') + (kap 0 + cst 0 + nu 0) * ((ip u) u - 2 * (ip G) G + (ip G) G * (ip (phi v')) (phi v')) + (mu 0 - nu 0) * (ip (Op (sw u) (phi v))) (Op (sw u) (phi v)) + trade * ((ip u) ((R1 (oth v)) u) - (ip u) ((R1 v) u))
  have b := screened F v G (sec v) h
  --> b : 0 ≤ ((H1 F v) G) G + ((wip ⋯) G) G + (kap 1 + cst 1 + nu 1) * (ip G) G
  rw [phi_norm F] at i5
  --> i5 : 0 ≤ … + ((H1 F v) G) G * 1 + (kap 0 + cst 0 + nu 0) * ((ip u) u - 2 * (ip G) G + (ip G) G * 1) + … + …
  have c := mul_le_mul_of_nonneg_left (hardy_KL L1 v1 l1 ga0 v u) ep0.le
  --> c : eps0 * ((wip ⋯) u) u ≤ eps0 * (16 * π / min gam 1 * KL gam v v1 u)
  unfold hardy C1
  --> ⊢ 0 ≤ (k0 + eps0 * (16 * π / min gam 1)) * KL gam v v1 u + … - Z * ((wip C1._proof_1) u) u + … + … + ((wip ⋯) G) G + (kap 1 + cst 1 + nu 1) * (ip G) G + …
  simp only [L1_apply, ContinuousLinearMap.id_apply] at *
  --> ⊢ 0 ≤ … - Z * ((wip ⋯) u) u + … + … + ((wip ⋯) G) G + (kap 1 + cst 1 + nu 1) * (ip G) G + …
  linarith

theorem temp_m : Temp fun p => 4 / (4 + t1 * S2 p) := by
  signs
  --> Z0 : 0 < Z;  ga0 : 0 < gam;  al0 : 0 < alpha;  be0 : 0 < beta;  k00 : 0 < k0;  k10 : 0 ≤ k1
  --> t00 : 0 < t0;  t10 : 0 < t1;  ep0 : 0 < eps0;  m20 : 0 < m2;  de0 : 0 < delta;  cc0 : 0 < cc
  exact (Function.HasTemperateGrowth.const 4).mul (temp_inv ((Function.HasTemperateGrowth.const 4).add
    ((Function.HasTemperateGrowth.const t1).mul QF_temp)) four_pos fun p => le_add_of_nonneg_right (mul_nonneg t10.le (S2_nonneg F p)))
theorem wt_gap : Wt fun p => gap (S2 p) :=
  have c (t : ℝ) : Temp fun _ : PP => t := .const t
  wt_temp (((c _).add ((c _).mul QF_temp)).add ((c _).mul (QF_temp.mul ((c 1).sub (temp_m F)))))
def Gap (u : Sw PP) : ℝ := wip (wt_gap F) (H6 u) (H6 u)
theorem GapI (u) : HasI (fun p => gap (S2 p) * (H6 u p * H6 u p)) (Gap F u) := wI _ _ _

theorem Gap_le (u : Sw PP) (ev : ∀ k, Ev k u) (h : ip Phi u = 0) : Gap F u ≤ En Z gam u - Elo * ip u u := by
  signs
  --> Z0 : 0 < Z;  ga0 : 0 < gam;  al0 : 0 < alpha;  be0 : 0 < beta;  k00 : 0 < k0;  k10 : 0 ≤ k1
  --> t00 : 0 < t0;  t10 : 0 < t1;  ep0 : 0 < eps0;  m20 : 0 < m2;  de0 : 0 < delta;  cc0 : 0 < cc
  obtain ⟨g, hg⟩ : ∃ g, ∀ p, H6 g p = 4 / (4 + t1 * S2 p) * H6 u p :=
    ⟨H6 (mulT _ (H6 u)), fun p => by rw [h6.inv]; /-> p : PP  ⊢ ((mulT ?m.151) (H6 u)) p = 4 / (4 + t1 * S2 p) * (H6 u) p -/ exact mulT_apply (temp_m F) _ p⟩
  have o1 := (ip_Op u _ _).symm.trans h
  --> o1 : (ip (phi 0)) (Op u (phi 2)) = 0
  have o2 := (ip_Op' u _ _).symm.trans h
  --> o2 : (ip (phi 2)) (Op (sw u) (phi 0)) = 0
  have h1 := half F 0 2 u g ev o1
  --> h1 : 0 ≤ (k0 + eps0 * hardy) * KL gam 0 v1 u + k1 * (KL gam 0 v1 g + 2 / t1 * (ip (u - g)) (u - g)) - Z * (C1 u) u + (kap 0 + cst 0 + nu 0) * ((ip u) u - (ip (Op u (phi 2))) (Op u (phi 2))) + (mu 0 - nu 0) * (ip (Op (sw u) (phi 0))) (Op (sw u) (phi 0)) + ((wip ⋯) (Op u (phi 2))) (Op u (phi 2)) + (kap 1 + cst 1 + nu 1) * (ip (Op u (phi 2))) (Op u (phi 2)) + trade * ((ip u) ((R1 (oth 0)) u) - (ip u) ((R1 0) u))
  have h2 := half F 2 0 (sw u) (sw g) (fun k x y => ev k y x) o2
  have e0 (k) : ip (sw u) (R1 k (sw u)) = ip u (R1 k u) := (iI _ _).swap.same (iI _ _) fun z => by
    --> k : Fin 3;  z : PP  ⊢ (sw u) (z.2, z.1) * ((R1 k) (sw u)) (z.2, z.1) = u z * ((R1 k) u) z
    simp only [R1_apply, sw_apply]; /-> ⊢ u (z.1, z.2) * u (z.1, (rf k) z.2) = u z * u ((rf k) z.1, z.2) -/ rw [← ev k z.1 (rf k z.2), rf_rf]
  rw [show oth 0 = 2 from rfl] at h1
  --> h1 : 0 ≤ … + trade * ((ip u) ((R1 2) u) - (ip u) ((R1 0) u))
  rw [show oth 2 = 0 from rfl, e0, e0] at h2
  have e1 : C1 (sw u) (sw u) = C2 u u := (wI _ _ _).swap.same (wI _ _ _) fun _ => rfl
  rw [show sw u - sw g = sw (u - g) by ext; rfl, sw_sw, ip_sw, ip_sw, KL_sw, KL_sw, e1] at h2
  have h3 := repulsion F u h
  --> h3 : ((wip ⋯) (Op u (phi 2))) (Op u (phi 2)) + ((wip ⋯) (Op (sw u) (phi 0))) (Op (sw u) (phi 0)) ≤ (C3 u) u
  have h4 := ip_nonneg (u - tens (Op u (phi 2)) (phi 2) - tens (phi 0) (Op (sw u) (phi 0)))
  --> h4 : 0 ≤ (ip (u - tens (Op u (phi 2)) (phi 2) - tens (phi 0) (Op (sw u) (phi 0)))) (u - tens (Op u (phi 2)) (phi 2) - tens (phi 0) (Op (sw u) (phi 0)))
  simp only [map_sub, LinearMap.sub_apply, ip_tens, ip_comm u (tens _ _), phi_norm F, o1, o2,
    ip_Op u _ (phi 2), ip_Op' u (phi 0)] at h4
  --> h4 : 0 ≤ (ip u) u - (ip (Op u (phi 2))) (Op u (phi 2)) - (ip (Op (sw u) (phi 0))) (Op (sw u) (phi 0)) - ((ip (Op u (phi 2))) (Op u (phi 2)) - (ip (Op u (phi 2))) (Op u (phi 2)) * 1 - 0 * (ip (Op (sw u) (phi 0))) (phi 2)) - ((ip (Op (sw u) (phi 0))) (Op (sw u) (phi 0)) - (ip (Op u (phi 2))) (phi 0) * 0 - 1 * (ip (Op (sw u) (phi 0))) (Op (sw u) (phi 0)))
  have h5 := ((GapI F u).add (((KinI g).add ((parI6 (u - g) (u - g)).mul (2 * (2 / t1)))).mul k1)).same
    (((parI6 u u).mul Numerics.beta).add ((KinI u).mul (alpha + k1))) fun p => by
      --> p : PP
      --> ⊢ gap (S2 p) * ((H6 u) p * (H6 u) p) + k1 * (S2 p * ((H6 g) p * (H6 g) p) + 2 * (2 / t1) * ((H6 (u - g)) p * (H6 (u - g)) p)) = beta * ((H6 u) p * (H6 u) p) + (alpha + k1) * (S2 p * ((H6 u) p * (H6 u) p))
      have := S2_nonneg F p
      --> this : 0 ≤ S2 p
      rw [map_sub, show (H6 u - H6 g) p = H6 u p - H6 g p from rfl, hg, gap]; field_simp; /-> ⊢ (H6 u) p ^ 2 * (t1 * (4 + S2 p * t1) * ((beta + alpha * S2 p) * (4 + S2 p * t1) + S2 p * k1 * (4 + S2 p * t1 - 4)) + k1 * (S2 p * 4 ^ 2 * t1 + (4 + S2 p * t1 - 4) ^ 2 * 2 ^ 2)) = t1 * (4 + S2 p * t1) ^ 2 * (H6 u) p ^ 2 * (beta + S2 p * (alpha + k1)) -/ ring
  --> h5 : Gap F u + k1 * (Kin g + 2 * (2 / t1) * (ip (u - g)) (u - g)) = beta * (ip u) u + (alpha + k1) * Kin u
  have h6 := mul_le_mul_of_nonneg_right F.f_share (add_nonneg (KL_nonneg ga0 0 v1 u) (KL_nonneg ga0 2 v2 u))
  --> h6 : (alpha + k0 + k1 + eps0 * hardy) * (KL gam 0 v1 u + KL gam 2 v2 u) ≤ 2 * π * (KL gam 0 v1 u + KL gam 2 v2 u)
  have h7 := mul_le_mul_of_nonneg_right F.f_gap.1 h4
  have h8 := mul_le_mul_of_nonneg_right F.f_gap.2 (add_nonneg (ip_nonneg (Op u (phi 2))) (ip_nonneg (Op (sw u) (phi 0))))
  --> h8 : (beta + Elo + (kap 0 + cst 0 + mu 0) + (kap 1 + cst 1 + nu 1)) * ((ip (Op u (phi 2))) (Op u (phi 2)) + (ip (Op (sw u) (phi 0))) (Op (sw u) (phi 0))) ≤ 0 * ((ip (Op u (phi 2))) (Op u (phi 2)) + (ip (Op (sw u) (phi 0))) (Op (sw u) (phi 0)))
  unfold Kin at h5; unfold En
  --> h5 : Gap F u + k1 * (KL gam 0 v1 g + KL gam 2 v2 g + 2 * (2 / t1) * (ip (u - g)) (u - g)) = beta * (ip u) u + (alpha + k1) * (KL gam 0 v1 u + KL gam 2 v2 u)
  --> ⊢ Gap F u ≤ 2 * π * (KL gam 0 v1 u + KL gam 2 v2 u) + (-Z * ((C1 u) u + (C2 u) u) + (C3 u) u) - Elo * (ip u) u
  linarith

end DM
end

/-! ## The trial function and its energy -/
noncomputable section
namespace DM
open Real Finset Numerics

variable {P Q : Par}
/-- A Gaussian plus its image under the exchange of the electrons and of x with z. -/
def gs (P : Par) : Sw PP := g2 P + g2 (mir P)
theorem gs_apply (z) : gs P z = g2 P z + g2 (mir P) z := rfl
def sovP (P Q : Par) : ℝ := sov (P 0 0) (P 0 1) (P 0 2) (P 1 0) (P 1 1) (P 1 2) (P 2 0) (P 2 1) (P 2 2)
  (Q 0 0) (Q 0 1) (Q 0 2) (Q 1 0) (Q 1 1) (Q 1 2) (Q 2 0) (Q 2 1) (Q 2 2)
theorem Pos.prod (h : Pos P) : 0 < dt (P 0) * dt (P 1) * dt (P 2) :=
  mul_pos (mul_pos (h 0 (by omega)).2 (h 1 (by omega)).2) (h 2 (by omega)).2
theorem bil_gs (q : Sw PP →ₗ[ℝ] Sw PP →ₗ[ℝ] ℝ) (f : Par → ℝ) (hf : ∀ P, f (mir P) = f P)
    (hq : ∀ {P Q}, Pos P → Pos Q → q (g2 P) (g2 Q) = f (P + Q)) (h : Pos P) (k : Pos Q) :
    q (gs P) (gs Q) = 2 * (f (P + Q) + f (P + mir Q)) := by
  have h1 := hf (P + Q)
  --> h1 : f (mir (P + Q)) = f (P + Q)
  have h2 := hf (P + mir Q)
  --> h2 : f (mir (P + mir Q)) = f (P + mir Q)
  simp only [mir_add, mir_mir] at h1 h2
  --> h1 : f (mir P + mir Q) = f (P + Q);  h2 : f (mir P + Q) = f (P + mir Q)
  simp only [gs, map_add, LinearMap.add_apply, hq h k, hq h k.mir, hq h.mir k, hq h.mir k.mir]
  --> ⊢ f (P + Q) + f (mir P + Q) + (f (P + mir Q) + f (mir P + mir Q)) = 2 * (f (P + Q) + f (P + mir Q))
  linarith
theorem sovP_eq (h : Pos P) (k : Pos Q) : sovP P Q = ov (P + Q) + ov (P + mir Q) :=
  (one_div_add_one_div (sqrt_pos.2 (h.add k).prod).ne' (sqrt_pos.2 (h.add k.mir).prod).ne').symm
theorem ip_gs (h : Pos P) (k : Pos Q) : ip (gs P) (gs Q) = 2 * sovP P Q := by
  rw [sovP_eq h k]; /-> ⊢ (ip (gs P)) (gs Q) = 2 * (ov (P + Q) + ov (P + mir Q)) -/ exact bil_gs ip ov (fun _ => ov_mir) ip_g2 h k
theorem bil_half (q : Sw PP →ₗ[ℝ] Sw PP →ₗ[ℝ] ℝ) (sy : ∀ f g, q f g = q g f) (m : ℕ) (w : ℕ → ℝ) (f : ℕ → Sw PP)
    (G : ℕ → ℕ → ℝ) (h : ∀ i < m, ∀ j < m, q (f i) (f j) = 2 * G i j) :
    q (∑ i ∈ range m, w i • f i) (∑ i ∈ range m, w i • f i) =
      2 * ∑ i ∈ range m, w i * (w i * G i i + 2 * ∑ j ∈ range i, w j * G i j) := by
  rw [← sum_half m w (fun i j => q (f i) (f j) / 2) (fun i j => w j * G i j) (fun i j => by rw [sy])
    fun i hi j hj => by rw [h i hi j hj]; ring, bil_sum q _ _ _ _ _ _ _ fun _ _ _ _ => rfl]
  --> ⊢ ∑ i ∈ range m, ∑ j ∈ range m, w i * w j * (q (f i)) (f j) = 2 * ∑ i ∈ range m, ∑ j ∈ range m, w i * w j * ((q (f i)) (f j) / 2)
  simp only [mul_sum]
  --> ⊢ … = ∑ x ∈ range m, ∑ i ∈ range m, 2 * (w x * w i * ((q (f x)) (f i) / 2))
  exact sum_congr rfl fun i _ => sum_congr rfl fun j _ => by ring
theorem gram (m : ℕ) (w : ℕ → ℝ) (P : ℕ → Par) (h : ∀ i < m, Pos (P i)) :
    ip (∑ i ∈ range m, w i • gs (P i)) (∑ i ∈ range m, w i • gs (P i)) =
      2 * ∑ i ∈ range m, w i * (w i * sovP (P i) (P i) + 2 * ∑ j ∈ range i, w j * sovP (P i) (P j)) :=
  bil_half ip ip_comm m w _ (fun i j => sovP (P i) (P j)) fun i hi j hj => ip_gs (h i hi) (h j hj)
theorem H_gs (h : Pos P) : H6 (gs P) = ov P • gs (iv P) := by
  rw [gs, map_add, H_g2 h, H_g2 h.mir, ov_mir, iv_mir, gs, smul_add]
theorem gs_shift {t : ℝ} (h : Pos P) (k : Pos (P + t • Q)) (z) :
    gs (P + t • Q) z = exp (-(t * QF Q z)) * g2 P z + exp (-(t * QF (mir Q) z)) * g2 (mir P) z := by
  rw [← g2_shift h k, ← g2_shift (B := mir Q) h.mir k.mir]; /-> ⊢ (gs (P + t • Q)) z = (g2 (P + t • Q)) z + (g2 (mir P + t • mir Q)) z -/ rfl
theorem gs_heat {t : ℝ} (h : Pos P) (k : Pos (P + t • mm)) (z) : gs (P + t • mm) z = exp (-(t * S2 z)) * gs P z := by
  have : QF (mir mm) z = QF mm z := by simp [QF, qf, mir, mm, Fin.sum_univ_three]
  rw [gs_shift h k, this, ← mul_add]; /-> ⊢ rexp (-(t * QF mm z)) * ((g2 P) z + (g2 (mir P)) z) = rexp (-(t * S2 z)) * (gs P) z -/ rfl

def PV : Sw PP →ₗ[ℝ] Sw PP →ₗ[ℝ] ℝ := (-Z) • (C1 + C2) + C3
theorem PV_apply (f g) : PV f g = -Z * (C1 f g + C2 f g) + C3 f g := rfl
theorem PV_comm (f g) : PV f g = PV g f := by simp only [PV_apply, C1, C2, C3, wip_comm _ f g]
def EE (p : ℕ) : Par := fun _ => ee p
theorem EE_psd (p) : PSD (EE p) := fun d _ x y => by
  --> ⊢ 0 ≤ qf (EE p d) x y
  rcases p with _ | _ | _ | p <;> simp [EE, ee, ent, qf, sq_nonneg]
  --> ⊢ 2 * (x * y) ≤ x ^ 2 + y ^ 2
  linarith [sq_nonneg (x - y)]
theorem QF_E0 (z) : QF (EE 0) z = π * ‖L1 z‖ ^ 2 := by rw [norm_sq3]; /-> ⊢ QF (EE 0) z = π * ((L1 z).ofLp 0 ^ 2 + (L1 z).ofLp 1 ^ 2 + (L1 z).ofLp 2 ^ 2) -/ simp [QF, qf, EE, ee, ent, Fin.sum_univ_three]
theorem QF_E1 (z) : QF (EE 1) z = π * ‖L2 z‖ ^ 2 := by rw [norm_sq3]; simp [QF, qf, EE, ee, ent, Fin.sum_univ_three]
theorem QF_E2 (z) : QF (EE 2) z = π * ‖L3 z‖ ^ 2 := by rw [norm_sq3]; simp [QF, qf, EE, ee, ent, Fin.sum_univ_three]; /-> ⊢ z.1.ofLp 0 ^ 2 + z.2.ofLp 0 ^ 2 + -(2 * (z.1.ofLp 0 * z.2.ofLp 0)) + (z.1.ofLp 1 ^ 2 + z.2.ofLp 1 ^ 2 + -(2 * (z.1.ofLp 1 * z.2.ofLp 1))) + (z.1.ofLp 2 ^ 2 + z.2.ofLp 2 ^ 2 + -(2 * (z.1.ofLp 2 * z.2.ofLp 2))) = (z.1.ofLp 0 - z.2.ofLp 0) ^ 2 + (z.1.ofLp 1 - z.2.ofLp 1) ^ 2 + (z.1.ofLp 2 - z.2.ofLp 2) ^ 2 -/ ring
def couG (c : ℝ) (J : ℝ → ℝ → ℝ → ℝ) (P : Par) : ℝ :=
  ov P * (c * (J (P 0 1 / dt (P 0)) (P 1 1 / dt (P 1)) (P 2 1 / dt (P 2)) + J (P 0 0 / dt (P 0)) (P 1 0 / dt (P 1)) (P 2 0 / dt (P 2))) +
    J ((P 0 0 + P 0 1 + 2 * P 0 2) / dt (P 0)) ((P 1 0 + P 1 1 + 2 * P 1 2) / dt (P 1)) ((P 2 0 + P 2 1 + 2 * P 2 2) / dt (P 2)))
theorem cou_mir (P) : couG (-Z) JJ (mir P) = couG (-Z) JJ P := by
  have s (x y z) : JJ x y z = JJ z y x := by unfold JJ jf; congr 1; ext t; congr 2; /-> t : ℝ  ⊢ (t + x) * (t + y) * (t + z) = (t + z) * (t + y) * (t + x) -/ ring
  simp only [couG, ov_mir, dt_mir]
  congr 1
  simp only [mir, if_true, if_false, one_ne_zero, OfNat.ofNat_ne_zero, OfNat.ofNat_ne_one, OfNat.one_ne_ofNat,
    add_comm (P _ 1) (P _ 0), s (_ / dt (P 2))]
  ring
theorem PV_g2 (h : Pos P) (k : Pos Q) : PV (g2 P) (g2 Q) = couG (-Z) JJ (P + Q) := by
  have p := h.add k
  --> p : Pos (P + Q)
  have m := g2_mul h k
  --> m : ∀ (z : PP), (g2 P) z * (g2 Q) z = (g2 (P + Q)) z
  generalize P + Q = R at *
  --> R : Par;  p : Pos R;  m : ∀ (z : PP), (g2 P) z * (g2 Q) z = (g2 R) z
  --> ⊢ (PV (g2 P)) (g2 Q) = couG (-Z) JJ R
  have key (L : PP →L[ℝ] Space) (v : Fin 3 → PP) (hv : ∀ k, L (v k) = EuclideanSpace.single k 1) (e : ℕ)
      (hQ : ∀ z, QF (EE e) z = π * ‖L z‖ ^ 2) (ρ : ℕ → ℝ) (hρ : ∀ (s : ℝ) d, dt ((R + s • EE e) d) = dt (R d) + s * ρ d) :
      wip (wt1 L v hv) (g2 P) (g2 Q) = ov R * JJ (ρ 0 / dt (R 0)) (ρ 1 / dt (R 1)) (ρ 2 / dt (R 2)) := by
    have i := wI (wt1 L v hv) (g2 P) (g2 Q)
    --> i : HasI (fun x => ‖L x‖⁻¹ * ((g2 P) x * (g2 Q) x)) (((wip ⋯) (g2 P)) (g2 Q))
    simp only [m] at i
    --> i : HasI (fun x => ‖L x‖⁻¹ * (g2 R) x) (((wip ⋯) (g2 P)) (g2 Q))
    exact i.2.symm.trans ((coulomb p (EE_psd e) L.continuous.norm (ae_pos L v hv) hQ ρ hρ).resolve_right (not_not.2 i.1))
  rw [PV_apply, C1, C2, C3, key L1 v1 l1 0 QF_E0 (fun d => R d 1), key L2 v2 l2 1 QF_E1 (fun d => R d 0),
    key L3 v1 l3 2 QF_E2 (fun d => R d 0 + R d 1 + 2 * R d 2), couG]
  · ring
  --> ⊢ ∀ (s : ℝ) (d : ℕ), dt ((R + s • EE 2) d) = dt (R d) + s * (R d 0 + R d 1 + 2 * R d 2)
  all_goals intro s d; simp [dt, EE, ee, ent]; ring
theorem dup_err (n : ℕ) : ∀ {m x y z : ℝ}, 0 < m → m ^ 2 ≤ x → m ^ 2 ≤ y → m ^ 2 ≤ z →
    |JJ x y z - dup n x y z| ≤ 2 / 16 ^ n * (spread x y z / m ^ 5) := by
  induction n with
  --> ⊢ ∀ {m x y z : ℝ}, 0 < m → m ^ 2 ≤ x → m ^ 2 ≤ y → m ^ 2 ≤ z → |JJ x y z - dup 0 x y z| ≤ 2 / 16 ^ 0 * (spread x y z / m ^ 5)
  | zero => intro m x y z hm hx hy hz; rw [dup, pow_zero, div_one]; /-> m x y z : ℝ;  hm : 0 < m;  hx : m ^ 2 ≤ x;  hy : m ^ 2 ≤ y;  hz : m ^ 2 ≤ z  ⊢ (long) -/ exact JJ_base hm hx hy hz
  | succ n ih =>
    --> ih : ∀ {m x y z : ℝ}, 0 < m → m ^ 2 ≤ x → m ^ 2 ≤ y → m ^ 2 ≤ z → |JJ x y z - dup n x y z| ≤ 2 / 16 ^ n * (spread x y z / m ^ 5)
    --> ⊢ ∀ {m x y z : ℝ}, 0 < m → m ^ 2 ≤ x → m ^ 2 ≤ y → m ^ 2 ≤ z → |JJ x y z - dup (n + 1) x y z| ≤ 2 / 16 ^ (n + 1) * (spread x y z / m ^ 5)
    intro m x y z hm hx hy hz
    --> m x y z : ℝ;  hm : 0 < m;  hx : m ^ 2 ≤ x;  hy : m ^ 2 ≤ y;  hz : m ^ 2 ≤ z
    have m2 : 0 < m ^ 2 := by positivity
    have hl : m * m + m * (m + m) ≤ la x y z := by unfold la; /-> ⊢ m * m + m * (m + m) ≤ √x * √y + √z * (√x + √y) -/ gcongr <;> exact le_sqrt_of_sq_le ‹_›
    have h := ih (m := 2 * m) (x := x + la x y z) (y := y + la x y z) (z := z + la x y z) (by positivity)
      (by linarith) (by linarith) (by linarith)
    --> h : |JJ (x + la x y z) (y + la x y z) (z + la x y z) - dup n (x + la x y z) (y + la x y z) (z + la x y z)| ≤ 2 / 16 ^ n * (spread (x + la x y z) (y + la x y z) (z + la x y z) / (2 * m) ^ 5)
    have e : dup (n + 1) x y z = 2 * dup n (x + la x y z) (y + la x y z) (z + la x y z) := by rw [dup]; rfl
    rw [e, JJ_dup (m2.trans_le hx) (m2.trans_le hy) (m2.trans_le hz), ← mul_sub, abs_mul, abs_two]
    --> ⊢ 2 * |JJ (x + la x y z) (y + la x y z) (z + la x y z) - dup n (x + la x y z) (y + la x y z) (z + la x y z)| ≤ …
    refine (mul_le_mul_of_nonneg_left h zero_le_two).trans (le_of_eq ?_)
    --> ⊢ 2 * (2 / 16 ^ n * (spread (x + la x y z) (y + la x y z) (z + la x y z) / (2 * m) ^ 5)) = …
    simp only [spread, add_sub_add_right_eq_sub]; field_simp; /-> ⊢ ((x - y) ^ 2 + (y - z) ^ 2 + (z - x) ^ 2) * 16 ^ (n + 1) = 2 ^ 4 * 16 ^ n * ((x - y) ^ 2 + (y - z) ^ 2 + (z - x) ^ 2) -/ ring
theorem ell_err {x y z : ℝ} (hx : 0 < x) (hy : 0 < y) (hz : 0 < z) : |JJ x y z - ell 0 x y z| ≤ 2 / 16 ^ ndup * ell 1 x y z := by
  refine dup_err ndup (m := √(min x (min y z))) (by positivity) ?_ ?_ ?_ <;> rw [sq_sqrt (by positivity)] <;> simp
/-- `a` is within `ε c` of `b`. -/
def Near (ε a b c : ℝ) : Prop := |a - b| ≤ ε * c
theorem Near.add {ε a b c a' b' c'} (h : Near ε a b c) (k : Near ε a' b' c') : Near ε (a + a') (b + b') (c + c') := by
  unfold Near at *; rw [abs_le] at *; constructor <;> linarith [h.1, h.2, k.1, k.2]
theorem Near.mul {ε a b c w w'} (h : Near ε a b c) (e : |w| = w') : Near ε (w * a) (w * b) (w' * c) := by
  rw [Near, ← mul_sub, abs_mul, ← e, mul_left_comm]; /-> ⊢ |w| * |a - b| ≤ |w| * (ε * c) -/ exact mul_le_mul_of_nonneg_left h (abs_nonneg _)
theorem Near.sum {ε m} {a b c : ℕ → ℝ} (h : ∀ i < m, Near ε (a i) (b i) (c i)) :
    Near ε (∑ i ∈ range m, a i) (∑ i ∈ range m, b i) (∑ i ∈ range m, c i) := by
  rw [Near, ← sum_sub_distrib, mul_sum]
  --> ⊢ |∑ x ∈ range m, (a x - b x)| ≤ ∑ i ∈ range m, ε * c i
  exact (abs_sum_le_sum_abs _ _).trans (sum_le_sum fun i hi => h i (mem_range.1 hi))
theorem cou_near (h : Pos P) : Near (2 / 16 ^ ndup) (couG (-Z) JJ P) (couG (-Z) (ell 0) P) (couG |Z| (ell 1) P) := by
  have key (ρ : ℕ → ℝ) (p : ∀ d < 3, 0 < ρ d) := ell_err (div_pos (p 0 (by omega)) (h 0 (by omega)).2)
    (div_pos (p 1 (by omega)) (h 1 (by omega)).2) (div_pos (p 2 (by omega)) (h 2 (by omega)).2)
  --> key : ∀ (ρ : ℕ → ℝ), (∀ d < 3, 0 < ρ d) → |JJ (ρ 0 / dt (P 0)) (ρ 1 / dt (P 1)) (ρ 2 / dt (P 2)) - ell 0 (ρ 0 / dt (P 0)) (ρ 1 / dt (P 1)) (ρ 2 / dt (P 2))| ≤ 2 / 16 ^ ndup * ell 1 (ρ 0 / dt (P 0)) (ρ 1 / dt (P 1)) (ρ 2 / dt (P 2))
  refine Near.mul (Near.add (Near.mul (Near.add (key (fun d => P d 1) fun d hd => h.c hd)
    (key (fun d => P d 0) fun d hd => (h d hd).1)) (abs_neg Z)) (key (fun d => P d 0 + P d 1 + 2 * P d 2) fun d hd => ?_))
    (abs_of_nonneg (by unfold ov; /-> ⊢ 0 ≤ 1 / √(dt (P 0) * dt (P 1) * dt (P 2)) -/ positivity))
  --> d : ℕ;  hd : d < 3  ⊢ 0 < P d 0 + P d 1 + 2 * P d 2
  obtain ⟨c, h1, h2⟩ := h.low d hd
  --> c : ℝ;  h1 : c > 0;  h2 : ∀ (x y : ℝ), c * (x ^ 2 + y ^ 2) ≤ qf (P d) x y
  have := h2 1 1
  --> this : c * (1 ^ 2 + 1 ^ 2) ≤ qf (P d) 1 1
  unfold qf at this; /-> this : c * (1 ^ 2 + 1 ^ 2) ≤ P d 0 * 1 ^ 2 + P d 1 * 1 ^ 2 + 2 * P d 2 * (1 * 1) -/ linarith

def psi (w : ℕ) : Sw PP := ∑ i ∈ range (nb w), coef w i • gs (A w i)
theorem w_lt {w i} (hi : i < nb w) : w < last + 1 := by unfold nb at hi; /-> hi : i < if w < last + 1 then sizes w else 0 -/ split_ifs at hi <;> omega
variable (F : Facts) {w : ℕ}
include F
theorem A_pos {i} (hi : i < (nb w)) : Pos (A w i) := F.f_Apos w (w_lt hi) i hi
theorem B_pos {i} (hi : i < (nb w)) : Pos (B w i) := (A_pos F hi).iv
theorem Bt_pos {i} (hi : i < (nb w)) {t : ℝ} (h : -sig w i ≤ t) : Pos (B w i + t • mm) := by
  have p : Pos (B w i + (-sig w i) • mm) := (F.f_sig.2 w (w_lt hi) i hi).2
  convert p.shift (mm_psd F) (t := t + sig w i) (by linarith) using 1
  --> ⊢ B w i + t • mm = B w i + -sig w i • mm + (t + sig w i) • mm
  module
theorem H_psi : H6 (psi w) = ∑ i ∈ range (nb w), camp w i • gs (B w i) := by
  rw [psi, map_sum]
  --> ⊢ ∑ x ∈ range (nb w), H6 (coef w x • gs (A w x)) = ∑ i ∈ range (nb w), camp w i • gs (B w i)
  exact sum_congr rfl fun i hi => by rw [map_smul, H_gs (A_pos F (mem_range.1 hi)), smul_smul]; /-> i : ℕ;  hi : i ∈ range (nb w)  ⊢ (coef w i * ov (A w i)) • gs (iv (A w i)) = camp w i • gs (B w i) -/ rfl
theorem heatI {t} (h : -tiny ≤ t) : HasI (fun p => exp (-(2 * t * S2 p)) * (H6 (psi w) p * H6 (psi w) p)) (heat w t) := by
  have p (i) (hi : i < (nb w)) := Bt_pos F hi (t := t) (by linarith [(F.f_sig.2 w (w_lt hi) i hi).1])
  --> p : ∀ i < nb w, Pos (B w i + t • mm)
  have e : _ = heat w t := (gram (nb w) (camp w) _ p).trans (by simp only [heat, sovP, Pi.add_apply, Pi.smul_apply, smul_eq_mul])
  --> e : (ip (∑ i ∈ range (nb w), camp w i • gs (B w i + t • mm))) (∑ i ∈ range (nb w), camp w i • gs (B w i + t • mm)) = heat w t
  rw [← e]
  --> ⊢ HasI … ((ip (∑ i ∈ range (nb w), camp w i • gs (B w i + t • mm))) (∑ i ∈ range (nb w), camp w i • gs (B w i + t • mm)))
  refine (iI _ _).congr fun z => ?_
  --> z : PP  ⊢ … z * … z = rexp (-(2 * t * S2 z)) * ((H6 (psi w)) z * (H6 (psi w)) z)
  have : (∑ i ∈ range (nb w), camp w i • gs (B w i + t • mm)) z = exp (-(t * S2 z)) * H6 (psi w) z := by
    rw [H_psi F, lc_apply, lc_apply, mul_sum]
    --> ⊢ ∑ i ∈ range (nb w), camp w i * (gs (B w i + t • mm)) z = ∑ i ∈ range (nb w), rexp (-(t * S2 z)) * (camp w i * (gs (B w i)) z)
    exact sum_congr rfl fun i hi => by rw [gs_heat (B_pos F (mem_range.1 hi)) (p i (mem_range.1 hi))]; /-> i : ℕ;  hi : i ∈ range (nb w)  ⊢ camp w i * (rexp (-(t * S2 z)) * (gs (B w i)) z) = rexp (-(t * S2 z)) * (camp w i * (gs (B w i)) z) -/ ring
  rw [this, mul_assoc 2, two_mul, neg_add, exp_add]; /-> ⊢ rexp (-(t * S2 z)) * (H6 (psi w)) z * (rexp (-(t * S2 z)) * (H6 (psi w)) z) = rexp (-(t * S2 z)) * rexp (-(t * S2 z)) * ((H6 (psi w)) z * (H6 (psi w)) z) -/ ring
theorem psi_norm : ip (psi w) (psi w) = (Numerics.norm w) :=
  (parI6 _ _).same (heatI F (by linarith [F.f_sig.1])) fun _ => by simp
theorem psi_kin : (kinLo w) ≤ Kin (psi w) ∧ Kin (psi w) ≤ (kinHi w) := by
  have t0 := F.f_sig.1
  --> t0 : 0 < tiny
  have key {t} (h : -tiny ≤ t) := ((parI6 (psi w) (psi w)).sub ((KinI (psi w)).mul (2 * t))).le (heatI F h) fun p => by
    --> t : ℝ;  h : -tiny ≤ t;  p : PP
    --> ⊢ (H6 (psi w)) p * (H6 (psi w)) p - 2 * t * (S2 p * ((H6 (psi w)) p * (H6 (psi w)) p)) ≤ rexp (-(2 * t * S2 p)) * ((H6 (psi (?m.45 h))) p * (H6 (psi (?m.45 h))) p)
    linarith [mul_le_mul_of_nonneg_right (add_one_le_exp (-(2 * t * S2 p))) (sq_nonneg (H6 (psi w) p))]
  --> key : ∀ {t : ℝ}, -tiny ≤ t → (ip (psi w)) (psi w) - 2 * t * Kin (psi w) ≤ heat w t
  rw [kinLo, kinHi, div_le_iff₀ (by positivity), le_div_iff₀ (by positivity), ← psi_norm F]
  --> ⊢ (ip (psi w)) (psi w) - heat w tiny ≤ Kin (psi w) * (2 * tiny) ∧ Kin (psi w) * (2 * tiny) ≤ heat w (-tiny) - (ip (psi w)) (psi w)
  constructor <;> linarith [key le_rfl, key (t := tiny) (by linarith)]
theorem psi_pot : |PV (psi w) (psi w) - (potMid w)| ≤ (potErr w) := by
  signs
  --> Z0 : 0 < Z;  ga0 : 0 < gam;  al0 : 0 < alpha;  be0 : 0 < beta;  k00 : 0 < k0;  k10 : 0 ≤ k1
  --> t00 : 0 < t0;  t10 : 0 < t1;  ep0 : 0 < eps0;  m20 : 0 < m2;  de0 : 0 < delta;  cc0 : 0 < cc
  have n {i j} (hi : i < (nb w)) (hj : j < (nb w)) := ((cou_near ((A_pos F hi).add (A_pos F hj))).add
    (cou_near ((A_pos F hi).add (A_pos F hj).mir))).mul (w := coef w j) rfl
  --> n : ∀ {i j : ℕ}, i < nb w → j < nb w → Near (2 / 16 ^ ndup) (coef w j * (couG (-Z) JJ (A w i + A w j) + couG (-Z) JJ (A w i + mir (A w j)))) (coef w j * (couG (-Z) (ell 0) (A w i + A w j) + couG (-Z) (ell 0) (A w i + mir (A w j)))) (|coef w j| * (couG |Z| (ell 1) (A w i + A w j) + couG |Z| (ell 1) (A w i + mir (A w j))))
  simp only [abs_of_pos Z0] at n
  --> n : ∀ {i j : ℕ}, i < nb w → j < nb w → Near (2 / 16 ^ ndup) … … (|coef w j| * (couG Z (ell 1) (A w i + A w j) + couG Z (ell 1) (A w i + mir (A w j))))
  rw [psi, bil_half PV PV_comm (nb w) (coef w) _ _ fun i hi j hj => bil_gs PV _ cou_mir PV_g2 (A_pos F hi) (A_pos F hj)]
  --> ⊢ |2 * ∑ i ∈ range (nb w), coef w i * (coef w i * (couG (-Z) JJ (A w i + A w i) + couG (-Z) JJ (A w i + mir (A w i))) + 2 * ∑ j ∈ range i, coef w j * (couG (-Z) JJ (A w i + A w j) + couG (-Z) JJ (A w i + mir (A w j)))) - potMid w| ≤ potErr w
  exact (Near.sum fun i hi => ((n hi hi).add ((Near.sum fun j hj => n hi (hj.trans hi)).mul abs_two)).mul (w := coef w i) rfl).mul abs_two

end DM
end

/-! ## Overlaps in integer arithmetic -/
noncomputable section
namespace DM
open Real Finset Numerics

theorem split_mul (x y B : ℕ) : x * y = x / B * (y / B) * (B * B) + (x / B * (y % B) + x % B * (y / B)) * B + x % B * (y % B) := by
  conv_lhs => rw [← Nat.div_add_mod x B, ← Nat.div_add_mod y B]
  --> ⊢ (B * (x / B) + x % B) * (B * (y / B) + y % B) = …
  ring
theorem low_mul (x y : ℕ) : x % 2147483648 * (y % 2147483648) ≤ 2147483647 * 2147483647 :=
  Nat.mul_le_mul (by omega) (by omega)
theorem high_rest {x y z : ℕ} (h : z * z ≤ x * y) :
    high x y z (rest x y z) * 4611686018427387904 + rest x y z % 4611686018427387904 + z * z = x * y := by
  have h1 := split_mul x y 2147483648
  --> h1 : x * y = x / 2147483648 * (y / 2147483648) * (2147483648 * 2147483648) + (x / 2147483648 * (y % 2147483648) + x % 2147483648 * (y / 2147483648)) * 2147483648 + x % 2147483648 * (y % 2147483648)
  have h2 := split_mul z z 2147483648
  --> h2 : z * z = z / 2147483648 * (z / 2147483648) * (2147483648 * 2147483648) + (z / 2147483648 * (z % 2147483648) + z % 2147483648 * (z / 2147483648)) * 2147483648 + z % 2147483648 * (z % 2147483648)
  have h3 := low_mul z z
  --> h3 : z % 2147483648 * (z % 2147483648) ≤ 2147483647 * 2147483647
  rw [mul_comm (z % 2147483648) (z / 2147483648)] at h2
  --> h2 : z * z = … + (z / 2147483648 * (z % 2147483648) + z / 2147483648 * (z % 2147483648)) * 2147483648 + z % 2147483648 * (z % 2147483648)
  obtain ⟨r, hr⟩ : ∃ r, rest x y z = r := ⟨_, rfl⟩
  rw [hr]; unfold high; unfold rest at hr
  --> hr : (x / 2147483648 * (y % 2147483648) + x % 2147483648 * (y / 2147483648)) % 2147483648 * 2147483648 + x % 2147483648 * (y % 2147483648) + (9223372036854775808 - (z / 2147483648 * (z % 2147483648) % 1073741824 * 4294967296 + z % 2147483648 * (z % 2147483648))) = r
  --> ⊢ (x / 2147483648 * (y / 2147483648) + (x / 2147483648 * (y % 2147483648) + x % 2147483648 * (y / 2147483648)) / 2147483648 + r / 4611686018427387904 - (z / 2147483648 * (z / 2147483648) + z / 2147483648 * (z % 2147483648) / 1073741824 + 2)) * 4611686018427387904 + r % 4611686018427387904 + z * z = x * y
  generalize x / 2147483648 * (y / 2147483648) = a, x / 2147483648 * (y % 2147483648) + x % 2147483648 * (y / 2147483648) = b,
    x % 2147483648 * (y % 2147483648) = c, z / 2147483648 * (z / 2147483648) = d, z / 2147483648 * (z % 2147483648) = e,
    z % 2147483648 * (z % 2147483648) = f at *
  --> a b c d e f : ℕ;  h1 : x * y = a * (2147483648 * 2147483648) + b * 2147483648 + c
  --> h2 : z * z = d * (2147483648 * 2147483648) + (e + e) * 2147483648 + f
  --> h3 : f ≤ 2147483647 * 2147483647
  --> hr : b % 2147483648 * 2147483648 + c + (9223372036854775808 - (e % 1073741824 * 4294967296 + f)) = r
  --> ⊢ (a + b / 2147483648 + r / 4611686018427387904 - (d + e / 1073741824 + 2)) * 4611686018427387904 + r % 4611686018427387904 + z * z = x * y
  have : (a + b / 2147483648) * 4611686018427387904 + r + z * z = x * y + (d + e / 1073741824 + 2) * 4611686018427387904 := by
    have l : e % 1073741824 * 4294967296 + f ≤ 9223372036854775808 := by
      linarith only [h3, Nat.mod_lt e (show 0 < 1073741824 by norm_num)]
    linarith only [h1, h2, hr, Nat.sub_add_cancel l, Nat.div_add_mod b 2147483648, Nat.div_add_mod e 1073741824]
  have key (s t B : ℕ) (B0 : 0 < B) (e : s * B + r + z * z = x * y + t * B) : (s + r / B - t) * B + r % B + z * z = x * y := by
    have e' := Nat.div_add_mod r B
    --> e' : B * (r / B) + r % B = r
    have l : t ≤ s + r / B := Nat.le_of_lt_succ (Nat.lt_of_mul_lt_mul_right (a := B) (by rw [Nat.succ_mul]; /-> ⊢ t * B < (s + r / B) * B + B -/ linarith [Nat.mod_lt r B0]))
    have := congrArg (· * B) (Nat.sub_add_cancel l)
    --> this : (s + r / B - t + t) * B = (s + r / B) * B
    linarith
  exact key _ _ _ (by norm_num) this
def mant (a l : ℕ) : ℕ := a * 2147483648 + l % 2147483648
theorem top_low (H r : ℕ) {k q : ℕ} (h : q * k = 4611686018427387904) :
    mant (topOf H r k q) (lowOf r k q) = (H * 4611686018427387904 + r % 4611686018427387904) * k / 2147483648 := by
  unfold mant topOf lowOf
  --> ⊢ (H * k + r % 4611686018427387904 / q) * 2147483648 + r % 4611686018427387904 % q * k / 2147483648 % 2147483648 = …
  generalize r % 4611686018427387904 = L
  --> L : ℕ
  --> ⊢ (H * k + L / q) * 2147483648 + L % q * k / 2147483648 % 2147483648 = (H * 4611686018427387904 + L) * k / 2147483648
  have p : 0 < q * k := by omega
  have h1 : L % q * k < q * k := Nat.mul_lt_mul_of_pos_right (Nat.mod_lt _ (Nat.pos_of_mul_pos_right p)) (Nat.pos_of_mul_pos_left p)
  have h2 : (H * (q * k) + L) * k = (H * k + L / q) * (q * k) + L % q * k := by
    conv_lhs => rw [← Nat.div_add_mod L q]
    --> ⊢ (H * (q * k) + (q * (L / q) + L % q)) * k = (H * k + L / q) * (q * k) + L % q * k
    ring
  rw [h] at h1 h2
  --> h1 : L % q * k < 4611686018427387904
  --> h2 : (H * 4611686018427387904 + L) * k = (H * k + L / q) * 4611686018427387904 + L % q * k
  rw [h2]; clear h2; /-> ⊢ … = ((H * k + L / q) * 4611686018427387904 + L % q * k) / 2147483648 -/ omega
theorem cast_div (a : ℕ) {b : ℕ} (h : 0 < b) : ((a / b : ℕ) : ℝ) * b ≤ a ∧ (a : ℝ) ≤ (a / b : ℕ) * b + b :=
  ⟨by exact_mod_cast Nat.div_mul_le_self a b, by exact_mod_cast (Nat.lt_div_mul_add h).le⟩
/-- `m` is at least `lo`, and is below `v` by at most `n` parts in `2 ^ 92`. -/
def Ap (m : ℕ) (v lo n : ℝ) : Prop := lo ≤ m ∧ m ≤ v ∧ v ≤ m * (1 + n / 2 ^ 92)
theorem det_ok {a p c s b t r H e : ℕ} (h : 0 < Numerics.det (a + p) (c + s) (signed b + signed t))
    (hr : r = rest (a + p) (c + s) (away (b + t))) (hH : H = high (a + p) (c + s) (away (b + t)) r) (he : e = expo H)
    (big : 2305843009213693952 ≤ topOf H r (two e) (4611686018427387904 / two e)) :
    Ap (mant (topOf H r (two e) (4611686018427387904 / two e)) (lowOf r (two e) (4611686018427387904 / two e)))
      (Numerics.det (a + p) (c + s) (signed b + signed t) * 2 ^ e / 2 ^ 31) (2 ^ 92) 1 := by
  have z : (signed b + signed t) * (signed b + signed t) = away (b + t) * away (b + t) := by
    rw [away, Nat.cast_sub min_le_max, Nat.cast_max, Nat.cast_min, max_sub_min_eq_abs, abs_mul_abs_self, signed, signed]
    --> ⊢ (↑b - 2305843009213693952 + (↑t - 2305843009213693952)) * (↑b - 2305843009213693952 + (↑t - 2305843009213693952)) = (↑4611686018427387904 - ↑(b + t)) * (↑4611686018427387904 - ↑(b + t))
    push_cast; /-> ⊢ … = (4611686018427387904 - (↑b + ↑t)) * (4611686018427387904 - (↑b + ↑t)) -/ ring
  rw [Numerics.det, z] at h ⊢
  --> h : 0 < (↑a + ↑p) * (↑c + ↑s) - ↑(away (b + t)) * ↑(away (b + t))
  --> ⊢ Ap … (((↑a + ↑p) * (↑c + ↑s) - ↑(away (b + t)) * ↑(away (b + t))) * 2 ^ e / 2 ^ 31) (2 ^ 92) 1
  have h1 := high_rest (x := a + p) (y := c + s) (z := away (b + t)) (by exact_mod_cast (sub_pos.1 h).le)
  --> h1 : high (a + p) (c + s) (away (b + t)) (rest (a + p) (c + s) (away (b + t))) * 4611686018427387904 + rest (a + p) (c + s) (away (b + t)) % 4611686018427387904 + away (b + t) * away (b + t) = (a + p) * (c + s)
  rw [← hr, ← hH] at h1
  --> h1 : H * 4611686018427387904 + r % 4611686018427387904 + away (b + t) * away (b + t) = (a + p) * (c + s)
  have h2 : (a + p : ℝ) * (c + s) - away (b + t) * away (b + t) = (H * 4611686018427387904 + r % 4611686018427387904 : ℕ) :=
    sub_eq_of_eq_add (by exact_mod_cast h1.symm)
  have h3 := top_low H r (Nat.div_mul_cancel (show two e ∣ 4611686018427387904 from
    pow_dvd_pow 2 (show e ≤ 62 by rw [he]; simp only [expo]; /-> ⊢ ((62 - leading (if (if H ≥ 1073741824 then H / 1073741824 else H) ≥ 65536 then (if H ≥ 1073741824 then H / 1073741824 else H) / 65536 else if H ≥ 1073741824 then H / 1073741824 else H) - if (if H ≥ 1073741824 then H / 1073741824 else H) ≥ 65536 then 16 else 0) - if H ≥ 1073741824 then 30 else 0) ≤ 62 -/ omega)))
  --> h3 : mant (topOf H r (two e) (4611686018427387904 / two e)) (lowOf r (two e) (4611686018427387904 / two e)) = (H * 4611686018427387904 + r % 4611686018427387904) * two e / 2147483648
  have h4 : (2 ^ 92 : ℝ) ≤ mant (topOf H r (two e) (4611686018427387904 / two e)) (lowOf r (two e) (4611686018427387904 / two e)) := by
    norm_cast; unfold mant; /-> ⊢ 2 ^ 92 ≤ topOf H r (two e) (4611686018427387904 / two e) * 2147483648 + lowOf r (two e) (4611686018427387904 / two e) % 2147483648 -/ omega
  rw [h2]
  --> ⊢ Ap … (↑(H * 4611686018427387904 + r % 4611686018427387904) * 2 ^ e / 2 ^ 31) (2 ^ 92) 1
  generalize H * 4611686018427387904 + r % 4611686018427387904 = N at h3
  --> N : ℕ;  h3 : … = N * two e / 2147483648  ⊢ Ap … (↑N * 2 ^ e / 2 ^ 31) (2 ^ 92) 1
  have h5 := cast_div (N * two e) (b := 2147483648) (by norm_num)
  --> h5 : ↑(N * two e / 2147483648) * ↑2147483648 ≤ ↑(N * two e) ∧ ↑(N * two e) ≤ ↑(N * two e / 2147483648) * ↑2147483648 + ↑2147483648
  rw [← h3, Nat.cast_mul, show (two e : ℝ) = 2 ^ e by simp [two], Nat.cast_ofNat] at h5
  --> h5 : ↑(mant (topOf H r (two e) (4611686018427387904 / two e)) (lowOf r (two e) (4611686018427387904 / two e))) * 2147483648 ≤ ↑N * 2 ^ e ∧ ↑N * 2 ^ e ≤ ↑(mant (topOf H r (two e) (4611686018427387904 / two e)) (lowOf r (two e) (4611686018427387904 / two e))) * 2147483648 + 2147483648
  exact ⟨h4, by linarith only [h5.1], by linarith only [h4, h5.2]⟩
theorem mant_mul (a l b k : ℕ) : mant (upper a b (crossed a l b k)) (crossed a l b k) * 2 ^ 93 ≤ mant a l * mant b k ∧
    mant a l * mant b k ≤ (mant (upper a b (crossed a l b k)) (crossed a l b k) + 4) * 2 ^ 93 := by
  have h (B : ℕ) : (a * B + l % B) * (b * B + k % B) = a / B * (b / B) * B ^ 4 + (a / B * (b % B) + a % B * (b / B)) * B ^ 3 +
      (a / B * (k % B) + a % B * (b % B) + l % B * (b / B)) * B ^ 2 + (a % B * (k % B) + l % B * (b % B)) * B + l % B * (k % B) := by
    conv_lhs => rw [← Nat.div_add_mod a B, ← Nat.div_add_mod b B]
    --> ⊢ ((B * (a / B) + a % B) * B + l % B) * ((B * (b / B) + b % B) * B + k % B) = …
    ring
  have h1 := low_mul a k; have h2 := low_mul l b; have h3 := low_mul l k
  --> h1 : a % 2147483648 * (k % 2147483648) ≤ 2147483647 * 2147483647
  --> h2 : l % 2147483648 * (b % 2147483648) ≤ 2147483647 * 2147483647
  --> h3 : l % 2147483648 * (k % 2147483648) ≤ 2147483647 * 2147483647
  rw [show mant a l * mant b k = _ from h 2147483648]
  unfold mant upper crossed
  omega
theorem Ap.mul {a l b k : ℕ} {u v lo lo' n n' : ℝ} (h : Ap (mant a l) u lo n) (g : Ap (mant b k) v lo' n') (p : 0 ≤ lo') :
    lo * lo' ≤ (mant (upper a b (crossed a l b k)) (crossed a l b k) + 4) * 2 ^ 93 ∧
    mant (upper a b (crossed a l b k)) (crossed a l b k) * 2 ^ 93 ≤ u * v ∧ (0 ≤ n → 0 ≤ n' →
    u * v ≤ (mant (upper a b (crossed a l b k)) (crossed a l b k) + 4) * 2 ^ 93 * ((1 + n / 2 ^ 92) * (1 + n' / 2 ^ 92))) := by
  obtain ⟨h1, h2⟩ := mant_mul a l b k
  --> h1 : mant (upper a b (crossed a l b k)) (crossed a l b k) * 2 ^ 93 ≤ mant a l * mant b k
  --> h2 : mant a l * mant b k ≤ (mant (upper a b (crossed a l b k)) (crossed a l b k) + 4) * 2 ^ 93
  generalize mant (upper a b (crossed a l b k)) (crossed a l b k) = W, mant a l = x, mant b k = y at *
  --> W x y : ℕ;  h : Ap x u lo n;  g : Ap y v lo' n';  h1 : W * 2 ^ 93 ≤ x * y
  --> h2 : x * y ≤ (W + 4) * 2 ^ 93
  --> ⊢ lo * lo' ≤ (↑W + 4) * 2 ^ 93 ∧ ↑W * 2 ^ 93 ≤ u * v ∧ (0 ≤ n → 0 ≤ n' → u * v ≤ (↑W + 4) * 2 ^ 93 * …)
  have h1 : (W * 2 ^ 93 : ℝ) ≤ x * y := by exact_mod_cast h1
  have h2 : (x * y : ℝ) ≤ (W + 4) * 2 ^ 93 := by exact_mod_cast h2
  refine ⟨(mul_le_mul h.1 g.1 p x.cast_nonneg).trans h2, h1.trans (mul_le_mul h.2.1 g.2.1 y.cast_nonneg (x.cast_nonneg.trans h.2.1)),
    fun _ _ => (mul_le_mul h.2.2 g.2.2 (y.cast_nonneg.trans g.2.1) (by positivity)).trans ?_⟩
  --> x✝¹ : 0 ≤ n;  x✝ : 0 ≤ n'
  --> ⊢ ↑x * (1 + n / 2 ^ 92) * (↑y * (1 + n' / 2 ^ 92)) ≤ (↑W + 4) * 2 ^ 93 * ((1 + n / 2 ^ 92) * (1 + n' / 2 ^ 92))
  rw [mul_mul_mul_comm]; /-> ⊢ ↑x * ↑y * ((1 + n / 2 ^ 92) * (1 + n' / 2 ^ 92)) ≤ (↑W + 4) * 2 ^ 93 * ((1 + n / 2 ^ 92) * (1 + n' / 2 ^ 92)) -/ exact mul_le_mul_of_nonneg_right h2 (by positivity)

theorem root_series {R e : ℝ} (R0 : 0 < R) (e0 : 0 ≤ e) (e1 : e ≤ 1 / 2 ^ 27) (h1 : R ^ 2 * (1 - e) ≤ 1)
    (h2 : 1 ≤ R ^ 2 * (1 - e + 1 / 2 ^ 85)) : |R - (1 + e / 2 + 3 / 8 * e ^ 2)| ≤ 5e-25 := by
  have p (n : ℕ) := pow_le_pow_left₀ e0 e1 n
  --> p : ∀ (n : ℕ), e ^ n ≤ (1 / 2 ^ 27) ^ n
  have q (n : ℕ) := pow_nonneg e0 n
  --> q : ∀ (n : ℕ), 0 ≤ e ^ n
  have r : R ^ 2 ≤ 2 := by linarith [mul_le_mul_of_nonneg_left e1 (sq_nonneg R)]
  have s : 1 / 2 ≤ R := le_of_sq_le_sq (by linarith [mul_nonneg (sq_nonneg R) e0]) R0.le
  have t : 1 ≤ (R + (1 + e / 2 + 3 / 8 * e ^ 2)) * (1 - e) :=
    le_trans (by norm_num) (mul_le_mul (a := 3 / 2) (c := 2 / 3) (by linarith [q 2]) (by linarith) (by norm_num) (by positivity))
  refine (le_mul_of_one_le_right (abs_nonneg _) (t.trans (le_abs_self _))).trans ?_
  --> ⊢ |R - (1 + e / 2 + 3 / 8 * e ^ 2)| * |(R + (1 + e / 2 + 3 / 8 * e ^ 2)) * (1 - e)| ≤ 5e-25
  rw [← abs_mul, abs_le]
  --> ⊢ -5e-25 ≤ (R - (1 + e / 2 + 3 / 8 * e ^ 2)) * ((R + (1 + e / 2 + 3 / 8 * e ^ 2)) * (1 - e)) ∧ (R - (1 + e / 2 + 3 / 8 * e ^ 2)) * ((R + (1 + e / 2 + 3 / 8 * e ^ 2)) * (1 - e)) ≤ 5e-25
  constructor <;> linarith [p 3, p 4, p 5, q 3, q 4, q 5]
theorem refine_ok (y : ℕ) {d : ℕ} (h : (d : ℝ) ≤ 2 ^ 62) :
    |(Numerics.refine y d : ℝ) - y * 2 ^ 60 * ((d : ℝ) / 2 ^ 89 / 2 + 3 / 8 * (d / 2 ^ 89) ^ 2)| ≤ 1 + (y : ℝ) / 2 ^ 25 := by
  simp only [Numerics.refine]
  --> ⊢ |↑(y * ((d + d / 2147483648 * (d / 2147483648) * 3 / 536870912) / 1073741824) + y * ((d + d / 2147483648 * (d / 2147483648) * 3 / 536870912) % 1073741824) / 1073741824) - …| ≤ 1 + ↑y / 2 ^ 25
  obtain ⟨a1, a2⟩ := cast_div d (b := 2147483648) (by norm_num)
  --> a1 : ↑(d / 2147483648) * ↑2147483648 ≤ ↑d;  a2 : ↑d ≤ ↑(d / 2147483648) * ↑2147483648 + ↑2147483648
  generalize d / 2147483648 = g at *
  --> g : ℕ;  a1 : ↑g * ↑2147483648 ≤ ↑d;  a2 : ↑d ≤ ↑g * ↑2147483648 + ↑2147483648
  --> ⊢ |↑(y * ((d + g * g * 3 / 536870912) / 1073741824) + y * ((d + g * g * 3 / 536870912) % 1073741824) / 1073741824) - …| ≤ 1 + ↑y / 2 ^ 25
  obtain ⟨b1, b2⟩ := cast_div (g * g * 3) (b := 536870912) (by norm_num)
  --> b1 : ↑(g * g * 3 / 536870912) * ↑536870912 ≤ ↑(g * g * 3)
  --> b2 : ↑(g * g * 3) ≤ ↑(g * g * 3 / 536870912) * ↑536870912 + ↑536870912
  generalize g * g * 3 / 536870912 = c at *
  --> c : ℕ;  b1 : ↑c * ↑536870912 ≤ ↑(g * g * 3);  b2 : ↑(g * g * 3) ≤ ↑c * ↑536870912 + ↑536870912
  --> ⊢ |↑(y * ((d + c) / 1073741824) + y * ((d + c) % 1073741824) / 1073741824) - …| ≤ 1 + ↑y / 2 ^ 25
  have e : y * ((d + c) / 1073741824) + y * ((d + c) % 1073741824) / 1073741824 = y * (d + c) / 1073741824 := by
    conv_rhs => rw [← Nat.div_add_mod (d + c) 1073741824, mul_add, mul_left_comm, Nat.mul_add_div (by norm_num)]
  obtain ⟨c1, c2⟩ := cast_div (y * (d + c)) (b := 1073741824) (by norm_num)
  --> c1 : ↑(y * (d + c) / 1073741824) * ↑1073741824 ≤ ↑(y * (d + c))
  --> c2 : ↑(y * (d + c)) ≤ ↑(y * (d + c) / 1073741824) * ↑1073741824 + ↑1073741824
  rw [e, abs_le]
  --> ⊢ -(1 + ↑y / 2 ^ 25) ≤ ↑(y * (d + c) / 1073741824) - … ∧ ↑(y * (d + c) / 1073741824) - ↑y * 2 ^ 60 * (↑d / 2 ^ 89 / 2 + 3 / 8 * (↑d / 2 ^ 89) ^ 2) ≤ 1 + ↑y / 2 ^ 25
  push_cast at a1 a2 b1 b2 c1 c2
  --> a1 : ↑g * 2147483648 ≤ ↑d;  a2 : ↑d ≤ ↑g * 2147483648 + 2147483648;  b1 : ↑c * 536870912 ≤ ↑g * ↑g * 3
  --> b2 : ↑g * ↑g * 3 ≤ ↑c * 536870912 + 536870912
  --> c1 : ↑(y * (d + c) / 1073741824) * 1073741824 ≤ ↑y * (↑d + ↑c)
  --> c2 : ↑y * (↑d + ↑c) ≤ ↑(y * (d + c) / 1073741824) * 1073741824 + 1073741824
  have s1 := pow_le_pow_left₀ (by positivity) a1 2
  --> s1 : (↑g * 2147483648) ^ 2 ≤ ↑d ^ 2
  have s2 := pow_le_pow_left₀ (by positivity) a2 2
  --> s2 : ↑d ^ 2 ≤ (↑g * 2147483648 + 2147483648) ^ 2
  have t1 : (c : ℝ) ≤ 3 * d ^ 2 / 2 ^ 91 := by linarith
  have t2 : 3 * (d : ℝ) ^ 2 / 2 ^ 91 ≤ c + 26 := by linarith
  constructor <;> linarith [mul_le_mul_of_nonneg_left t1 y.cast_nonneg, mul_le_mul_of_nonneg_left t2 y.cast_nonneg, y.cast_nonneg (α := ℝ)]
def Good (o : ℝ) (y w h : ℕ) : Prop := |o - (y * 2 ^ 60 + w) * pw h| ≤ 6e-25 * o ∧ 2 ^ 87 * pw h ≤ o
theorem term_ok {a0 l0 e0 a1 l1 e1 a2 l2 e2 t P u Q E y : ℕ} {D0 D1 D2 : ℝ}
    (h0 : Ap (mant a0 l0) (D0 * 2 ^ e0 / 2 ^ 31) (2 ^ 92) 1) (h1 : Ap (mant a1 l1) (D1 * 2 ^ e1 / 2 ^ 31) (2 ^ 92) 1)
    (h2 : Ap (mant a2 l2) (D2 * 2 ^ e2 / 2 ^ 31) (2 ^ 92) 1) (pos : 0 < D0 * D1 * D2)
    (ht : t = crossed a0 l0 a1 l1) (hP : P = upper a0 a1 t) (hu : u = crossed P t a2 l2) (hQ : Q = upper P a2 u)
    (hE : E = e0 + e1 + e2) (hy : 268435456 ≤ y) (hd : defect Q u y E ≤ 4611686018427387904) :
    Good (1 / √(D0 * D1 * D2)) y (Numerics.refine y (defect Q u y E)) (E - E / 2) := by
  have h3 : Ap (mant P t) (D0 * 2 ^ e0 * (D1 * 2 ^ e1) / 2 ^ 155) (2 ^ 91 - 4) 11 := by
    obtain ⟨a, b, c⟩ := h0.mul h1 (by positivity)
    --> a : 2 ^ 92 * 2 ^ 92 ≤ (↑(mant (upper a0 a1 (crossed a0 l0 a1 l1)) (crossed a0 l0 a1 l1)) + 4) * 2 ^ 93
    --> b : ↑(mant (upper a0 a1 (crossed a0 l0 a1 l1)) (crossed a0 l0 a1 l1)) * 2 ^ 93 ≤ D0 * 2 ^ e0 / 2 ^ 31 * (D1 * 2 ^ e1 / 2 ^ 31)
    --> c : 0 ≤ 1 → 0 ≤ 1 → D0 * 2 ^ e0 / 2 ^ 31 * (D1 * 2 ^ e1 / 2 ^ 31) ≤ (↑(mant (upper a0 a1 (crossed a0 l0 a1 l1)) (crossed a0 l0 a1 l1)) + 4) * 2 ^ 93 * ((1 + 1 / 2 ^ 92) * (1 + 1 / 2 ^ 92))
    rw [← ht, ← hP] at a b c
    --> a : 2 ^ 92 * 2 ^ 92 ≤ (↑(mant P t) + 4) * 2 ^ 93
    --> b : ↑(mant P t) * 2 ^ 93 ≤ D0 * 2 ^ e0 / 2 ^ 31 * (D1 * 2 ^ e1 / 2 ^ 31)
    --> c : 0 ≤ 1 → 0 ≤ 1 → … ≤ (↑(mant P t) + 4) * 2 ^ 93 * …
    exact ⟨by linarith, by linarith, by linarith [c zero_le_one zero_le_one]⟩
  have h4 : Ap (mant Q u) (D0 * D1 * D2 * 2 ^ E / 2 ^ 155 / 2 ^ 124) 0 29 := by
    obtain ⟨a, b, c⟩ := h3.mul h2 (by positivity)
    --> a : (2 ^ 91 - 4) * 2 ^ 92 ≤ (↑(mant (upper P a2 (crossed P t a2 l2)) (crossed P t a2 l2)) + 4) * 2 ^ 93
    --> b : ↑(mant (upper P a2 (crossed P t a2 l2)) (crossed P t a2 l2)) * 2 ^ 93 ≤ D0 * 2 ^ e0 * (D1 * 2 ^ e1) / 2 ^ 155 * (D2 * 2 ^ e2 / 2 ^ 31)
    --> c : 0 ≤ 11 → 0 ≤ 1 → D0 * 2 ^ e0 * (D1 * 2 ^ e1) / 2 ^ 155 * (D2 * 2 ^ e2 / 2 ^ 31) ≤ (↑(mant (upper P a2 (crossed P t a2 l2)) (crossed P t a2 l2)) + 4) * 2 ^ 93 * ((1 + 11 / 2 ^ 92) * (1 + 1 / 2 ^ 92))
    rw [← hu, ← hQ] at a b c
    --> a : (2 ^ 91 - 4) * 2 ^ 92 ≤ (↑(mant Q u) + 4) * 2 ^ 93
    --> b : ↑(mant Q u) * 2 ^ 93 ≤ D0 * 2 ^ e0 * (D1 * 2 ^ e1) / 2 ^ 155 * (D2 * 2 ^ e2 / 2 ^ 31)
    --> c : 0 ≤ 11 → 0 ≤ 1 → … ≤ (↑(mant Q u) + 4) * 2 ^ 93 * …
    rw [hE, pow_add, pow_add]
    --> ⊢ Ap (mant Q u) (D0 * D1 * D2 * (2 ^ e0 * 2 ^ e1 * 2 ^ e2) / 2 ^ 155 / 2 ^ 124) 0 29
    exact ⟨by positivity, by linarith, by linarith [c (by norm_num) zero_le_one]⟩
  clear h0 h1 h2 h3 ht hP hu hQ hE
  generalize D0 * D1 * D2 = D at *
  --> D : ℝ;  pos : 0 < D;  h4 : Ap (mant Q u) (D * 2 ^ E / 2 ^ 155 / 2 ^ 124) 0 29
  --> ⊢ Good (1 / √D) y (refine y (defect Q u y E)) (E - E / 2)
  obtain ⟨-, b, c⟩ := h4.mul (show Ap (mant (y * y * (1 + E % 2)) 0) (y * y * 2 ^ (E % 2) * 2 ^ 31) 0 0 by
    refine ⟨by positivity, ?_⟩; rcases Nat.mod_two_eq_zero_or_one E with h | h <;> norm_num [mant, h]) le_rfl
  --> b : ↑(mant (upper Q (y * y * (1 + E % 2)) (crossed Q u (y * y * (1 + E % 2)) 0)) (crossed Q u (y * y * (1 + E % 2)) 0)) * 2 ^ 93 ≤ D * 2 ^ E / 2 ^ 155 / 2 ^ 124 * (↑y * ↑y * 2 ^ (E % 2) * 2 ^ 31)
  --> c : 0 ≤ 29 → 0 ≤ 0 → D * 2 ^ E / 2 ^ 155 / 2 ^ 124 * (↑y * ↑y * 2 ^ (E % 2) * 2 ^ 31) ≤ (↑(mant (upper Q (y * y * (1 + E % 2)) (crossed Q u (y * y * (1 + E % 2)) 0)) (crossed Q u (y * y * (1 + E % 2)) 0)) + 4) * 2 ^ 93 * ((1 + 29 / 2 ^ 92) * (1 + 0 / 2 ^ 92))
  have c := c (by norm_num) le_rfl
  --> c : D * 2 ^ E / 2 ^ 155 / 2 ^ 124 * (↑y * ↑y * 2 ^ (E % 2) * 2 ^ 31) ≤ (↑(mant (upper Q (y * y * (1 + E % 2)) (crossed Q u (y * y * (1 + E % 2)) 0)) (crossed Q u (y * y * (1 + E % 2)) 0)) + 4) * 2 ^ 93 * ((1 + 29 / 2 ^ 92) * (1 + 0 / 2 ^ 92))
  have e : mant (upper Q (y * y * (1 + E % 2)) (crossed Q u (y * y * (1 + E % 2)) 0)) (crossed Q u (y * y * (1 + E % 2)) 0) +
      defect Q u y E = 2 ^ 89 := by
    simp only [defect, crossed, Nat.zero_mod, mul_zero, zero_add, mant] at hd ⊢
    generalize upper Q _ _ = W at hd ⊢
    --> W : ℕ
    --> hd : (if W < 288230376151711744 ∧ 288230376151711744 - W ≤ 2147483648 then (288230376151711744 - W) * 2147483648 - (Q / 2147483648 * (y * y * (1 + E % 2) % 2147483648) + Q % 2147483648 * (y * y * (1 + E % 2) / 2147483648) + (Q % 2147483648 * (y * y * (1 + E % 2) % 2147483648) + u % 2147483648 * (y * y * (1 + E % 2) / 2147483648)) / 2147483648) % 2147483648 else 9223372036854775808) ≤ 4611686018427387904
    --> ⊢ (long)
    split_ifs at hd ⊢ <;> omega
  generalize mant _ (crossed Q u _ 0) = W at b c e
  --> W : ℕ;  b : ↑W * 2 ^ 93 ≤ D * 2 ^ E / 2 ^ 155 / 2 ^ 124 * (↑y * ↑y * 2 ^ (E % 2) * 2 ^ 31)
  --> c : … ≤ (↑W + 4) * 2 ^ 93 * …;  e : W + defect Q u y E = 2 ^ 89
  generalize defect Q u y E = d at *
  --> d : ℕ;  hd : d ≤ 4611686018427387904;  e : W + d = 2 ^ 89  ⊢ Good (1 / √D) y (refine y d) (E - E / 2)
  have e : (W : ℝ) + d = 2 ^ 89 := by exact_mod_cast e
  have hd : (d : ℝ) ≤ 2 ^ 62 := by exact_mod_cast hd
  have hy : (2 ^ 28 : ℝ) ≤ y := by exact_mod_cast hy
  have y0 : (0 : ℝ) < y := by linarith
  have p0 : 0 < pw (E - E / 2) := by unfold pw; /-> ⊢ 0 < 2 ^ (E - E / 2) / (2 ^ 215 * 2 ^ 60) -/ positivity
  have p1 : (pw (E - E / 2) * 2 ^ 215 * 2 ^ 60) ^ 2 = 2 ^ E * 2 ^ (E % 2) := by
    rw [pw, mul_assoc, div_mul_cancel₀ _ (by positivity), ← pow_add, ← pow_mul]; congr 1; /-> ⊢ (E - E / 2) * 2 = E + E % 2 -/ omega
  unfold Good
  --> ⊢ |1 / √D - (↑y * 2 ^ 60 + ↑(refine y d)) * pw (E - E / 2)| ≤ 6e-25 * (1 / √D) ∧ 2 ^ 87 * pw (E - E / 2) ≤ 1 / √D
  generalize pw (E - E / 2) = p at *
  --> p : ℝ;  p0 : 0 < p;  p1 : (p * 2 ^ 215 * 2 ^ 60) ^ 2 = 2 ^ E * 2 ^ (E % 2)
  --> ⊢ |1 / √D - (↑y * 2 ^ 60 + ↑(refine y d)) * p| ≤ 6e-25 * (1 / √D) ∧ 2 ^ 87 * p ≤ 1 / √D
  obtain ⟨R, R0, hR⟩ : ∃ R, 0 < R ∧ 1 / √D = R * (y * 2 ^ 60 * p) :=
    ⟨_, by positivity, (div_mul_cancel₀ _ (by positivity)).symm⟩
  have r : R ^ 2 * (D * (y * 2 ^ 60 * p) ^ 2) = 1 := by
    rw [mul_left_comm, ← mul_pow, ← hR, div_pow, sq_sqrt pos.le]; /-> ⊢ D * (1 ^ 2 / D) = 1 -/ field_simp
  have p2 := congrArg (D * y ^ 2 * ·) p1
  --> p2 : D * ↑y ^ 2 * (p * 2 ^ 215 * 2 ^ 60) ^ 2 = D * ↑y ^ 2 * (2 ^ E * 2 ^ (E % 2))
  obtain ⟨s1, s2⟩ := abs_le.1 (root_series (e := d / 2 ^ 89) R0 (by positivity) (by linarith)
    ((mul_le_mul_of_nonneg_left (by linarith only [b, e, p2]) (sq_nonneg R)).trans r.le)
    (r.ge.trans (mul_le_mul_of_nonneg_left (by linarith only [c, e, p2, d.cast_nonneg (α := ℝ)]) (sq_nonneg R))))
  --> s1 : -5e-25 ≤ R - (1 + ↑d / 2 ^ 89 / 2 + 3 / 8 * (↑d / 2 ^ 89) ^ 2)
  --> s2 : R - (1 + ↑d / 2 ^ 89 / 2 + 3 / 8 * (↑d / 2 ^ 89) ^ 2) ≤ 5e-25
  obtain ⟨w1, w2⟩ := abs_le.1 (refine_ok y hd)
  --> w1 : -(1 + ↑y / 2 ^ 25) ≤ ↑(refine y d) - ↑y * 2 ^ 60 * (↑d / 2 ^ 89 / 2 + 3 / 8 * (↑d / 2 ^ 89) ^ 2)
  --> w2 : ↑(refine y d) - ↑y * 2 ^ 60 * (↑d / 2 ^ 89 / 2 + 3 / 8 * (↑d / 2 ^ 89) ^ 2) ≤ 1 + ↑y / 2 ^ 25
  have s3 : 0.99 ≤ R := by linarith only [s1, d.cast_nonneg (α := ℝ), sq_nonneg ((d : ℝ) / 2 ^ 89)]
  have m {a b : ℝ} (h : a ≤ b) := mul_le_mul_of_nonneg_left h (mul_pos y0 p0).le
  --> m : ∀ {a b : ℝ}, a ≤ b → ↑y * p * a ≤ ↑y * p * b
  have n {a b : ℝ} (h : a ≤ b) := mul_le_mul_of_nonneg_left h p0.le
  --> n : ∀ {a b : ℝ}, a ≤ b → p * a ≤ p * b
  rw [hR, abs_le]
  --> ⊢ (-(6e-25 * (R * (↑y * 2 ^ 60 * p))) ≤ R * (↑y * 2 ^ 60 * p) - (↑y * 2 ^ 60 + ↑(refine y d)) * p ∧ R * (↑y * 2 ^ 60 * p) - (↑y * 2 ^ 60 + ↑(refine y d)) * p ≤ 6e-25 * (R * (↑y * 2 ^ 60 * p))) ∧ 2 ^ 87 * p ≤ R * (↑y * 2 ^ 60 * p)
  refine ⟨⟨?_, ?_⟩, ?_⟩ <;> linarith only [m s1, m s2, m s3, n w1, n w2, n hy, p0]
theorem shift_ok (y w : ℕ) {h m : ℕ} (h1 : h ≤ m) (h2 : m - h ≤ 32) :
    |((y * 4294967296 / two (m - h) : ℕ) * c28 + (w / two (m - h) : ℕ)) * pw m - (y * 2 ^ 60 + w) * pw h| ≤ pw m := by
  have p0 : 0 ≤ pw h := by unfold pw; /-> ⊢ 0 ≤ 2 ^ h / (2 ^ 215 * 2 ^ 60) -/ positivity
  have e : pw m = two (m - h) * pw h := by
    rw [pw, pw, two, ← mul_div_assoc, Nat.cast_pow, Nat.cast_ofNat, ← pow_add 2 (m - h), Nat.sub_add_cancel h1]
  have a : ((y * 4294967296 / two (m - h) : ℕ) : ℝ) * two (m - h) * pw h = y * 4294967296 * pw h := by
    congr 1; /-> ⊢ ↑(y * 4294967296 / two (m - h)) * ↑(two (m - h)) = ↑y * 4294967296 -/ exact_mod_cast Nat.div_mul_cancel (Dvd.dvd.mul_left (show two (m - h) ∣ 4294967296 from pow_dvd_pow 2 h2) y)
  obtain ⟨b, c⟩ := cast_div w (b := two (m - h)) (Nat.two_pow_pos _)
  --> b : ↑(w / two (m - h)) * ↑(two (m - h)) ≤ ↑w
  --> c : ↑w ≤ ↑(w / two (m - h)) * ↑(two (m - h)) + ↑(two (m - h))
  rw [e, c28, abs_le]
  --> ⊢ -(↑(two (m - h)) * pw h) ≤ (↑(y * 4294967296 / two (m - h)) * 268435456 + ↑(w / two (m - h))) * (↑(two (m - h)) * pw h) - (↑y * 2 ^ 60 + ↑w) * pw h ∧ (↑(y * 4294967296 / two (m - h)) * 268435456 + ↑(w / two (m - h))) * (↑(two (m - h)) * pw h) - (↑y * 2 ^ 60 + ↑w) * pw h ≤ ↑(two (m - h)) * pw h
  constructor <;> linarith [mul_le_mul_of_nonneg_left b p0, mul_le_mul_of_nonneg_left c p0]
theorem pair_ok {o o' : ℝ} {y w h y' w' h' : ℕ} (g : Good o y w h) (g' : Good o' y' w' h') (k : max h h' - h ≤ 32)
    (k' : max h h' - h' ≤ 32) : |o + o' - (joined y (two (max h h' - h)) y' (two (max h h' - h')) * c28 +
      (w / two (max h h' - h) + w' / two (max h h' - h') : ℕ)) * pw (max h h')| ≤ 1e-24 * (o + o') := by
  have a := abs_le.1 (shift_ok y w (le_max_left h h') k)
  --> a : -pw (max h h') ≤ (↑(y * 4294967296 / two (max h h' - h)) * c28 + ↑(w / two (max h h' - h))) * pw (max h h') - (↑y * 2 ^ 60 + ↑w) * pw h ∧ (↑(y * 4294967296 / two (max h h' - h)) * c28 + ↑(w / two (max h h' - h))) * pw (max h h') - (↑y * 2 ^ 60 + ↑w) * pw h ≤ pw (max h h')
  have b := abs_le.1 (shift_ok y' w' (le_max_right h h') k')
  --> b : -pw (max h h') ≤ (↑(y' * 4294967296 / two (max h h' - h')) * c28 + ↑(w' / two (max h h' - h'))) * pw (max h h') - (↑y' * 2 ^ 60 + ↑w') * pw h' ∧ (↑(y' * 4294967296 / two (max h h' - h')) * c28 + ↑(w' / two (max h h' - h'))) * pw (max h h') - (↑y' * 2 ^ 60 + ↑w') * pw h' ≤ pw (max h h')
  have c := abs_le.1 g.1
  --> c : -(6e-25 * o) ≤ o - (↑y * 2 ^ 60 + ↑w) * pw h ∧ o - (↑y * 2 ^ 60 + ↑w) * pw h ≤ 6e-25 * o
  have d := abs_le.1 g'.1
  --> d : -(6e-25 * o') ≤ o' - (↑y' * 2 ^ 60 + ↑w') * pw h' ∧ o' - (↑y' * 2 ^ 60 + ↑w') * pw h' ≤ 6e-25 * o'
  have p0 (h) : 0 ≤ pw h := by unfold pw; positivity
  have e : 2 ^ 87 * pw (max h h') ≤ o + o' := by
    rcases max_choice h h' with e | e <;> rw [e] <;> linarith only [g.2, g'.2, p0 h, p0 h']
  rw [joined, Nat.cast_add, Nat.cast_add, abs_le]
  --> ⊢ -(1e-24 * (o + o')) ≤ o + o' - ((↑(y * 4294967296 / two (max h h' - h)) + ↑(y' * 4294967296 / two (max h h' - h'))) * c28 + (↑(w / two (max h h' - h)) + ↑(w' / two (max h h' - h')))) * pw (max h h') ∧ o + o' - ((↑(y * 4294967296 / two (max h h' - h)) + ↑(y' * 4294967296 / two (max h h' - h'))) * c28 + (↑(w / two (max h h' - h)) + ↑(w' / two (max h h' - h')))) * pw (max h h') ≤ 1e-24 * (o + o')
  constructor <;> linarith only [a.1, a.2, b.1, b.2, c.1, c.2, d.1, d.2, e, p0 (max h h')]

def ipar (I : ℕ → ℕ) : Par := fun d k => if k = 2 then signed (I (3 * d + k)) else I (3 * d + k)
def quickP (I J : ℕ → ℕ) : ℝ := quick (I 0) (I 1) (I 2) (I 3) (I 4) (I 5) (I 6) (I 7) (I 8) (J 0) (J 1) (J 2) (J 3) (J 4) (J 5) (J 6) (J 7) (J 8)
theorem quick_ok {I J : ℕ → ℕ} (h : Pos (ipar I)) (k : Pos (ipar J)) :
    |sovP (ipar I) (ipar J) - quickP I J| ≤ 1e-24 * sovP (ipar I) (ipar J) := by
  have p := h.add k
  --> p : Pos (ipar I + ipar J)
  have q := h.add k.mir
  --> q : Pos (ipar I + mir (ipar J))
  unfold quickP quick
  extract_lets
  --> xU0✝ yU0✝ zU0✝ rU0✝ HU0✝ xU1✝ yU1✝ zU1✝ rU1✝ HU1✝ xU2✝ yU2✝ zU2✝ rU2✝ HU2✝ xV0✝ yV0✝ zV0✝ rV0✝ HV0✝ xV1✝ yV1✝ rV1✝ HV1✝ xV2✝ yV2✝ zV2✝ rV2✝ HV2✝ eU0✝ eU1✝ eU2✝ eV0✝ eV1✝ eV2✝ kU0✝ kU1✝ kU2✝ kV0✝ kV1✝ kV2✝ qU0✝ qU1✝ qU2✝ qV0✝ qV1✝ qV2✝ topU0✝ topU1✝ topU2✝ topV0✝ topV1✝ topV2✝ lowU0✝ lowU1✝ lowU2✝ lowV0✝ lowV1✝ lowV2✝ tU✝ tV✝ PU✝ PV✝ uU✝ uV✝ QU✝ QV✝ EU✝ EV✝ yU✝ yV✝ dU✝ dV✝ hU✝ hV✝ hm✝ jU✝ jV✝ : ℕ
  --> ⊢ (long)
  split_ifs with c
  --> c : (2305843009213693952 ≤ topU0✝ ∧ 2305843009213693952 ≤ topU1✝ ∧ 2305843009213693952 ≤ topU2✝ ∧ 268435456 ≤ yU✝ ∧ dU✝ ≤ 4611686018427387904 ∧ hm✝ - hU✝ ≤ 32) ∧ 2305843009213693952 ≤ topV0✝ ∧ 2305843009213693952 ≤ topV1✝ ∧ 2305843009213693952 ≤ topV2✝ ∧ 268435456 ≤ yV✝ ∧ dV✝ ≤ 4611686018427387904 ∧ hm✝ - hV✝ ≤ 32
  --> ⊢ |sovP (ipar I) (ipar J) - (↑(joined yU✝ jU✝ yV✝ jV✝) * c28 + ↑(refine yU✝ dU✝ / jU✝ + refine yV✝ dV✝ / jV✝)) * pw hm✝| ≤ 1e-24 * sovP (ipar I) (ipar J)
  · obtain ⟨⟨a0, a1, a2, a3, a4, a5⟩, b0, b1, b2, b3, b4, b5⟩ := c
    --> a0 : 2305843009213693952 ≤ topU0✝;  a1 : 2305843009213693952 ≤ topU1✝
    --> a2 : 2305843009213693952 ≤ topU2✝;  a3 : 268435456 ≤ yU✝;  a4 : dU✝ ≤ 4611686018427387904
    --> a5 : hm✝ - hU✝ ≤ 32;  b0 : 2305843009213693952 ≤ topV0✝;  b1 : 2305843009213693952 ≤ topV1✝
    --> b2 : 2305843009213693952 ≤ topV2✝;  b3 : 268435456 ≤ yV✝;  b4 : dV✝ ≤ 4611686018427387904
    --> b5 : hm✝ - hV✝ ≤ 32
    rw [sovP_eq h k]
    --> ⊢ |ov (ipar I + ipar J) + ov (ipar I + mir (ipar J)) - …| ≤ 1e-24 * (ov (ipar I + ipar J) + ov (ipar I + mir (ipar J)))
    exact pair_ok
      (term_ok (det_ok (p 0 (by omega)).2 rfl rfl rfl a0) (det_ok (p 1 (by omega)).2 rfl rfl rfl a1)
        (det_ok (p 2 (by omega)).2 rfl rfl rfl a2) p.prod rfl rfl rfl rfl rfl a3 a4)
      (term_ok (det_ok (q 0 (by omega)).2 rfl rfl rfl b0) (det_ok (q 1 (by omega)).2 rfl rfl rfl b1)
        (det_ok (q 2 (by omega)).2 rfl rfl rfl b2) q.prod rfl rfl rfl rfl rfl b3 b4) a5 b5
  --> c : ¬((2305843009213693952 ≤ topU0✝ ∧ 2305843009213693952 ≤ topU1✝ ∧ 2305843009213693952 ≤ topU2✝ ∧ 268435456 ≤ yU✝ ∧ dU✝ ≤ 4611686018427387904 ∧ hm✝ - hU✝ ≤ 32) ∧ 2305843009213693952 ≤ topV0✝ ∧ 2305843009213693952 ≤ topV1✝ ∧ 2305843009213693952 ≤ topV2✝ ∧ 268435456 ≤ yV✝ ∧ dV✝ ≤ 4611686018427387904 ∧ hm✝ - hV✝ ≤ 32)
  --> ⊢ |sovP (ipar I) (ipar J) - slow (I 0) (I 1) (I 2) (I 3) (I 4) (I 5) (I 6) (I 7) (I 8) (J 0) (J 1) (J 2) (J 3) (J 4) (J 5) (J 6) (J 7) (J 8)| ≤ 1e-24 * sovP (ipar I) (ipar J)
  · change |sovP (ipar I) (ipar J) - sovP (ipar I) (ipar J)| ≤ _
    --> ⊢ |sovP (ipar I) (ipar J) - sovP (ipar I) (ipar J)| ≤ 1e-24 * sovP (ipar I) (ipar J)
    rw [sub_self, abs_zero, sovP_eq h k]; unfold ov; /-> ⊢ 0 ≤ 1e-24 * (1 / √(dt ((ipar I + ipar J) 0) * dt ((ipar I + ipar J) 1) * dt ((ipar I + ipar J) 2)) + 1 / √(dt ((ipar I + mir (ipar J)) 0) * dt ((ipar I + mir (ipar J)) 1) * dt ((ipar I + mir (ipar J)) 2))) -/ positivity

theorem dt_smul (u : ℝ) (P : Par) (d) : dt ((u • P) d) = u ^ 2 * dt (P d) := by simp [dt]; /-> ⊢ u * P d 0 * (u * P d 1) - u * P d 2 * (u * P d 2) = u ^ 2 * (P d 0 * P d 1 - P d 2 * P d 2) -/ ring
theorem Pos.unscale {u : ℝ} {P : Par} (u0 : 0 < u) (h : Pos (u • P)) : Pos P := fun d hd =>
  ⟨(mul_pos_iff_of_pos_left u0).1 (h d hd).1, (mul_pos_iff_of_pos_left (pow_pos u0 2)).1 (dt_smul u P d ▸ (h d hd).2)⟩
theorem ov_smul {u : ℝ} (u0 : 0 < u) (P : Par) : ov (u • P) = ov P / u ^ 3 := by
  rw [ov, ov, div_div, ← sqrt_sq (pow_pos u0 3).le, ← sqrt_mul' _ (sq_nonneg _)]
  --> ⊢ 1 / √(dt ((u • P) 0) * dt ((u • P) 1) * dt ((u • P) 2)) = 1 / √(dt (P 0) * dt (P 1) * dt (P 2) * (u ^ 3) ^ 2)
  simp only [dt_smul]; congr 2; /-> ⊢ u ^ 2 * dt (P 0) * (u ^ 2 * dt (P 1)) * (u ^ 2 * dt (P 2)) = dt (P 0) * dt (P 1) * dt (P 2) * (u ^ 3) ^ 2 -/ ring
theorem nrm_smul (c : ℝ) (f : Sw PP) : nrm (c • f) = |c| * nrm f := by
  simp only [nrm, map_smul, LinearMap.smul_apply, smul_eq_mul]
  --> ⊢ √(c * (c * (ip f) f)) = |c| * √((ip f) f)
  rw [← mul_assoc, sqrt_mul (mul_self_nonneg c), sqrt_mul_self_eq_abs]
theorem fast_le {u : ℝ} (u0 : 0 < u) (m : ℕ) (w : ℕ → ℝ) (P : ℕ → Par) (I : ℕ → ℕ → ℕ) (h : ∀ i < m, Pos (P i))
    (k : ∀ i < m, Pos (u • ipar (I i))) : nrm (∑ i ∈ range m, w i • gs (P i)) ≤
    √(2 * (∑ x ∈ range m, w (m - 1 - x) * (w (m - 1 - x) * quickP (I (m - 1 - x)) (I (m - 1 - x)) +
      2 * ∑ y ∈ range (m - 1 - x), w y * quickP (I (m - 1 - x)) (I y))) / u ^ 3 +
      1e-24 * (∑ x ∈ range m, |w x| * √(2 * sovP (u • ipar (I x)) (u • ipar (I x)))) ^ 2) +
    ∑ x ∈ range m, |w x| * √(2 * sovP (P x) (P x) - 4 * sovP (P x) (u • ipar (I x)) + 2 * sovP (u • ipar (I x)) (u • ipar (I x))) := by
  let g (i) := gs (u • ipar (I i))
  rw [show ∑ i ∈ range m, w i • gs (P i) = ∑ i ∈ range m, w i • g i + ∑ i ∈ range m, w i • (gs (P i) - g i) by
    simp [smul_sub]]
  --> ⊢ nrm (∑ i ∈ range m, w i • g i + ∑ i ∈ range m, w i • (gs (P i) - g i)) ≤ …
  refine (nrm_add _ _).trans (add_le_add (sqrt_le_sqrt ?_) ((nrm_sum _ _).trans (sum_le_sum fun i hi => ?_)))
  --> ⊢ (ip (∑ i ∈ range m, w i • g i)) (∑ i ∈ range m, w i • g i) ≤ … + …
  · let n (i) := √(2 * sovP (u • ipar (I i)) (u • ipar (I i)))
    have e (i) (hi : i < m) (j) (hj : j < m) : u ^ 3 * ip (g i) (g j) = 2 * sovP (ipar (I i)) (ipar (I j)) := by
      rw [ip_gs (k i hi) (k j hj), sovP_eq (k i hi) (k j hj), sovP_eq ((k i hi).unscale u0) ((k j hj).unscale u0),
        show mir (u • ipar (I j)) = u • mir (ipar (I j)) from rfl, ← smul_add, ← smul_add, ov_smul u0, ov_smul u0]
      --> ⊢ u ^ 3 * (2 * (ov (ipar (I i) + ipar (I j)) / u ^ 3 + ov (ipar (I i) + mir (ipar (I j))) / u ^ 3)) = 2 * (ov (ipar (I i) + ipar (I j)) + ov (ipar (I i) + mir (ipar (I j))))
      field_simp
    have near {i j} (hi : i < m) (hj : j < m) :
        Near (1e-24 * u ^ 3 / 2) (sovP (ipar (I i)) (ipar (I j))) (quickP (I i) (I j)) (n i * n j) := by
      refine (quick_ok ((k i hi).unscale u0) ((k j hj).unscale u0)).trans ?_
      --> ⊢ 1e-24 * sovP (ipar (I i)) (ipar (I j)) ≤ 1e-24 * u ^ 3 / 2 * (n i * n j)
      have := mul_le_mul_of_nonneg_left (ip_le (g i) (g j)) (pow_pos u0 3).le
      --> this : u ^ 3 * (ip (g i)) (g j) ≤ u ^ 3 * (nrm (g i) * nrm (g j))
      rw [e i hi j hj, nrm, nrm, ip_gs (k i hi) (k i hi), ip_gs (k j hj) (k j hj)] at this
      --> this : 2 * sovP (ipar (I i)) (ipar (I j)) ≤ u ^ 3 * (√(2 * sovP (u • ipar (I i)) (u • ipar (I i))) * √(2 * sovP (u • ipar (I j)) (u • ipar (I j))))
      dsimp only [n]; /-> ⊢ … ≤ 1e-24 * u ^ 3 / 2 * (√(2 * sovP (u • ipar (I i)) (u • ipar (I i))) * √(2 * sovP (u • ipar (I j)) (u • ipar (I j)))) -/ linarith
    have a := bil_half (u ^ 3 • ip) (fun f g => congrArg (u ^ 3 * ·) (ip_comm f g)) m w g _ e
    --> a : ((u ^ 3 • ip) (∑ i ∈ range m, w i • g i)) (∑ i ∈ range m, w i • g i) = 2 * ∑ i ∈ range m, w i * (w i * sovP (ipar (I i)) (ipar (I i)) + 2 * ∑ j ∈ range i, w j * sovP (ipar (I i)) (ipar (I j)))
    have b := Near.sum fun i hi => (((near hi hi).mul (w := w i) rfl).add
      ((Near.sum fun j hj => (near hi (hj.trans hi)).mul (w := w j) rfl).mul abs_two)).mul (w := w i) rfl
    --> b : Near (1e-24 * u ^ 3 / 2) (∑ i ∈ range m, w i * (w i * sovP (ipar (I i)) (ipar (I i)) + 2 * ∑ i_1 ∈ range i, w i_1 * sovP (ipar (I i)) (ipar (I i_1)))) (∑ i ∈ range m, w i * (w i * quickP (I i) (I i) + 2 * ∑ i_1 ∈ range i, w i_1 * quickP (I i) (I i_1))) (∑ i ∈ range m, |w i| * (|w i| * (n i * n i) + 2 * ∑ i_1 ∈ range i, |w i_1| * (n i * n i_1)))
    have c : (∑ x ∈ range m, |w x| * n x) ^ 2 = _ := Eq.trans (by
      --> ⊢ (∑ x ∈ range m, |w x| * n x) ^ 2 = ∑ i ∈ range m, ∑ j ∈ range m, |w i| * |w j| * (n i * n j)
      rw [sq, sum_mul_sum]; /-> ⊢ ∑ i ∈ range m, ∑ j ∈ range m, |w i| * n i * (|w j| * n j) = … -/ exact sum_congr rfl fun i _ => sum_congr rfl fun j _ => by ring)
      (sum_half m (fun i => |w i|) (fun i j => n i * n j) _ (fun _ _ => mul_comm _ _) fun _ _ _ _ => rfl)
    --> c : (∑ x ∈ range m, |w x| * n x) ^ 2 = ∑ i ∈ range m, |w i| * (|w i| * (n i * n i) + 2 * ∑ j ∈ range i, |w j| * (n i * n j))
    rw [← c] at b
    --> b : Near (1e-24 * u ^ 3 / 2) … … ((∑ x ∈ range m, |w x| * n x) ^ 2)
    rw [sum_range_reflect fun x => w x * (w x * quickP (I x) (I x) + 2 * ∑ y ∈ range x, w y * quickP (I x) (I y)),
      ← sub_le_iff_le_add, le_div_iff₀ (pow_pos u0 3)]
    --> ⊢ (… - …) * u ^ 3 ≤ 2 * ∑ j ∈ range m, w j * (w j * quickP (I j) (I j) + 2 * ∑ y ∈ range j, w y * quickP (I j) (I y))
    simp only [LinearMap.smul_apply, smul_eq_mul] at a
    --> a : u ^ 3 * (ip (∑ i ∈ range m, w i • g i)) (∑ i ∈ range m, w i • g i) = …
    linarith [(abs_le.1 b).2]
  --> i : ℕ;  hi : i ∈ range m
  --> ⊢ nrm (w i • (gs (P i) - g i)) ≤ |w i| * √(2 * sovP (P i) (P i) - 4 * sovP (P i) (u • ipar (I i)) + 2 * sovP (u • ipar (I i)) (u • ipar (I i)))
  · have hi := mem_range.1 hi
    --> hi : i < m
    rw [nrm_smul]
    --> ⊢ |w i| * nrm (gs (P i) - g i) ≤ …
    refine mul_le_mul_of_nonneg_left (sqrt_le_sqrt ?_) (abs_nonneg _)
    --> ⊢ (ip (gs (P i) - g i)) (gs (P i) - g i) ≤ … + …
    simp only [map_sub, LinearMap.sub_apply, ip_comm (g i) (gs (P i))]
    --> ⊢ (ip (gs (P i))) (gs (P i)) - (ip (gs (P i))) (g i) - ((ip (gs (P i))) (g i) - (ip (g i)) (g i)) ≤ …
    linarith [ip_gs (h i hi) (h i hi), ip_gs (h i hi) (k i hi), ip_gs (k i hi) (k i hi)]

end DM
end

/-! ## The residual, as a long list of Gaussians that is thinned out level by level -/
noncomputable section
namespace DM
open Real Finset Numerics

def Res : Sw PP := ∑ n ∈ range ((nb 0) * M), (slotW (n / M) (n % M / K) (n % M % K) * SA n) • gs (SB n)
def item (j n : ℕ) : Sw PP := SA n • gs (SB n + hT j • mm)
def Lv (j l : ℕ) : Sw PP := ∑ e ∈ range (size j l), weight j l e • item j (slot j l e)
theorem slot_zero (j e) : slot j 0 e = e := by rw [slot]; /-> ⊢ (if 0 = 0 then e else slot j (0 - 1) (up j (0 - 1) e)) = e -/ rfl
theorem slot_succ (j l e) : slot j (l + 1) e = slot j l (up j l e) := by rw [slot]; /-> ⊢ (if l + 1 = 0 then e else slot j (l + 1 - 1) (up j (l + 1 - 1) e)) = slot j l (up j l e) -/ rfl
theorem sum_groups {V : Type} [AddCommMonoid V] (s : ℕ → ℕ) (f : ℕ → V) (h0 : s 0 = 0) (n : ℕ)
    (h : ∀ g < n, s g ≤ s (g + 1)) : ∑ e ∈ range (s n), f e = ∑ g ∈ range n, ∑ e ∈ range (s (g + 1) - s g), f (s g + e) := by
  induction n with
  --> h : ∀ g < 0, s g ≤ s (g + 1)
  --> ⊢ ∑ e ∈ range (s 0), f e = ∑ g ∈ range 0, ∑ e ∈ range (s (g + 1) - s g), f (s g + e)
  | zero => simp [h0]
  | succ n ih =>
    --> ih : (∀ g < n, s g ≤ s (g + 1)) → ∑ e ∈ range (s n), f e = ∑ g ∈ range n, ∑ e ∈ range (s (g + 1) - s g), f (s g + e)
    --> h : ∀ g < n + 1, s g ≤ s (g + 1)
    --> ⊢ ∑ e ∈ range (s (n + 1)), f e = ∑ g ∈ range (n + 1), ∑ e ∈ range (s (g + 1) - s g), f (s g + e)
    rw [sum_range_succ, ← ih fun g hg => h g (by omega), ← sum_range_add, Nat.add_sub_cancel' (h n (by omega))]

variable (F : Facts) {j : ℕ}
include F
theorem slot_lt (hj : j < nt) (l) : l ≤ nlev j → ∀ e < size j l, slot j l e < (nb 0) * M := by
  induction l with
  --> ⊢ 0 ≤ nlev j → ∀ e < size j 0, slot j 0 e < nb 0 * M
  | zero => exact fun _ e he => by rwa [slot_zero]
  --> ih : l ≤ nlev j → ∀ e < size j l, slot j l e < nb 0 * M
  --> ⊢ l + 1 ≤ nlev j → ∀ e < size j (l + 1), slot j (l + 1) e < nb 0 * M
  | succ l ih => exact fun hl e he => slot_succ j l e ▸ ih (by omega) _ (F.f_up j hj l hl e he).1
theorem item_pos (hj : j < nt) {n} (hn : n < (nb 0) * M) : Pos (SB n + hT j • mm) :=
  Pos.shift (F.f_Spos n hn) (mm_psd F) (F.f_hpos.2.2 j hj).2
theorem Lv_succ (hj : j < nt) {l} (hl : l < nlev j) :
    Lv j l = ∑ e ∈ range (size j l), change j l e • item j (slot j l e) + Lv j (l + 1) := by
  simp only [change, sub_smul, sum_sub_distrib, ite_smul, zero_smul]
  --> ⊢ Lv j l = (∑ x ∈ range (size j l), weight j l x • item j (slot j l x) - ∑ x ∈ range (size j l), if down j l x < size j (l + 1) ∧ up j l (down j l x) = x then weight j (l + 1) (down j l x) • item j (slot j l x) else 0) + Lv j (l + 1)
  rw [← Lv, ← sum_filter, sub_add, eq_comm, sub_eq_self, sub_eq_zero]
  --> ⊢ ∑ a ∈ range (size j l) with down j l a < size j (l + 1) ∧ up j l (down j l a) = a, weight j (l + 1) (down j l a) • item j (slot j l a) = Lv j (l + 1)
  have h := F.f_up j hj l hl
  --> h : ∀ e < size j (l + 1), up j l e < size j l ∧ down j l (up j l e) = e
  refine sum_nbij' (down j l) (up j l) ?_ ?_ ?_ ?_ ?_ <;> intro e he <;> simp only [mem_filter, mem_range] at he ⊢
  --> e : ℕ;  he : e < size j l ∧ down j l e < size j (l + 1) ∧ up j l (down j l e) = e
  --> ⊢ down j l e < size j (l + 1)
  · exact he.2.1
  --> e : ℕ;  he : e < size j (l + 1)
  --> ⊢ up j l e < size j l ∧ down j l (up j l e) < size j (l + 1) ∧ up j l (down j l (up j l e)) = up j l e
  · simp [h e he, he]
  --> e : ℕ;  he : e < size j l ∧ down j l e < size j (l + 1) ∧ up j l (down j l e) = e
  --> ⊢ up j l (down j l e) = e
  · exact he.2.2
  --> e : ℕ;  he : e < size j (l + 1)  ⊢ down j l (up j l e) = e
  · exact (h e he).2
  --> e : ℕ;  he : e < size j l ∧ down j l e < size j (l + 1) ∧ up j l (down j l e) = e
  --> ⊢ weight j (l + 1) (down j l e) • item j (slot j l e) = weight j (l + 1) (down j l e) • item j (slot j (l + 1) (down j l e))
  · rw [slot_succ, he.2.2]
theorem group_le (hj : j < nt) {l} (hl : l < nlev j) {s m} (h : s + m ≤ size j l) :
    nrm (∑ e ∈ range m, change j l (s + e) • item j (slot j l (s + e))) ≤ anorm j l s m := by
  simp only [item, smul_smul]
  --> ⊢ nrm (∑ e ∈ range m, (change j l (s + e) * SA (slot j l (s + e))) • gs (SB (slot j l (s + e)) + hT j • mm)) ≤ anorm j l s m
  have p (e) (he : e < m) := item_pos F hj (slot_lt F hj l hl.le (s + e) (by omega))
  --> p : ∀ e < m, Pos (SB (slot j l (s + e)) + hT j • mm)
  have g : _ ≤ gnorm j l s m := sqrt_le_sqrt (gram m (fun e => change j l (s + e) * SA (slot j l (s + e))) _ p).le
  --> g : √((ip (∑ i ∈ range m, (change j l (s + i) * SA (slot j l (s + i))) • gs (SB (slot j l (s + i)) + hT j • mm))) (∑ i ∈ range m, (change j l (s + i) * SA (slot j l (s + i))) • gs (SB (slot j l (s + i)) + hT j • mm))) ≤ gnorm j l s m
  unfold anorm
  --> ⊢ … ≤ if 0 < unit j l then fnorm j l s m else gnorm j l s m
  split_ifs with u0
  --> u0 : 0 < unit j l  ⊢ … ≤ fnorm j l s m
  · unfold fnorm
    extract_lets P D I
    --> P : ℕ → ℕ → ℕ → ℝ;  D : ℕ → ℝ;  I : ℕ → ℕ → ℕ;  G✝ : ℕ → ℕ → ℕ → ℝ;  row✝ moved✝ : ℕ → ℝ
    --> mass✝ half✝ : ℝ
    --> ⊢ … ≤ if ∀ x < m, ∀ d < 3, 0 < G✝ x d 0 ∧ 0 < det (G✝ x d 0) (G✝ x d 1) (G✝ x d 2) then √(2 * half✝ / unit j l ^ 3 + 1e-24 * mass✝ ^ 2) + ∑ x ∈ range m, |D x| * moved✝ x else gnorm j l s m
    split_ifs with k
    --> k : ∀ x < m, ∀ d < 3, 0 < G✝ x d 0 ∧ 0 < det (G✝ x d 0) (G✝ x d 1) (G✝ x d 2)
    --> ⊢ nrm (∑ e ∈ range m, (change j l (s + e) * SA (slot j l (s + e))) • gs (SB (slot j l (s + e)) + hT j • mm)) ≤ √(2 * half✝ / unit j l ^ 3 + 1e-24 * mass✝ ^ 2) + ∑ x ∈ range m, |D x| * moved✝ x
    · exact fast_le u0 m D P I p k
    --> k : ¬∀ x < m, ∀ d < 3, 0 < G✝ x d 0 ∧ 0 < det (G✝ x d 0) (G✝ x d 1) (G✝ x d 2)  ⊢ … ≤ gnorm j l s m
    · exact g
  --> u0 : ¬0 < unit j l  ⊢ … ≤ gnorm j l s m
  · exact g
theorem Lv_le (hj : j < nt) : nrm (Lv j 0) ≤ rnorm j := by
  have z : nrm (Lv j (nlev j)) = 0 := by simp [Lv, F.f_empty j hj, nrm]
  rw [← sub_zero (nrm _), ← z, ← sum_range_sub' fun l => nrm (Lv j l)]
  --> ⊢ ∑ i ∈ range (nlev j), (nrm (Lv j i) - nrm (Lv j (i + 1))) ≤ rnorm j
  refine sum_le_sum fun l hl => ?_
  --> l : ℕ;  hl : l ∈ range (nlev j)
  --> ⊢ nrm (Lv j l) - nrm (Lv j (l + 1)) ≤ ∑ g ∈ range (ngroups j l), anorm j l (start j l g) (start j l (g + 1) - start j l g)
  have hl := mem_range.1 hl
  --> hl : l < nlev j
  obtain ⟨h1, h2, h3⟩ := F.f_start j hj l hl
  --> h1 : start j l 0 = 0;  h2 : start j l (ngroups j l) = size j l
  --> h3 : ∀ g < ngroups j l, start j l g ≤ start j l (g + 1) ∧ start j l (g + 1) ≤ size j l
  rw [sub_le_iff_le_add, Lv_succ F hj hl]
  --> ⊢ nrm (∑ e ∈ range (size j l), change j l e • item j (slot j l e) + Lv j (l + 1)) ≤ … + nrm (Lv j (l + 1))
  refine (nrm_add _ _).trans (add_le_add ?_ le_rfl)
  --> ⊢ nrm (∑ e ∈ range (size j l), change j l e • item j (slot j l e)) ≤ …
  rw [← h2, sum_groups _ _ h1 _ fun g hg => (h3 g hg).1]
  --> ⊢ nrm (∑ g ∈ range (ngroups j l), ∑ e ∈ range (start j l (g + 1) - start j l g), change j l (start j l g + e) • item j (slot j l (start j l g + e))) ≤ …
  exact (nrm_sum _ _).trans (sum_le_sum fun g hg => group_le F hj hl (by have := h3 g (mem_range.1 hg); /-> g : ℕ;  hg : g ∈ range (ngroups j l);  this : start j l g ≤ start j l (g + 1) ∧ start j l (g + 1) ≤ size j l  ⊢ start j l g + (start j l (g + 1) - start j l g) ≤ size j l -/ omega))
theorem Res_le (u : Sw PP) : |ip Res (H6 u)| ≤ √(∑ j ∈ range nt, hv j * rnorm j ^ 2) * √(Gap F u) := by
  have h : HasI (fun p => green (S2 p) * Res p ^ 2) (∑ j ∈ range nt, hv j * nrm (Lv j 0) ^ 2) := by
    simp only [green, sum_mul, nrm_sq]
    --> ⊢ HasI (fun p => ∑ i ∈ range nt, hv i * rexp (-(hT i * S2 p)) ^ 2 * Res p ^ 2) (∑ x ∈ range nt, hv x * (ip (Lv x 0)) (Lv x 0))
    refine HasI.sum _ fun j hj => ((iI _ _).mul _).congr fun p => ?_
    --> j : ℕ;  hj : j ∈ range nt;  p : PP
    --> ⊢ hv j * ((Lv j 0) p * (Lv j 0) p) = hv j * rexp (-(hT j * S2 p)) ^ 2 * Res p ^ 2
    have : Lv j 0 p = exp (-(hT j * S2 p)) * Res p := by
      simp only [Lv, item, smul_smul, slot_zero, Res, lc_apply, mul_sum]
      --> ⊢ ∑ i ∈ range (size j 0), weight j 0 i * SA i * (gs (SB i + hT j • mm)) p = ∑ i ∈ range (nb 0 * M), rexp (-(hT j * S2 p)) * (slotW (i / M) (i % M / K) (i % M % K) * SA i * (gs (SB i)) p)
      refine sum_congr rfl fun n hn => ?_
      --> n : ℕ;  hn : n ∈ range (nb 0 * M)
      --> ⊢ weight j 0 n * SA n * (gs (SB n + hT j • mm)) p = rexp (-(hT j * S2 p)) * (slotW (n / M) (n % M / K) (n % M % K) * SA n * (gs (SB n)) p)
      rw [gs_heat (F.f_Spos n (mem_range.1 hn)) (item_pos F (mem_range.1 hj) (mem_range.1 hn))]
      --> ⊢ weight j 0 n * SA n * (rexp (-(hT j * S2 p)) * (gs (SB n)) p) = …
      exact mul_left_comm _ _ _
    rw [this]; /-> ⊢ hv j * (rexp (-(hT j * S2 p)) * Res p * (rexp (-(hT j * S2 p)) * Res p)) = … -/ ring
  refine ((iI _ _).cs h (GapI F u) (fun p => mul_nonneg (green_nonneg F _) (sq_nonneg _))
    (fun p => mul_nonneg (gap_nonneg F (S2_nonneg F p)) (mul_self_nonneg _)) fun p => ?_).trans ?_
  --> p : PP  ⊢ (Res p * (H6 u) p) ^ 2 ≤ green (S2 p) * Res p ^ 2 * (gap (S2 p) * ((H6 u) p * (H6 u) p))
  · linarith [mul_le_mul_of_nonneg_right (green_le F (S2_nonneg F p)) (sq_nonneg (Res p * H6 u p))]
  --> ⊢ √(∑ j ∈ range nt, hv j * nrm (Lv j 0) ^ 2) * √(Gap F u) ≤ √(∑ j ∈ range nt, hv j * rnorm j ^ 2) * √(Gap F u)
  · exact mul_le_mul_of_nonneg_right (sqrt_le_sqrt (sum_le_sum fun j hj => mul_le_mul_of_nonneg_left
      (pow_le_pow_left₀ (nrm_nonneg _) (Lv_le F (mem_range.1 hj)) 2) (F.f_hpos.2.2 j (mem_range.1 hj)).1)) (sqrt_nonneg _)

end DM
end

/-! ## Temple's inequality, with the residual measured in the norm dual to the gap -/
noncomputable section
namespace DM
open Real Finset Numerics

theorem wt_S : Wt S2 := wt_temp QF_temp
def Q2 : Sw PP →ₗ[ℝ] Sw PP →ₗ[ℝ] ℝ := (2 * π) • (wip wt_S).compl₁₂ H6 H6 + PV - Elo • ip
theorem Q2_apply (f g) : Q2 f g = 2 * π * wip wt_S (H6 f) (H6 g) + PV f g - Elo * ip f g := rfl
theorem En_eq (u) : En Z gam u = 2 * π * Kin u + PV u u := rfl
theorem Q2_self (u) : Q2 u u = En Z gam u - Elo * ip u u := by
  rw [Q2_apply, (wI wt_S _ _).same (KinI u) fun _ => rfl, En_eq]
theorem sinh_err {d x : ℝ} (d0 : 0 ≤ d) (d1 : d ≤ 1) (x0 : 0 ≤ x) : |sinh (d * x) - d * x| ≤ d ^ 3 * (exp x / 2) := by
  rw [abs_of_nonneg (sub_nonneg.2 (self_le_sinh_iff.2 (by positivity)))]
  --> ⊢ sinh (d * x) - d * x ≤ d ^ 3 * (rexp x / 2)
  have h := hasSum_le (fun n => by
    --> n : ℕ
    --> ⊢ (d * x) ^ (2 * (n + 1) + 1) / ↑(2 * (n + 1) + 1).factorial ≤ d ^ 3 * (x ^ (2 * (n + 1) + 1) / ↑(2 * (n + 1) + 1).factorial)
    rw [mul_pow, mul_div_assoc]
    --> ⊢ d ^ (2 * (n + 1) + 1) * … ≤ d ^ 3 * (x ^ (2 * (n + 1) + 1) / ↑(2 * (n + 1) + 1).factorial)
    exact mul_le_mul_of_nonneg_right (pow_le_pow_of_le_one d0 d1 (by omega)) (by positivity))
    ((hasSum_nat_add_iff' 1).2 (hasSum_sinh (d * x))) (((hasSum_nat_add_iff' 1).2 (hasSum_sinh x)).mul_left (d ^ 3))
  --> h : sinh (d * x) - ∑ i ∈ range 1, (d * x) ^ (2 * i + 1) / ↑(2 * i + 1).factorial ≤ d ^ 3 * (sinh x - ∑ i ∈ range 1, x ^ (2 * i + 1) / ↑(2 * i + 1).factorial)
  refine le_trans (by simpa using h) (mul_le_mul_of_nonneg_left (b := sinh x - x) ?_ (by positivity))
  --> ⊢ sinh x - x ≤ rexp x / 2
  rw [sinh_eq]; /-> ⊢ (rexp x - rexp (-x)) / 2 - x ≤ rexp x / 2 -/ linarith [exp_pos (-x)]

/-- The finite difference that stands for the kinetic energy of one Gaussian. -/
def FD (i : ℕ) (w : Sw PP) : ℝ := π / (sig 0 i * step) *
  (ip (gs (B 0 i + (sig 0 i * -step) • mm)) w - ip (gs (B 0 i + (sig 0 i * step) • mm)) w)
/-- The Gaussians that stand for its potential energy. -/
def VG (i : ℕ) (u : Sw PP) : ℝ :=
  ∑ p ∈ range 3, ∑ h ∈ range K, (if p = 2 then 1 else -Z) * gw 4 h * ip (gs (A 0 i + ge 4 h • EE p)) u

variable (F : Facts)
include F
theorem FD_err {i} (hi : i < (nb 0)) (w : Sw PP) : Near (nrm w) (2 * π * wip wt_S (gs (B 0 i)) w) (FD i w)
    (π * step ^ 2 / sig 0 i * √(2 * sovP (BS 0 i) (BS 0 i))) := by
  obtain ⟨d0, d1, -⟩ := F.f_step
  --> d0 : 0 < step;  d1 : step ≤ 1
  have s0 := F.f_sig.1.trans_le (F.f_sig.2 0 (by omega) i hi).1
  --> s0 : 0 < sig 0 i
  have p := Bt_pos F hi le_rfl
  --> p : Pos (B 0 i + -sig 0 i • mm)
  have g : ip (gs (B 0 i + -sig 0 i • mm)) (gs (B 0 i + -sig 0 i • mm)) = 2 * sovP (BS 0 i) (BS 0 i) := ip_gs p p
  rw [Near, mul_comm (nrm w), ← sqrt_sq (show 0 ≤ π * step ^ 2 / sig 0 i by positivity), ← sqrt_mul (sq_nonneg _), ← g]
  --> ⊢ |2 * π * ((wip wt_S) (gs (B 0 i))) w - FD i w| ≤ √((π * step ^ 2 / sig 0 i) ^ 2 * (ip (gs (B 0 i + -sig 0 i • mm))) (gs (B 0 i + -sig 0 i • mm))) * nrm w
  refine (((wI wt_S _ _).mul _).sub (((iI _ _).sub (iI _ _)).mul _)).cs ((iI _ _).mul _) (iI w w)
    (fun _ => mul_nonneg (sq_nonneg _) (mul_self_nonneg _)) (fun _ => mul_self_nonneg _) fun z => ?_
  --> z : PP
  --> ⊢ (2 * π * (S2 z * ((gs (B 0 i)) z * w z)) - π / (sig 0 i * step) * ((gs (B 0 i + (sig 0 i * -step) • mm)) z * w z - (gs (B 0 i + (sig 0 i * step) • mm)) z * w z)) ^ 2 ≤ (π * step ^ 2 / sig 0 i) ^ 2 * ((gs (B 0 i + -sig 0 i • mm)) z * (gs (B 0 i + -sig 0 i • mm)) z) * (w z * w z)
  rw [gs_heat (B_pos F hi) p, gs_heat (B_pos F hi) (Bt_pos F hi (by nlinarith)),
    gs_heat (B_pos F hi) (Bt_pos F hi (by nlinarith))]
  --> ⊢ (… - π / (sig 0 i * step) * (rexp (-(sig 0 i * -step * S2 z)) * (gs (B 0 i)) z * w z - rexp (-(sig 0 i * step * S2 z)) * (gs (B 0 i)) z * w z)) ^ 2 ≤ (π * step ^ 2 / sig 0 i) ^ 2 * (rexp (-(-sig 0 i * S2 z)) * (gs (B 0 i)) z * (rexp (-(-sig 0 i * S2 z)) * (gs (B 0 i)) z)) * (w z * w z)
  have h := pow_le_pow_left₀ (abs_nonneg _) (sinh_err d0.le d1 (mul_nonneg s0.le (S2_nonneg F z))) 2
  --> h : |sinh (step * (sig 0 i * S2 z)) - step * (sig 0 i * S2 z)| ^ 2 ≤ (step ^ 3 * (rexp (sig 0 i * S2 z) / 2)) ^ 2
  rw [sq_abs, sinh_eq] at h
  --> h : ((rexp (step * (sig 0 i * S2 z)) - rexp (-(step * (sig 0 i * S2 z)))) / 2 - step * (sig 0 i * S2 z)) ^ 2 ≤ …
  rw [show -(sig 0 i * -step * S2 z) = step * (sig 0 i * S2 z) by ring, show sig 0 i * step * S2 z = step * (sig 0 i * S2 z) by ring,
    neg_mul, neg_neg]
  --> ⊢ (… - π / (sig 0 i * step) * (rexp (step * (sig 0 i * S2 z)) * (gs (B 0 i)) z * w z - rexp (-(step * (sig 0 i * S2 z))) * (gs (B 0 i)) z * w z)) ^ 2 ≤ (π * step ^ 2 / sig 0 i) ^ 2 * (rexp (sig 0 i * S2 z) * (gs (B 0 i)) z * (rexp (sig 0 i * S2 z) * (gs (B 0 i)) z)) * (w z * w z)
  generalize exp (step * (sig 0 i * S2 z)) = a, exp (-(step * (sig 0 i * S2 z))) = b, exp (sig 0 i * S2 z) = c at h ⊢
  --> a b c : ℝ;  h : ((a - b) / 2 - step * (sig 0 i * S2 z)) ^ 2 ≤ (step ^ 3 * (c / 2)) ^ 2
  --> ⊢ (… - π / (sig 0 i * step) * (a * (gs (B 0 i)) z * w z - b * (gs (B 0 i)) z * w z)) ^ 2 ≤ (π * step ^ 2 / sig 0 i) ^ 2 * (c * (gs (B 0 i)) z * (c * (gs (B 0 i)) z)) * (w z * w z)
  refine le_trans (le_of_eq ?_) ((mul_le_mul_of_nonneg_left h (sq_nonneg (2 * π / (sig 0 i * step) * gs (B 0 i) z * w z))).trans
    (le_of_eq ?_))
  --> ⊢ … = (2 * π / (sig 0 i * step) * (gs (B 0 i)) z * w z) ^ 2 * ((a - b) / 2 - step * (sig 0 i * S2 z)) ^ 2
  · field_simp; /-> ⊢ (gs (B 0 i)) z ^ 2 * w z ^ 2 * (2 * S2 z * sig 0 i * step - (a - b)) ^ 2 = (gs (B 0 i)) z ^ 2 * w z ^ 2 * (a - b - 2 * S2 z * sig 0 i * step) ^ 2 -/ ring
  --> ⊢ (2 * π / (sig 0 i * step) * (gs (B 0 i)) z * w z) ^ 2 * (step ^ 3 * (c / 2)) ^ 2 = …
  · field_simp
theorem AK_pos {i} (hi : i < (nb 0)) (p) {h} (hh : h < K) : Pos (A 0 i + ge 4 h • EE p) :=
  (A_pos F hi).shift (EE_psd p) (F.f_gpos 4 (by omega) h hh).2.le

theorem Res_eq (u : Sw PP) : ip Res (H6 u) = ∑ i ∈ range (nb 0), coef 0 i * VG i u + ∑ i ∈ range (nb 0), camp 0 i * FD i (H6 u) -
    Elo * ip (psi 0) u - ∑ i ∈ range (nb 0), source i * ip (gs (A 0 i)) u := by
  let G (i p h) := slotW i p h * slotA i p h * ip (gs (slotB i p h)) (H6 u)
  have k3 := F.f_step.2.2
  --> k3 : 3 + nst ≤ K
  simp only [Res, psi, LinearMap.map_sum₂, LinearMap.map_smul₂, smul_eq_mul]
  --> ⊢ ∑ x ∈ range (nb 0 * M), slotW (x / M) (x % M / K) (x % M % K) * SA x * (ip (gs (SB x))) (H6 u) = … - Elo * ∑ x ∈ range (nb 0), coef 0 x * (ip (gs (A 0 x))) u - …
  refine (sum_flat (nb 0) M fun i n => G i (n / K) (n % K)).trans ?_
  --> ⊢ ∑ i ∈ range (nb 0), ∑ j ∈ range M, G i (j / K) (j % K) = …
  rw [mul_sum, ← sum_add_distrib, ← sum_sub_distrib, ← sum_sub_distrib]
  --> ⊢ … = ∑ x ∈ range (nb 0), (coef 0 x * VG x u + camp 0 x * FD x (H6 u) - Elo * (coef 0 x * (ip (gs (A 0 x))) u) - source x * (ip (gs (A 0 x))) u)
  refine sum_congr rfl fun i hi => ?_
  --> i : ℕ;  hi : i ∈ range (nb 0)
  --> ⊢ ∑ j ∈ range M, G i (j / K) (j % K) = coef 0 i * VG i u + camp 0 i * FD i (H6 u) - Elo * (coef 0 i * (ip (gs (A 0 i))) u) - source i * (ip (gs (A 0 i))) u
  have hi := mem_range.1 hi
  --> hi : i < nb 0
  have tr {P} (h : Pos P) : ip (gs P) u = ov P * ip (gs (iv P)) (H6 u) := by
    rw [← h6.par, H_gs h, LinearMap.map_smul₂, smul_eq_mul]
  have eD (p h d) : DK i p h d = dt ((A 0 i + ge 4 h • EE p) d) := by
    rcases p with _ | _ | _ | p <;> simp [DK, dt, EE, ee, ent, Numerics.det] <;> ring
  have eB (p h) : slotB i p h = iv (A 0 i + ge 4 h • EE p) + (if p = 3 then sig 0 i * stencil h else 0) • mm := by
    funext d k; rw [slotB, eD]; /-> d k : ℕ  ⊢ (if k = 0 then AK i p h d 1 else if k = 1 then AK i p h d 0 else -AK i p h d 2) / dt ((A 0 i + ge 4 h • EE p) d) + … * mm d k = (iv (A 0 i + ge 4 h • EE p) + (if p = 3 then sig 0 i * stencil h else 0) • mm) d k -/ rfl
  have eA (p h) : slotA i p h = ov (A 0 i + ge 4 h • EE p) := by simp only [slotA, eD, ov]
  have e1 : ∑ n ∈ range (3 * K), G i (n / K) (n % K) = coef 0 i * VG i u := by
    rw [sum_flat]; simp only [VG, mul_sum]
    --> ⊢ ∑ i_1 ∈ range 3, ∑ j ∈ range K, G i i_1 j = ∑ x ∈ range 3, ∑ i_1 ∈ range K, coef 0 i * ((if x = 2 then 1 else -Z) * gw 4 i_1 * (ip (gs (A 0 i + ge 4 i_1 • EE x))) u)
    refine sum_congr rfl fun p hp => sum_congr rfl fun h hh => ?_
    --> p : ℕ;  hp : p ∈ range 3;  h : ℕ;  hh : h ∈ range K
    --> ⊢ G i p h = coef 0 i * ((if p = 2 then 1 else -Z) * gw 4 h * (ip (gs (A 0 i + ge 4 h • EE p))) u)
    simp only [G, eB, eA, slotW, (mem_range.1 hp).ne, if_false, zero_smul, add_zero, tr (AK_pos F hi p (mem_range.1 hh))]
    --> ⊢ coef 0 i * ((if p = 2 then 1 else -Z) * gw 4 h) * ov (A 0 i + ge 4 h • EE p) * (ip (gs (iv (A 0 i + ge 4 h • EE p)))) (H6 u) = coef 0 i * ((if p = 2 then 1 else -Z) * gw 4 h * (ov (A 0 i + ge 4 h • EE p) * (ip (gs (iv (A 0 i + ge 4 h • EE p)))) (H6 u)))
    ring
  have e2 : ∑ n ∈ range (3 + nst), G i ((3 * K + n) / K) ((3 * K + n) % K) = ∑ n ∈ range (3 + nst), G i 3 n :=
    sum_congr rfl fun n hn => by
      --> n : ℕ;  hn : n ∈ range (3 + nst)  ⊢ G i ((3 * K + n) / K) ((3 * K + n) % K) = G i 3 n
      have h : n < K := by have := mem_range.1 hn; /-> this : n < 3 + nst -/ omega
      rw [mul_comm, Nat.mul_add_div (by omega), Nat.mul_add_mod, Nat.div_eq_of_lt h, Nat.mod_eq_of_lt h]
  have e3 : EE 3 = 0 := by funext d k; /-> d k : ℕ  ⊢ EE 3 d k = 0 d k -/ simp [EE, ee, ent]
  have e4 (n) : G i 3 (3 + n) = 0 := by simp [G, slotW, add_comm 3]
  rw [M, sum_range_add, e1, e2, sum_range_add, tr (A_pos F hi), show camp 0 i = coef 0 i * ov (A 0 i) from rfl, FD,
    show B 0 i = iv (A 0 i) from rfl]
  --> ⊢ coef 0 i * VG i u + (∑ x ∈ range 3, G i 3 x + ∑ x ∈ range nst, G i 3 (3 + x)) = coef 0 i * VG i u + coef 0 i * ov (A 0 i) * (π / (sig 0 i * step) * ((ip (gs (iv (A 0 i) + (sig 0 i * -step) • mm))) (H6 u) - (ip (gs (iv (A 0 i) + (sig 0 i * step) • mm))) (H6 u))) - Elo * (coef 0 i * (ov (A 0 i) * (ip (gs (iv (A 0 i)))) (H6 u))) - source i * (ov (A 0 i) * (ip (gs (iv (A 0 i)))) (H6 u))
  simp only [e4, sum_const_zero]
  --> ⊢ coef 0 i * VG i u + (∑ x ∈ range 3, G i 3 x + 0) = …
  simp only [sum_range_succ, sum_range_zero, G, eB, eA, e3, smul_zero, add_zero, slotW, stencil, if_true, if_false,
    one_ne_zero, OfNat.ofNat_ne_zero, OfNat.ofNat_ne_one, mul_zero, zero_smul]
  --> ⊢ coef 0 i * VG i u + (0 + coef 0 i * (π / (sig 0 i * step)) * ov (A 0 i) * … + -(coef 0 i * (π / (sig 0 i * step))) * ov (A 0 i) * … + -(Elo * coef 0 i + source i) * ov (A 0 i) * (ip (gs (iv (A 0 i)))) (H6 u)) = coef 0 i * VG i u + coef 0 i * ov (A 0 i) * (π / (sig 0 i * step) * ((ip (gs (iv (A 0 i) + (sig 0 i * -step) • mm))) (H6 u) - (ip (gs (iv (A 0 i) + (sig 0 i * step) • mm))) (H6 u))) - … - …
  ring

theorem source_eq : ∑ i ∈ range (nb 0), source i • gs (A 0 i) = (2 * lag) • Phi := by
  rcases F.f_lag with h | ⟨h, k⟩
  --> h : lag = 0
  · simp [source, h]
  --> h : np2 ≤ nb 0
  --> k : ∀ i < np2, ∀ d < 3, (par 0 i d 0 = if d = 0 then pb (i / nphi) else pa (i / nphi)) ∧ (par 0 i d 1 = if d = 2 then pb (i % nphi) else pa (i % nphi)) ∧ par 0 i d 2 = 0
  ext z
  --> z : PP  ⊢ (∑ i ∈ range (nb 0), source i • gs (A 0 i)) z = ((2 * lag) • Phi) z
  let G (i j) := lag * (pc i * g1 0 (pa i) (pb i) z.1 * (pc j * g1 2 (pa j) (pb j) z.2))
  rw [lc_apply, ← sum_subset (range_mono h) fun i _ hi => by simp only [source, mem_range.not.1 hi, if_false, zero_mul]]
  --> ⊢ ∑ x ∈ range np2, source x * (gs (A 0 x)) z = ((2 * lag) • Phi) z
  refine Eq.trans (sum_congr rfl fun n hn => ?_) ((sum_flat nphi nphi fun i j => G i j + G j i).trans ?_)
  --> n : ℕ;  hn : n ∈ range np2
  --> ⊢ source n * (gs (A 0 n)) z = G (n / nphi) (n % nphi) + G (n % nphi) (n / nphi)
  · have hn : n < np2 := mem_range.1 hn
    have hi : n / nphi < nphi := Nat.div_lt_of_lt_mul hn
    obtain ⟨a, b⟩ := p_pos F hi
    --> a : 0 < pa (n / nphi);  b : 0 < pb (n / nphi)
    obtain ⟨c, d⟩ := p_pos F (Nat.mod_lt n (Nat.zero_lt_of_lt hi))
    --> c : 0 < pa (n % nphi);  d : 0 < pb (n % nphi)
    have p := A_pos F (hn.trans_le h)
    --> p : Pos (A 0 n)
    have e : QF (A 0 n) z = q1 0 (pa (n / nphi)) (pb (n / nphi)) z.1 + q1 2 (pa (n % nphi)) (pb (n % nphi)) z.2 ∧
        QF (mir (A 0 n)) z = q1 0 (pa (n % nphi)) (pb (n % nphi)) z.1 + q1 2 (pa (n / nphi)) (pb (n / nphi)) z.2 := by
      constructor <;> simp [QF, qf, q1, mir, A, ent, Fin.sum_univ_three, k n hn 0 (by omega), k n hn 1 (by omega),
        k n hn 2 (by omega)] <;> ring
    simp only [G, source, hn, if_true, gs_apply, g2_apply p, g2_apply p.mir, g1_apply a b, g1_apply c d, e, neg_add, exp_add]
    ring
  --> ⊢ ∑ i ∈ range nphi, ∑ j ∈ range nphi, (G i j + G j i) = ((2 * lag) • Phi) z
  · simp only [sum_add_distrib]
    --> ⊢ ∑ x ∈ range nphi, ∑ x_1 ∈ range nphi, G x x_1 + ∑ x ∈ range nphi, ∑ x_1 ∈ range nphi, G x_1 x = ((2 * lag) • Phi) z
    rw [sum_comm (f := fun i j => G j i), show ((2 * lag) • Phi) z = 2 * lag * (phi 0 z.1 * phi 2 z.2) from rfl]
    --> ⊢ … + ∑ y ∈ range nphi, ∑ x ∈ range nphi, G y x = 2 * lag * ((phi 0) z.1 * (phi 2) z.2)
    simp only [G, phi, lc_apply, ← mul_sum, ← sum_mul]; /-> ⊢ lag * ((∑ i ∈ range nphi, pc i * (g1 0 (pa i) (pb i)) z.1) * ∑ i ∈ range nphi, pc i * (g1 2 (pa i) (pb i)) z.2) + lag * ((∑ i ∈ range nphi, pc i * (g1 0 (pa i) (pb i)) z.1) * ∑ i ∈ range nphi, pc i * (g1 2 (pa i) (pb i)) z.2) = 2 * lag * ((∑ i ∈ range nphi, pc i * (g1 0 (pa i) (pb i)) z.1) * ∑ i ∈ range nphi, pc i * (g1 2 (pa i) (pb i)) z.2) -/ ring

theorem Kin_nonneg (u) : 0 ≤ Kin u := by signs; exact add_nonneg (KL_nonneg ga0 _ _ _) (KL_nonneg ga0 _ _ _)
theorem VG_err (u : Sw PP) : |PV (psi 0) u - ∑ i ∈ range (nb 0), coef 0 i * VG i u| ≤
    (eps1 * hardy * √(kinHi 0) * √(Kin u) + eps2 * √(Numerics.norm 0) * nrm u) * (Z * (1 + 1) + 1) := by
  signs
  --> Z0 : 0 < Z;  ga0 : 0 < gam;  al0 : 0 < alpha;  be0 : 0 < beta;  k00 : 0 < k0;  k10 : 0 ≤ k1
  --> t00 : 0 < t0;  t10 : 0 < t1;  ep0 : 0 < eps0;  m20 : 0 < m2;  de0 : 0 < delta;  cc0 : 0 < cc
  obtain ⟨e1, e2, -⟩ := F.f_vends
  --> e1 : 0 < eps1;  e2 : 0 < eps2
  have h0 : 0 < hardy := by unfold hardy; /-> ⊢ 0 < 16 * π / min gam 1 -/ positivity
  have key (L : PP →L[ℝ] Space) (v : Fin 3 → PP) (hv : ∀ k, L (v k) = EuclideanSpace.single k 1) (a)
      (hk : ∀ u, KL gam a v u ≤ Kin u) : ∃ c, HasI (fun z => gsum 4 (π * ‖L z‖ ^ 2) * ((psi 0) z * u z)) c ∧
      Near (eps1 * hardy * √(kinHi 0) * √(Kin u) + eps2 * √(Numerics.norm 0) * nrm u) (wip (wt1 L v hv) (psi 0) u) c 1 := by
    have w : Wt fun z => gsum 4 (π * ‖L z‖ ^ 2) := (wt_temp (.const (gsum 4 0))).mono
      (Continuous.measurable (by unfold gsum; fun_prop)) fun z => by
        --> z : PP  ⊢ |gsum 4 (π * ‖L z‖ ^ 2)| ≤ gsum 4 0
        rw [abs_of_nonneg (gsum_nonneg F (by omega) _)]; /-> ⊢ gsum 4 (π * ‖L z‖ ^ 2) ≤ gsum 4 0 -/ exact gsum_anti F (by omega) (by positivity)
    have ab {W : PP → ℝ} (h : Wt W) (p : ∀ z, 0 ≤ W z) :
        ∃ c, HasI (fun z => W z * |(psi 0) z * u z|) c ∧ c ≤ √(wip h (psi 0) (psi 0)) * √(wip h u u) := by
      have i := hasI (h (psi 0) u).abs
      --> i : HasI (fun a => |W a * ((psi 0) a * u a)|) (∫ (x : PP), |W x * ((psi 0) x * u x)|)
      exact ⟨_, i.congr fun z => by rw [abs_mul, abs_of_nonneg (p z)], (le_abs_self _).trans (i.cs (wI h _ _) (wI h _ _)
        (fun z => mul_nonneg (p z) (mul_self_nonneg _)) (fun z => mul_nonneg (p z) (mul_self_nonneg _))
        fun z => le_of_eq (by rw [sq_abs]; /-> z : PP  ⊢ (W z * ((psi 0) z * u z)) ^ 2 = W z * ((psi 0) z * (psi 0) z) * (W z * (u z * u z)) -/ ring))⟩
    obtain ⟨c1, i1, b1⟩ := ab (wt2 L v hv) fun _ => by positivity
    --> c1 : ℝ;  i1 : HasI (fun z => (‖L z‖ ^ 2)⁻¹ * |(psi 0) z * u z|) c1
    --> b1 : c1 ≤ √(((wip ⋯) (psi 0)) (psi 0)) * √(((wip ⋯) u) u)
    obtain ⟨c2, i2, b2⟩ := ab wt_one fun _ => zero_le_one
    --> c2 : ℝ;  i2 : HasI (fun z => 1 * |(psi 0) z * u z|) c2
    --> b2 : c2 ≤ √(((wip ⋯) (psi 0)) (psi 0)) * √(((wip ⋯) u) u)
    have hd (u) : wip (wt2 L v hv) u u ≤ hardy * Kin u := (hardy_KL L v hv ga0 a u).trans (mul_le_mul_of_nonneg_left (hk u) h0.le)
    have b3 : c1 ≤ hardy * √(kinHi 0) * √(Kin u) := by
      refine b1.trans ((mul_le_mul (sqrt_le_sqrt ((hd _).trans (mul_le_mul_of_nonneg_left (psi_kin (w := 0) F).2 h0.le)))
        (sqrt_le_sqrt (hd _)) (sqrt_nonneg _) (sqrt_nonneg _)).trans (le_of_eq ?_))
      --> ⊢ √(hardy * kinHi 0) * √(hardy * Kin u) = hardy * √(kinHi 0) * √(Kin u)
      rw [sqrt_mul h0.le, sqrt_mul h0.le, mul_mul_mul_comm, mul_self_sqrt h0.le, mul_assoc]
    simp only [fun a b : Sw PP => (wI wt_one a b).same (iI a b) fun _ => one_mul _, psi_norm F] at b2
    --> b2 : c2 ≤ √(Numerics.norm 0) * √((ip u) u)
    refine ⟨_, wI w (psi 0) u, le_trans (((wI _ (psi 0) u).sub (wI w (psi 0) u)).abs_le ((i1.mul eps1).add (i2.mul eps2))
      ((ae_pos L v hv).mono fun z hz => ?_)) ?_⟩
    --> z : PP;  hz : 0 < ‖L z‖
    --> ⊢ |‖L z‖⁻¹ * ((psi 0) z * u z) - …| ≤ eps1 * ((‖L z‖ ^ 2)⁻¹ * |(psi 0) z * u z|) + eps2 * (1 * |(psi 0) z * u z|)
    · rw [← sub_mul, abs_mul]
      --> ⊢ |‖L z‖⁻¹ - gsum 4 (π * ‖L z‖ ^ 2)| * |(psi 0) z * u z| ≤ …
      linarith [mul_le_mul_of_nonneg_right (V_close F hz) (abs_nonneg ((psi 0) z * u z))]
    --> ⊢ eps1 * c1 + eps2 * c2 ≤ (eps1 * hardy * √(kinHi 0) * √(Kin u) + eps2 * √(Numerics.norm 0) * nrm u) * 1
    · unfold nrm; /-> ⊢ eps1 * c1 + eps2 * c2 ≤ (eps1 * hardy * √(kinHi 0) * √(Kin u) + eps2 * √(Numerics.norm 0) * √((ip u) u)) * 1 -/ linarith [mul_le_mul_of_nonneg_left b3 e1.le, mul_le_mul_of_nonneg_left b2 e2.le]
  obtain ⟨c1, i1, n1⟩ := key L1 v1 l1 0 fun u => le_add_of_nonneg_right (KL_nonneg ga0 _ _ _)
  --> c1 : ℝ;  i1 : HasI (fun z => gsum 4 (π * ‖L1 z‖ ^ 2) * ((psi 0) z * u z)) c1
  --> n1 : Near (eps1 * hardy * √(kinHi 0) * √(Kin u) + eps2 * √(Numerics.norm 0) * nrm u) (((wip ⋯) (psi 0)) u) c1 1
  obtain ⟨c2, i2, n2⟩ := key L2 v2 l2 2 fun u => le_add_of_nonneg_left (KL_nonneg ga0 _ _ _)
  --> c2 : ℝ;  i2 : HasI (fun z => gsum 4 (π * ‖L2 z‖ ^ 2) * ((psi 0) z * u z)) c2
  --> n2 : Near (eps1 * hardy * √(kinHi 0) * √(Kin u) + eps2 * √(Numerics.norm 0) * nrm u) (((wip ⋯) (psi 0)) u) c2 1
  obtain ⟨c3, i3, n3⟩ := key L3 v1 l3 0 fun u => le_add_of_nonneg_right (KL_nonneg ga0 _ _ _)
  --> c3 : ℝ;  i3 : HasI (fun z => gsum 4 (π * ‖L3 z‖ ^ 2) * ((psi 0) z * u z)) c3
  --> n3 : Near (eps1 * hardy * √(kinHi 0) * √(Kin u) + eps2 * √(Numerics.norm 0) * nrm u) (((wip ⋯) (psi 0)) u) c3 1
  have e : ∑ i ∈ range (nb 0), coef 0 i * VG i u = -Z * (c1 + c2) + c3 := by
    refine (HasI.sum _ fun i _ => (HasI.sum _ fun p _ => HasI.sum _ fun h _ => (iI _ _).mul _).mul _).same
      (((i1.add i2).mul _).add i3) fun z => ?_
    --> z : PP
    --> ⊢ ∑ i ∈ range (nb 0), coef 0 i * ∑ i_1 ∈ range 3, ∑ i_2 ∈ range K, (if i_1 = 2 then 1 else -Z) * gw 4 i_2 * ((gs (A 0 i + ge 4 i_2 • EE i_1)) z * u z) = -Z * (gsum 4 (π * ‖L1 z‖ ^ 2) * ((psi 0) z * u z) + gsum 4 (π * ‖L2 z‖ ^ 2) * ((psi 0) z * u z)) + gsum 4 (π * ‖L3 z‖ ^ 2) * ((psi 0) z * u z)
    rw [← add_mul, ← mul_assoc (-Z), ← add_mul, psi, lc_apply, sum_mul, mul_sum]
    --> ⊢ … = ∑ i ∈ range (nb 0), (-Z * (gsum 4 (π * ‖L1 z‖ ^ 2) + gsum 4 (π * ‖L2 z‖ ^ 2)) + gsum 4 (π * ‖L3 z‖ ^ 2)) * (coef 0 i * (gs (A 0 i)) z * u z)
    refine sum_congr rfl fun i hi => ?_
    --> i : ℕ;  hi : i ∈ range (nb 0)
    --> ⊢ coef 0 i * ∑ i_1 ∈ range 3, ∑ i_2 ∈ range K, (if i_1 = 2 then 1 else -Z) * gw 4 i_2 * ((gs (A 0 i + ge 4 i_2 • EE i_1)) z * u z) = (-Z * (gsum 4 (π * ‖L1 z‖ ^ 2) + gsum 4 (π * ‖L2 z‖ ^ 2)) + gsum 4 (π * ‖L3 z‖ ^ 2)) * (coef 0 i * (gs (A 0 i)) z * u z)
    have hi := mem_range.1 hi
    --> hi : i < nb 0
    rw [sum_comm, mul_sum, gsum, gsum, gsum, ← sum_add_distrib, mul_sum, ← sum_add_distrib, sum_mul]
    --> ⊢ ∑ i_1 ∈ range K, coef 0 i * ∑ x ∈ range 3, (if x = 2 then 1 else -Z) * gw 4 i_1 * ((gs (A 0 i + ge 4 i_1 • EE x)) z * u z) = ∑ i_1 ∈ range (gn 4), (-Z * (gw 4 i_1 * rexp (-(ge 4 i_1 * (π * ‖L1 z‖ ^ 2))) + gw 4 i_1 * rexp (-(ge 4 i_1 * (π * ‖L2 z‖ ^ 2)))) + gw 4 i_1 * rexp (-(ge 4 i_1 * (π * ‖L3 z‖ ^ 2)))) * (coef 0 i * (gs (A 0 i)) z * u z)
    refine sum_congr rfl fun h hh => ?_
    --> h : ℕ;  hh : h ∈ range (gn 4)
    --> ⊢ coef 0 i * ∑ x ∈ range 3, (if x = 2 then 1 else -Z) * gw 4 h * ((gs (A 0 i + ge 4 h • EE x)) z * u z) = (-Z * (gw 4 h * rexp (-(ge 4 h * (π * ‖L1 z‖ ^ 2))) + gw 4 h * rexp (-(ge 4 h * (π * ‖L2 z‖ ^ 2)))) + gw 4 h * rexp (-(ge 4 h * (π * ‖L3 z‖ ^ 2)))) * (coef 0 i * (gs (A 0 i)) z * u z)
    have m : QF (mir (EE 0)) z = QF (EE 1) z ∧ QF (mir (EE 1)) z = QF (EE 0) z ∧ QF (mir (EE 2)) z = QF (EE 2) z := by
      simp [QF, qf, mir, EE, ee, ent]
    simp only [sum_range_succ, sum_range_zero, gs_shift (A_pos F hi) (AK_pos F hi _ (mem_range.1 hh)), m, QF_E0, QF_E1, QF_E2,
      if_true, if_false, OfNat.zero_ne_ofNat, OfNat.one_ne_ofNat]
    rw [gs_apply]; ring
  rw [e]
  --> ⊢ |(PV (psi 0)) u - (-Z * (c1 + c2) + c3)| ≤ …
  exact ((n1.add n2).mul (by rw [abs_neg, abs_of_pos Z0])).add n3

theorem residual (u : Sw PP) (h : ip Phi u = 0 ∨ lag = 0) : |Q2 (psi 0) u| ≤ rho * √(Gap F u) := by
  signs
  --> Z0 : 0 < Z;  ga0 : 0 < gam;  al0 : 0 < alpha;  be0 : 0 < beta;  k00 : 0 < k0;  k10 : 0 ≤ k1
  --> t00 : 0 < t0;  t10 : 0 < t1;  ep0 : 0 < eps0;  m20 : 0 < m2;  de0 : 0 < delta;  cc0 : 0 < cc
  obtain ⟨e1, e2, -⟩ := F.f_vends
  --> e1 : 0 < eps1;  e2 : 0 < eps2
  have h0 : 0 < hardy := by unfold hardy; positivity
  have g := (((parI6 u u).mul Numerics.beta).add ((KinI u).mul alpha)).le (GapI F u) fun p => by
    --> p : PP
    --> ⊢ beta * ((H6 u) p * (H6 u) p) + alpha * (S2 p * ((H6 u) p * (H6 u) p)) ≤ gap (S2 p) * ((H6 u) p * (H6 u) p)
    linarith [mul_le_mul_of_nonneg_right (gap_ge F (S2_nonneg F p)) (sq_nonneg (H6 u p))]
  --> g : beta * (ip u) u + alpha * Kin u ≤ Gap F u
  have g1 : nrm u ≤ √(Gap F u) / √Numerics.beta := by
    rw [← sqrt_div' _ be0.le]; apply sqrt_le_sqrt; rw [le_div_iff₀ be0]; /-> ⊢ (ip u) u * beta ≤ Gap F u -/ nlinarith [Kin_nonneg F u]
  have g2 : √(Kin u) ≤ √(Gap F u) / √alpha := by
    rw [← sqrt_div' _ al0.le]; apply sqrt_le_sqrt; rw [le_div_iff₀ al0]; /-> ⊢ Kin u * alpha ≤ Gap F u -/ nlinarith [ip_nonneg u]
  have s : ∑ i ∈ range (nb 0), source i * ip (gs (A 0 i)) u = 0 := by
    have := congrArg (ip · u) (source_eq F)
    --> this : (ip (∑ i ∈ range (nb 0), source i • gs (A 0 i))) u = (ip ((2 * lag) • Phi)) u
    rcases h with h | h <;> simpa [h] using this
  have k : |2 * π * wip wt_S (H6 (psi 0)) (H6 u) - ∑ i ∈ range (nb 0), camp 0 i * FD i (H6 u)| ≤ nrm u * kinErr := by
    simp only [H_psi F, LinearMap.map_sum₂, LinearMap.map_smul₂, smul_eq_mul, mul_sum, mul_left_comm (2 * π)]
    --> ⊢ |∑ x ∈ range (nb 0), camp 0 x * (2 * π * ((wip wt_S) (gs (B 0 x))) (H6 u)) - …| ≤ nrm u * kinErr
    exact Near.sum fun i hi => (FD_err F hi (H6 u)).mul (w := camp 0 i) rfl |> fun h => by rwa [nrm, h6.par] at h
  have k0 : 0 ≤ kinErr := sum_nonneg fun i hi => by
    --> i : ℕ;  hi : i ∈ range (nb 0)
    --> ⊢ 0 ≤ |camp 0 i| * (π * step ^ 2 / sig 0 i * √(2 * sov (BS 0 i 0 0) (BS 0 i 0 1) (BS 0 i 0 2) (BS 0 i 1 0) (BS 0 i 1 1) (BS 0 i 1 2) (BS 0 i 2 0) (BS 0 i 2 1) (BS 0 i 2 2) (BS 0 i 0 0) (BS 0 i 0 1) (BS 0 i 0 2) (BS 0 i 1 0) (BS 0 i 1 1) (BS 0 i 1 2) (BS 0 i 2 0) (BS 0 i 2 1) (BS 0 i 2 2)))
    have := F.f_sig.1.trans_le (F.f_sig.2 0 (by omega) i (mem_range.1 hi)).1
    --> this : 0 < sig 0 i
    positivity
  have r := Res_le F u
  --> r : |(ip Res) (H6 u)| ≤ √(∑ j ∈ range nt, hv j * rnorm j ^ 2) * √(Gap F u)
  have v := VG_err F u
  --> v : |(PV (psi 0)) u - ∑ i ∈ range (nb 0), coef 0 i * VG i u| ≤ (eps1 * hardy * √(kinHi 0) * √(Kin u) + eps2 * √(Numerics.norm 0) * nrm u) * (Z * (1 + 1) + 1)
  have a1 := mul_le_mul_of_nonneg_left g1 (show 0 ≤ kinErr + (2 * Z + 1) * eps2 * √(Numerics.norm 0) by positivity)
  --> a1 : (kinErr + (2 * Z + 1) * eps2 * √(Numerics.norm 0)) * nrm u ≤ (kinErr + (2 * Z + 1) * eps2 * √(Numerics.norm 0)) * (√(Gap F u) / √beta)
  have a2 := mul_le_mul_of_nonneg_left g2 (show 0 ≤ (2 * Z + 1) * eps1 * hardy * √(kinHi 0) by positivity)
  --> a2 : (2 * Z + 1) * eps1 * hardy * √(kinHi 0) * √(Kin u) ≤ (2 * Z + 1) * eps1 * hardy * √(kinHi 0) * (√(Gap F u) / √alpha)
  rw [Res_eq F, s] at r
  --> r : |∑ i ∈ range (nb 0), coef 0 i * VG i u + ∑ i ∈ range (nb 0), camp 0 i * FD i (H6 u) - Elo * (ip (psi 0)) u - 0| ≤ …
  rw [Q2_apply, rho]
  --> ⊢ |2 * π * ((wip wt_S) (H6 (psi 0))) (H6 u) + (PV (psi 0)) u - Elo * (ip (psi 0)) u| ≤ (√(∑ j ∈ range nt, hv j * rnorm j ^ 2) + (kinErr + (2 * Z + 1) * eps2 * √(Numerics.norm 0)) / √beta + (2 * Z + 1) * eps1 * hardy * √(kinHi 0) / √alpha) * √(Gap F u)
  simp only [div_eq_mul_inv] at a1 a2 ⊢
  --> a1 : … ≤ … * (√(Gap F u) * (√beta)⁻¹);  a2 : … ≤ … * (√(Gap F u) * (√alpha)⁻¹)
  --> ⊢ … ≤ (… + … * (√beta)⁻¹ + … * (√alpha)⁻¹) * √(Gap F u)
  rw [abs_le] at *
  --> k : -(nrm u * kinErr) ≤ … ∧ 2 * π * ((wip wt_S) (H6 (psi 0))) (H6 u) - ∑ i ∈ range (nb 0), camp 0 i * FD i (H6 u) ≤ nrm u * kinErr
  --> r : -(… * √(Gap F u)) ≤ ∑ i ∈ range (nb 0), coef 0 i * VG i u + ∑ i ∈ range (nb 0), camp 0 i * FD i (H6 u) - Elo * (ip (psi 0)) u - 0 ∧ ∑ i ∈ range (nb 0), coef 0 i * VG i u + ∑ i ∈ range (nb 0), camp 0 i * FD i (H6 u) - Elo * (ip (psi 0)) u - 0 ≤ √(∑ j ∈ range nt, hv j * rnorm j ^ 2) * √(Gap F u)
  --> v : -(… * (Z * (1 + 1) + 1)) ≤ (PV (psi 0)) u - ∑ i ∈ range (nb 0), coef 0 i * VG i u ∧ (PV (psi 0)) u - ∑ i ∈ range (nb 0), coef 0 i * VG i u ≤ (eps1 * hardy * √(kinHi 0) * √(Kin u) + eps2 * √(Numerics.norm 0) * nrm u) * (Z * (1 + 1) + 1)
  --> ⊢ -(… * √(Gap F u)) ≤ 2 * π * ((wip wt_S) (H6 (psi 0))) (H6 u) + (PV (psi 0)) u - Elo * (ip (psi 0)) u ∧ 2 * π * ((wip wt_S) (H6 (psi 0))) (H6 u) + (PV (psi 0)) u - Elo * (ip (psi 0)) u ≤ (√(∑ j ∈ range nt, hv j * rnorm j ^ 2) + (kinErr + (2 * Z + 1) * eps2 * √(Numerics.norm 0)) * (√beta)⁻¹ + (2 * Z + 1) * eps1 * hardy * √(kinHi 0) * (√alpha)⁻¹) * √(Gap F u)
  constructor <;> linarith [k.1, k.2, r.1, r.2, v.1, v.2]

theorem psi_Phi : ip Phi (psi 0) = overlap := by
  rw [psi, map_sum]
  --> ⊢ ∑ x ∈ range (nb 0), (ip Phi) (coef 0 x • gs (A 0 x)) = overlap
  refine sum_congr rfl fun n hn => ?_
  --> n : ℕ;  hn : n ∈ range (nb 0)
  --> ⊢ (ip Phi) (coef 0 n • gs (A 0 n)) = coef 0 n * ∑ i ∈ range nphi, ∑ j ∈ range nphi, pc i * pc j * sov (Numerics.PP i j 0 0) (Numerics.PP i j 0 1) (Numerics.PP i j 0 2) (Numerics.PP i j 1 0) (Numerics.PP i j 1 1) (Numerics.PP i j 1 2) (Numerics.PP i j 2 0) (Numerics.PP i j 2 1) (Numerics.PP i j 2 2) (A 0 n 0 0) (A 0 n 0 1) (A 0 n 0 2) (A 0 n 1 0) (A 0 n 1 1) (A 0 n 1 2) (A 0 n 2 0) (A 0 n 2 1) (A 0 n 2 2)
  rw [map_smul]
  --> ⊢ coef 0 n • (ip Phi) (gs (A 0 n)) = …
  refine congrArg (coef 0 n * ·) ((iI _ _).same (HasI.sum _ fun i hi => HasI.sum _ (F := fun j z =>
    pc i * g1 0 (pa i) (pb i) z.1 * (pc j * g1 2 (pa j) (pb j) z.2) * gs (A 0 n) z) fun j hj => ?_) fun z => ?_)
  --> i : ℕ;  hi : i ∈ range nphi;  j : ℕ;  hj : j ∈ range nphi
  --> ⊢ HasI (fun z => pc i * (g1 0 (pa i) (pb i)) z.1 * (pc j * (g1 2 (pa j) (pb j)) z.2) * (gs (A 0 n)) z) (pc i * pc j * …)
  · obtain ⟨a, b⟩ := p_pos F (mem_range.1 hi)
    --> a : 0 < pa i;  b : 0 < pb i
    obtain ⟨c, d⟩ := p_pos F (mem_range.1 hj)
    --> c : 0 < pa j;  d : 0 < pb j
    have p := pr_pos (v := 0) (v' := 2) a b c d le_rfl
    --> p : Pos (pr 0 2 (pa i) (pb i) (pa j) (pb j) 0)
    have q := A_pos F (mem_range.1 hn)
    --> q : Pos (A 0 n)
    have h := iI (g2 (pr 0 2 (pa i) (pb i) (pa j) (pb j) 0)) (gs (A 0 n))
    --> h : HasI (fun x => (g2 (pr 0 2 (pa i) (pb i) (pa j) (pb j) 0)) x * (gs (A 0 n)) x) ((ip (g2 (pr 0 2 (pa i) (pb i) (pa j) (pb j) 0))) (gs (A 0 n)))
    conv at h => arg 2; rw [gs, map_add, ip_g2 p q, ip_g2 p q.mir, ← sovP_eq p q]
    --> h : HasI … (sovP … (A 0 n))
    exact (h.mul (pc i * pc j)).congr fun z => by
      --> z : PP  ⊢ pc i * pc j * ((g2 (pr 0 2 (pa i) (pb i) (pa j) (pb j) 0)) z * (gs (A 0 n)) z) = …
      simp only [g2_pr a b c d le_rfl, zero_mul, neg_zero, exp_zero]; /-> ⊢ pc i * pc j * ((g1 0 (pa i) (pb i)) z.1 * (g1 2 (pa j) (pb j)) z.2 * 1 * (gs (A 0 n)) z) = … -/ ring
  --> z : PP
  --> ⊢ Phi z * (gs (A 0 n)) z = ∑ i ∈ range nphi, ∑ i_1 ∈ range nphi, pc i * (g1 0 (pa i) (pb i)) z.1 * (pc i_1 * (g1 2 (pa i_1) (pb i_1)) z.2) * (gs (A 0 n)) z
  · simp only [Phi, tens_apply, phi, lc_apply, ← mul_sum, ← sum_mul]

theorem lower (w : Sw PP) (ev : ∀ k, Ev k w) : Elo * ip w w ≤ En Z gam w := by
  obtain ⟨u, t, h, rfl⟩ : ∃ (u : Sw PP) (t : ℝ), ip Phi u = 0 ∧ w = u + t • (psi 0) :=
    ⟨w - (ip Phi w / overlap) • (psi 0), ip Phi w / overlap, by simp [psi_Phi F, F.f_overlap.ne'], by simp⟩
  --> ⊢ Elo * (ip (u + t • psi 0)) (u + t • psi 0) ≤ En Z gam (u + t • psi 0)
  have h1 := Gap_le F u (fun k x y => by
    --> k : Fin 3;  x y : Space  ⊢ u ((rf k) x, (rf k) y) = u (x, y)
    have e : Ev k (psi 0) := ev_list fun i hi x y => by rw [gs_apply, gs_apply, ev_g2 (A_pos F hi), ev_g2 (A_pos F hi).mir]
    simpa [e x y] using ev k x y) h
  --> h1 : Gap F u ≤ En Z gam u - Elo * (ip u) u
  have h2 := mul_le_mul_of_nonneg_left (residual F u (.inl h)) (abs_nonneg t)
  --> h2 : |t| * |(Q2 (psi 0)) u| ≤ |t| * (rho * √(Gap F u))
  have h3 : rho ^ 2 ≤ Q2 (psi 0) (psi 0) := by
    rw [Q2_self, En_eq, psi_norm F]
    --> ⊢ rho ^ 2 ≤ 2 * π * Kin (psi 0) + (PV (psi 0)) (psi 0) - Elo * Numerics.norm 0
    linarith [F.f_lower, (abs_le.1 (psi_pot (w := 0) F)).1, mul_le_mul_of_nonneg_left (psi_kin (w := 0) F).1 pi_pos.le]
  have sy : Q2 u (psi 0) = Q2 (psi 0) u := by rw [Q2_apply, Q2_apply, wip_comm, PV_comm, ip_comm]
  have g0 := sq_sqrt ((GapI F u).nonneg fun p => mul_nonneg (gap_nonneg F (S2_nonneg F p)) (mul_self_nonneg _))
  --> g0 : √(Gap F u) ^ 2 = Gap F u
  rw [← sub_nonneg]
  --> ⊢ 0 ≤ En Z gam (u + t • psi 0) - Elo * (ip (u + t • psi 0)) (u + t • psi 0)
  rw [← Q2_self] at h1 ⊢
  --> h1 : Gap F u ≤ (Q2 u) u  ⊢ 0 ≤ (Q2 (u + t • psi 0)) (u + t • psi 0)
  rw [← abs_mul] at h2
  --> h2 : |t * (Q2 (psi 0)) u| ≤ |t| * (rho * √(Gap F u))
  simp only [map_add, map_smul, LinearMap.add_apply, LinearMap.smul_apply, smul_eq_mul, sy]
  --> ⊢ 0 ≤ (Q2 u) u + t * (Q2 (psi 0)) u + t * ((Q2 (psi 0)) u + t * (Q2 (psi 0)) (psi 0))
  have h4 := sq_nonneg (|t| * rho - √(Gap F u))
  --> h4 : 0 ≤ (|t| * rho - √(Gap F u)) ^ 2
  rw [sub_sq, mul_pow, sq_abs] at h4
  --> h4 : 0 ≤ t ^ 2 * rho ^ 2 - 2 * (|t| * rho) * √(Gap F u) + √(Gap F u) ^ 2
  linarith [(abs_le.1 h2).1, mul_le_mul_of_nonneg_left h3 (sq_nonneg t)]

theorem both (hZ : charge = Z) (hg : massRatio = gam) : Claim Elo ∧ ¬Claim Eup := by
  refine ⟨claim_of (hZ ▸ hg ▸ of_even F.f_pos.2.1 (lower F)), fun h => ?_⟩
  --> h : Claim Eup  ⊢ False
  have := of_claim h (psi last)
  --> this : Eup * (ip (psi last)) (psi last) ≤ En charge massRatio (psi last)
  rw [hZ, hg, En_eq, psi_norm F] at this
  --> this : Eup * Numerics.norm last ≤ 2 * π * Kin (psi last) + (PV (psi last)) (psi last)
  linarith [F.f_upper, (abs_le.1 (psi_pot (w := last) F)).2, mul_le_mul_of_nonneg_left (psi_kin (w := last) F).2 pi_pos.le]

end DM
end

theorem main : Facts → Claim (-0.8349197818860518) ∧ ¬Claim (-0.8349197818855730) := fun F =>
  DM.both F (by unfold charge Numerics.Z; norm_num) (by unfold massRatio Numerics.gam; /-> ⊢ 0.208 = 0.208 -/ norm_num)
```
